# The energy to magnetize the electron gas: a lower bound proved in Lean

## Problem

I want a rigorous lower bound on the energy that it takes to align all the spins of the electron gas, in hartree per electron: the lowest energy with every spin up, less the ground-state energy. The Wigner–Seitz radius is 2 bohr, about that of the conduction electrons in aluminium. The electrons are nonrelativistic, have spin 1/2 and repel as 1/r, and a rigid, uniform positive background makes the system neutral. The energy includes the background's own. The background fills a cube with hard walls that holds n³ electrons, in the limit of large n. Bloch suggested in 1929 that exchange could make this gas a ferromagnet, and a positive bound shows that at this density it isn't a saturated one. The known value, from published diffusion Monte Carlo, is 0.1238 hartree.

## Result

The exact value is at least 0.0959874276. That is below the reference value by 22% of that value's size.

## The claim in Lean 4

```lean
import Mathlib

open MeasureTheory

abbrev Space := EuclideanSpace ℝ (Fin 3)

/-- The Wigner–Seitz radius: a ball of this radius holds one electron on average. -/
noncomputable def rs : ℝ := 2

/-- `ψ` is a normalised state of `N` electrons, of which the first `up` have spin up. -/
def IsState (N up : ℕ) (ψ : (Fin N → Space) → ℝ) : Prop :=
  ContDiff ℝ (⊤ : ℕ∞) ψ ∧ HasCompactSupport ψ ∧
    (∀ i j : Fin N, i ≠ j → (i.val < up ↔ j.val < up) → ∀ x, ψ (x ∘ Equiv.swap i j) = -ψ x) ∧
    ∫ x, ψ x ^ 2 = 1

noncomputable def kinetic {N : ℕ} (ψ : (Fin N → Space) → ℝ) : ℝ :=
  1 / 2 * ∫ x, ∑ i, ∑ k, fderiv ℝ ψ x (Pi.single i (EuclideanSpace.single k 1)) ^ 2

/-- The mean energy of `ψ`, if particles at `x` have the potential energy `V x`. -/
noncomputable def energy {N : ℕ} (V ψ : (Fin N → Space) → ℝ) : ℝ :=
  kinetic ψ + ∫ x, V x * ψ x ^ 2

/-- The side of a cube that holds one electron on average. -/
noncomputable def side : ℝ := (4 * Real.pi / 3) ^ (1 / 3 : ℝ) * rs

/-- The edges of a cell, which has one electron and a unit of uniform positive charge. -/
noncomputable def edge : Fin 3 → Space :=
  ![!₂[side, 0, 0], !₂[0, side, 0], !₂[0, 0, side]]

/-- The electric potential at `r` of the positive charge in `n` cells along each edge. -/
noncomputable def background (n : ℕ) (r : Space) : ℝ :=
  ∫ t in Set.Icc (0 : Fin 3 → ℝ) (fun _ => n), 1 / ‖r - ∑ k, t k • edge k‖

/-- The Coulomb energy of electrons at `x` and of that positive charge. -/
noncomputable def coulomb {N : ℕ} (n : ℕ) (x : Fin N → Space) : ℝ :=
  (∑ i, ∑ j ∈ Finset.Iio i, 1 / ‖x i - x j‖) - (∑ i, background n (x i)) +
    (∫ t in Set.Icc (0 : Fin 3 → ℝ) (fun _ => n), background n (∑ k, t k • edge k)) / 2

/-- `ψ` is a state of `n ^ 3` electrons that stay within the cube of positive charge. -/
def IsGas (n up : ℕ) (ψ : (Fin (n ^ 3) → Space) → ℝ) : Prop :=
  IsState (n ^ 3) up ψ ∧ ∀ x, ψ x ≠ 0 → ∀ i k, x i k ∈ Set.Icc 0 (side * n)

/-- At every large enough size, the energy per electron of aligning the spins is at least `bound`. -/
def Claim (bound : ℝ) : Prop :=
  ∀ᶠ n : ℕ in Filter.atTop, ∀ ψ, IsGas n (n ^ 3) ψ →
    ∃ φ, IsGas n (n ^ 3 / 2) φ ∧
      energy (coulomb n) φ + n ^ 3 * bound ≤ energy (coulomb n) ψ
```

## Numerical facts

These assertions were checked in ball arithmetic. The proof assumes them, as the proposition `Facts` about exact real numbers, with their definitions in the namespace `Numerics`. A body of `...` stands for an array in the certificate.

```python
# The certificate that the polarised gas, with k_F = 1, has T + lam V of at least `value` per electron.
# Volumes in momentum space are in Fermi balls.  See solver/README.md.
bits = 128

def sizes(i: Nat) -> Nat: ...
def scalars(i: Nat) -> Real: ...
def iedge(i: Nat) -> Nat: ...
def inode(m: Nat) -> Nat: ...
def ifine(u: Nat) -> Nat: ...
def owner(u: Nat) -> Nat: ...
def form(i: Nat, a: Nat) -> Real: ...
def K(a: Nat, b: Nat, c: Nat, d: Nat) -> Real: ...
def Q(a: Nat, b: Nat, c: Nat, d: Nat) -> Real: ...
def S(a: Nat, b: Nat, c: Nat, d: Nat) -> Real: ...
def U(m: Nat, a: Nat, b: Nat, c: Nat, d: Nat) -> Real: ...
def Y(m: Nat, a: Nat, b: Nat) -> Real: ...
def Z(m: Nat) -> Real: ...
def cap(i: Nat, j: Nat) -> Real: ...
def coef(j: Nat) -> Real: ...
def tau(j: Nat) -> Real: ...

M = sizes(0)
ns = sizes(1)
nq = sizes(2)
nf = sizes(3)
ng = sizes(4)
nr = sizes(5)
nsub = sizes(6)
unit = scalars(0)
lam = scalars(1)
mu = scalars(2)
ta = scalars(3)
tb = scalars(4)
tc = scalars(5)
dr = scalars(6)

# The shells of momentum, the nodes of momentum transfer, and the thin shells on which the one-body energy is bounded.
def edge(i: Nat) -> Real:
    return unit * iedge(i)
def node(m: Nat) -> Real:
    return unit * inode(m)
def fine(u: Nat) -> Real:
    return unit * ifine(u)
assert 0 < unit and 0 < lam and 0 < dr and 0 < nsub and 0 < ng
assert iedge(0) == 0 and all(iedge(i) < iedge(i + 1) for i in range(ns))
assert inode(0) == 0 and all(inode(i) < inode(i + 1) for i in range(nq))
assert ifine(0) == 0 and all(ifine(i) < ifine(i + 1) for i in range(nf))
assert ifine(nf) == iedge(ns) and mu <= edge(ns) ** 2 / 2
assert all(owner(u) < ns and iedge(owner(u)) <= ifine(u) and ifine(u + 1) <= iedge(owner(u) + 1) for u in range(nf))
assert all(form(ns, a) == 0 for a in range(M))

# The G, Q and P blocks of the sum of squares.
def G(m: Nat, a: Nat, b: Nat, c: Nat, d: Nat) -> Real:
    return K(a, b, c, d) + U(m, a, b, c, d) - U(m, d, c, b, a)
def C(m: Nat, a: Nat, b: Nat) -> Real:
    return Y(m, a, b) - Y(m, b, a)
assert all(psd(M * M, lambda i, j: G(m, i // M, i % M, j // M, j % M) - C(m, i // M, i % M) * C(m, j // M, j % M)) for m in range(nq + 1))
assert psd(M * M, lambda i, j: Q(i // M, i % M, j // M, j % M))
def P(a: Nat, b: Nat, c: Nat, d: Nat) -> Real:
    return S(a, b, c, d) + S(b, a, c, d) - K(c, a, b, d) - Q(a, b, c, d)
assert psd(M * M, lambda i, j: P(i // M, i % M, j // M, j % M))

# The pair potential is below 1 / r, and its transform is above the interpolation of Z ** 2.
assert 0 < ta and ta <= tc and tc <= tb and ta <= tau(0) and all(tau(0) <= tau(j) and tau(j) <= tc for j in range(ng))
def gauss(t: Real, r: Real) -> Real:
    return exp(-t ** 2 * r ** 2)
def ghat(t: Real, s: Real) -> Real:
    return (sqrt(pi) / t) ** 3 * exp(-s / (4 * t ** 2))
def band(t: Real, s: Real) -> Real:
    return 4 * pi / s * exp(-s / (4 * tb ** 2)) - 4 * pi / s * exp(-s / (4 * t ** 2))
def rest(a: Real, b: Real) -> Real:
    return (1 - erf(tb * b)) / b + sum(coef(j) * gauss(tau(j), b if 0 <= coef(j) else a) for j in range(ng))
assert all(0 <= rest(u * dr, (real(u) + 1) * dr) for u in range(nr))
assert 0 <= coef(0) * gauss(tau(0), nr * dr) + sum(min(coef(j), 0) * gauss(tau(j), nr * dr) for j in range(ng))
def what(a: Real, b: Real) -> Real:
    return lam / (12 * pi ** 2) * (band(ta, b) - sum(coef(j) * ghat(tau(j), a if 0 <= coef(j) else b) for j in range(ng)))
def spot(m: Nat, x: Real) -> Real:
    return node(m) ** 2 + x * (node(m + 1) ** 2 - node(m) ** 2)
def wlin(m: Nat, x: Real) -> Real:
    return Z(m) ** 2 + x * (Z(m + 1) ** 2 - Z(m) ** 2)
assert all(max(wlin(m, u / nsub), wlin(m, (real(u) + 1) / nsub)) <= what(spot(m, u / nsub), spot(m, (real(u) + 1) / nsub)) for m in range(nq) for u in range(nsub))
assert Z(0) == 0 and Z(nq) == 0 and 0 < node(nq) and sum(max(coef(j), 0) * ghat(tau(j), node(nq) ** 2) for j in range(ng)) <= band(tc, node(nq) ** 2)

# The one-body terms that normal ordering leaves.
@table(ns, ns)
def Qd(i: Nat, j: Nat) -> Real:
    return sum(Q(a, b, c, d) * (form(i, a) * form(j, b) * (form(i, c) * form(j, d) - form(j, c) * form(i, d))) for a in range(M) for b in range(M) for c in range(M) for d in range(M))
@table(ns, nq + 1, M, M)
def H(i: Nat, m: Nat, a: Nat, c: Nat) -> Real:
    return sum(G(m, a, b, c, d) * form(i, b) * form(i, d) for b in range(M) for d in range(M))
@table(ns, nq + 1, M)
def HC(i: Nat, m: Nat, a: Nat) -> Real:
    return sum(C(m, a, b) * form(i, b) for b in range(M))
@table(ns, ns, nq + 1)
def F(i: Nat, j: Nat, m: Nat) -> Real:
    return sum(form(j, a) * sum(H(i, m, a, c) * form(j, c) for c in range(M)) for a in range(M)) + 2 * Z(m) * sum(form(j, a) * HC(i, m, a) for a in range(M)) - (Qd(i, j) + Qd(j, i))
def slope(i: Nat, j: Nat, m: Nat) -> Real:
    return (F(i, j, m) - F(i, j, m + 1)) / (node(m + 1) ** 2 - node(m) ** 2) if m < nq else 0
assert all(abs(F(i, j, m)) <= cap(i, j) for i in range(ns) for j in range(ns) for m in range(nq + 1))

# Their integrals over a shell are exact, by running sums over the kinks.
@table(ns, ns, 5, nq + 1)
def run(i: Nat, j: Nat, p: Nat, m: Nat) -> Real:
    return 0 if m == 0 else run(i, j, p, m - 1) + (slope(i, j, m - 1) - slope(i, j, m)) * node(m) ** (5 if p == 4 else 2 * p)
def primitive(i: Nat, j: Nat, k: Real, sign: Real, iy: Nat) -> Real:
    m = sum(1 if inode(l + 1) <= iy else 0 for l in range(nq))
    y = unit * iy
    s = y * y
    a = run(i, j, 0, nq) - run(i, j, 0, m)
    b = run(i, j, 1, nq) - run(i, j, 1, m)
    c = run(i, j, 2, nq) - run(i, j, 2, m)
    d = run(i, j, 3, nq) - run(i, j, 3, m)
    return (d - s * (3 * c - s * (3 * b - s * a))) / (16 * k) + sign * (0.2 * run(i, j, 4, m) + y * (0.375 * c - s * (0.25 * b - 0.075 * s * a)))
def ball(i: Nat, j: Nat, ik: Nat, ir: Nat) -> Real:
    k = unit * ik
    return F(i, j, nq) * (unit * ir) ** 3 + (primitive(i, j, k, 1, ik + ir) - (primitive(i, j, k, 1, ik - ir) if ir <= ik else primitive(i, j, k, -1, ir - ik)))
def selfenergy(i: Nat, k: Nat) -> Real:
    return sum(ball(i, j, k, iedge(j + 1)) - ball(i, j, k, iedge(j)) for j in range(ns))
# Inside a thin shell, its values at the two ends and a bound on its second derivative control the self-energy.
def peak(u: Nat) -> Real:
    i = owner(u)
    return sum((edge(j + 1) ** 3 - edge(j) ** 3) * cap(i, j) for j in range(ns)) if ifine(u) == 0 else max(selfenergy(i, ifine(u)), selfenergy(i, ifine(u + 1))) + sum(cap(i, j) * edge(j + 1) * (6 * edge(j + 1) + 12 * fine(u + 1)) for j in range(ns)) * (fine(u + 1) - fine(u)) ** 2 / (4 * fine(u))
@table(ns)
def vacuum(i: Nat) -> Real:
    return sum((edge(j + 1) ** 3 - edge(j) ** 3) * Qd(i, j) for j in range(ns))
grand = sum((fine(u + 1) ** 3 - fine(u) ** 3) * (min(fine(u) ** 2 / 2 - mu - peak(u), 0) - vacuum(owner(u))) for u in range(nf))
value = show(grand + mu - lam / 2 * (2 / sqrt(pi) * tb - sum(coef(j) for j in range(ng)) + (pi / tb ** 2 + sum(coef(j) * ghat(tau(j), 0) for j in range(ng))) / (6 * pi ** 2)))

# The comparison with two dilated copies.
def cbrt(x: Real) -> Real:
    return exp(log(x) / 3)
kF = cbrt(6 * pi ** 2) / (cbrt(4 * pi / 3) * 2.0)
weight = (1 - 1 / cbrt(2)) * kF / lam
assert 0 < weight and weight < (1 - 1 / cbrt(2) ** 2) * kF ** 2 and 0.0959874276 < show(weight * value)
```

The certificate's arrays, by value or by size: sizes = [7, 420, 197, 76889, 14, 5000000, 50000]; scalars: 7; iedge: 421; inode: 198; ifine: 76890; owner: 76889; form: 421 × 7; K: 7 × 7 × 7 × 7; Q: 7 × 7 × 7 × 7; S: 7 × 7 × 7 × 7; U: 198 × 7 × 7 × 7 × 7; Y: 198 × 7 × 7; Z: 198; cap: 420 × 420; coef: 14; tau: 14.

The calls to `show` printed:

```text
[0.1774671728060042071672653 +/- 4.92e-26]
[0.09598742763917632687112448 +/- 8.98e-27]
```

## Proof

Comments that start with `-->` or `/->` are Lean's own output: what is new in the first goal and its hypotheses before the next tactic, apart from very long entries. In them, … is a subterm that hasn't changed since that goal or hypothesis was last shown.

```lean
/-! Bounded, compactly supported charge densities, and their interactions. -/
noncomputable section
namespace Gas
open MeasureTheory Real Filter Finset

/-- A bounded measurable function. -/
@[fun_prop] def BM {α : Type*} [MeasurableSpace α] (u : α → ℝ) : Prop := Measurable u ∧ ∃ B, ∀ x, |u x| ≤ B

section
variable {α β : Type*} [MeasurableSpace α] [MeasurableSpace β] {u v : α → ℝ}
lemma BM.const (c : ℝ) : BM fun _ : α => c := ⟨measurable_const, _, fun _ => le_rfl⟩
lemma BM.add (h : BM u) (k : BM v) : BM fun x => u x + v x := by
  obtain ⟨a, B, b⟩ := h; obtain ⟨c, C, d⟩ := k
  exact ⟨a.add c, B + C, fun x => (abs_add_le _ _).trans (add_le_add (b x) (d x))⟩
lemma BM.mul (h : BM u) (k : BM v) : BM fun x => u x * v x := by
  obtain ⟨a, B, b⟩ := h; obtain ⟨c, C, d⟩ := k
  exact ⟨a.mul c, B * C, fun x => by
    rw [abs_mul]; exact mul_le_mul (b x) (d x) (abs_nonneg _) ((abs_nonneg _).trans (b x))⟩
lemma BM.sub (h : BM u) (k : BM v) : BM fun x => u x - v x := by
  simpa [sub_eq_add_neg] using h.add ((BM.const (-1)).mul k)
lemma BM.comp (h : BM u) {p : β → α} (k : Measurable p) : BM fun x => u (p x) :=
  ⟨h.1.comp k, h.2.imp fun _ b _ => b _⟩
lemma BM.sum {ι : Type*} (s : Finset ι) {u : ι → α → ℝ} (h : ∀ i, BM (u i)) : BM fun x => ∑ i ∈ s, u i x := by
  classical
  induction s using Finset.induction_on with
  | empty => simpa using BM.const 0
  | insert a s ha ih => simpa [sum_insert ha] using (h a).add ih
lemma BM.int (h : BM u) {μ : Measure α} (k : Integrable v μ) : Integrable (fun x => v x * u x) μ := by
  obtain ⟨a, B, b⟩ := h
  exact k.mul_bdd a.aestronglyMeasurable (ae_of_all _ b)
lemma BM.int' (h : BM u) {μ : Measure α} (k : Integrable v μ) : Integrable (fun x => u x * v x) μ := by
  simpa only [mul_comm] using h.int k
lemma BM.ind {A : Set α} (h : MeasurableSet A) : BM (A.indicator fun _ => 1) :=
  ⟨measurable_const.indicator h, 1, fun x => by by_cases x ∈ A <;> simp [*]⟩
end

structure Ch where
  f : Space → ℝ
  bm : BM f
  supp : ∃ R, ∀ x, f x ≠ 0 → ‖x‖ ≤ R

attribute [coe] Ch.f
instance : CoeFun Ch (fun _ => Space → ℝ) := ⟨Ch.f⟩
lemma Ch.inj : Function.Injective Ch.f := by rintro ⟨⟩ ⟨⟩ h; /-> f✝¹ : Space → ℝ;  bm✝¹ : BM f✝¹;  supp✝¹ : ∃ R, ∀ (x : Space), f✝¹ x ≠ 0 → ‖x‖ ≤ R;  f✝ : Space → ℝ;  bm✝ : BM f✝;  supp✝ : ∃ R, ∀ (x : Space), f✝ x ≠ 0 → ‖x‖ ≤ R;  h : ↑{ f := f✝¹, bm := bm✝¹, supp := supp✝¹ } = ↑{ f := f✝, bm := bm✝, supp := supp✝ }  ⊢ { f := f✝¹, bm := bm✝¹, supp := supp✝¹ } = { f := f✝, bm := bm✝, supp := supp✝ } -/ simpa using h
@[ext] lemma Ch.ext {f g : Ch} (h : ∀ x, f x = g x) : f = g := Ch.inj (funext h)
instance : Zero Ch := ⟨⟨fun _ => 0, BM.const 0, 0, by simp⟩⟩
instance : Add Ch := ⟨fun f g => ⟨fun x => f x + g x, f.bm.add g.bm, by
  --> ⊢ ∃ R, ∀ (x : Space), ↑f x + ↑g x ≠ 0 → ‖x‖ ≤ R
  obtain ⟨R, h⟩ := f.supp; obtain ⟨S, k⟩ := g.supp
  --> R : ℝ;  h : ∀ (x : Space), ↑f x ≠ 0 → ‖x‖ ≤ R;  S : ℝ;  k : ∀ (x : Space), ↑g x ≠ 0 → ‖x‖ ≤ S
  exact ⟨max R S, fun x hx => by specialize h x; specialize k x; /-> x : Space;  k : ↑g x ≠ 0 → ‖x‖ ≤ S;  h : ↑f x ≠ 0 → ‖x‖ ≤ R;  hx : ↑f x + ↑g x ≠ 0  ⊢ ‖x‖ ≤ max R S -/ grind⟩⟩⟩
instance : SMul ℝ Ch := ⟨fun c f => ⟨fun x => c * f x, (BM.const c).mul f.bm,
  f.supp.imp fun _ h x hx => h x (right_ne_zero_of_mul hx)⟩⟩
instance : Neg Ch := ⟨fun f => (-1 : ℝ) • f⟩
@[simp] lemma Ch.zero_apply (x) : (0 : Ch) x = 0 := rfl
@[simp] lemma Ch.add_apply (f g : Ch) (x) : (f + g) x = f x + g x := rfl
@[simp] lemma Ch.smul_apply (c : ℝ) (f : Ch) (x) : (c • f) x = c * f x := rfl
@[simp] lemma Ch.neg_apply (f : Ch) (x) : (-f) x = -f x := neg_one_mul _
instance : AddCommGroup Ch where
  add_assoc _ _ _ := by ext; simp [add_assoc]
  zero_add _ := by ext; simp
  add_zero _ := by ext; simp
  nsmul := nsmulRec
  zsmul := zsmulRec
  neg_add_cancel _ := by ext; simp
  add_comm _ _ := by ext; simp [add_comm]
instance : Module ℝ Ch where
  one_smul _ := by ext; /-> x✝ : Space  ⊢ ↑(1 • x✝¹) x✝ = ↑x✝¹ x✝ -/ simp
  mul_smul _ _ _ := by ext; /-> x✝ : Space  ⊢ ↑((x✝³ * x✝²) • x✝¹) x✝ = ↑(x✝³ • x✝² • x✝¹) x✝ -/ simp [mul_assoc]
  smul_zero _ := by ext; /-> x✝ : Space  ⊢ ↑(x✝¹ • 0) x✝ = ↑0 x✝ -/ simp
  smul_add _ _ _ := by ext; /-> x✝ : Space  ⊢ ↑(x✝³ • (x✝² + x✝¹)) x✝ = ↑(x✝³ • x✝² + x✝³ • x✝¹) x✝ -/ simp [mul_add]
  add_smul _ _ _ := by ext; /-> x✝ : Space  ⊢ ↑((x✝³ + x✝²) • x✝¹) x✝ = ↑(x✝³ • x✝¹ + x✝² • x✝¹) x✝ -/ simp [add_mul]
  zero_smul _ := by ext; /-> x✝ : Space  ⊢ ↑(0 • x✝¹) x✝ = ↑0 x✝ -/ simp
@[simp] lemma Ch.sub_apply (f g : Ch) (x) : (f - g) x = f x - g x := by simp [sub_eq_add_neg]
@[simp] lemma Ch.sum_apply {ι : Type*} (s : Finset ι) (f : ι → Ch) (x) : (∑ i ∈ s, f i) x = ∑ i ∈ s, f i x := by
  classical
  induction s using Finset.induction_on <;> simp [*]

@[fun_prop] lemma Ch.meas (f : Ch) : Measurable f.f := f.bm.1
lemma Ch.dom (f : Ch) : ∃ B R, 0 ≤ B ∧ 1 ≤ R ∧ (∀ x, |f x| ≤ B) ∧ ∀ x, f x ≠ 0 → ‖x‖ ≤ R := by
  obtain ⟨B, h⟩ := f.bm.2; obtain ⟨R, k⟩ := f.supp
  --> B : ℝ;  h : ∀ (x : Space), |↑f x| ≤ B;  R : ℝ;  k : ∀ (x : Space), ↑f x ≠ 0 → ‖x‖ ≤ R
  exact ⟨B, max R 1, (abs_nonneg _).trans (h 0), by simp, h, fun x hx => (k x hx).trans (by simp)⟩

lemma Ch.intc (f : Ch) {u : Space → ℝ} (hu : Continuous u) : Integrable fun x => f x * u x := by
  obtain ⟨R, k⟩ := f.supp
  --> R : ℝ;  k : ∀ (x : Space), ↑f x ≠ 0 → ‖x‖ ≤ R
  refine IntegrableOn.integrable_of_forall_notMem_eq_zero (s := Metric.closedBall 0 R)
    (f.bm.int' (hu.continuousOn.integrableOn_compact (isCompact_closedBall _ _))) fun x hx => ?_
  --> x : Space;  hx : x ∉ Metric.closedBall 0 R  ⊢ ↑f x * u x = 0
  have := k x; simp at hx; /-> this : ↑f x ≠ 0 → ‖x‖ ≤ R;  hx : R < ‖x‖ -/ grind
lemma Ch.int (f : Ch) : Integrable f.f := by simpa using f.intc (continuous_const (y := 1))

def mass : Ch →ₗ[ℝ] ℝ where
  toFun f := ∫ x, f x
  map_add' f g := integral_add f.int g.int
  map_smul' c f := integral_const_mul _ _
lemma mass_eq (f : Ch) : mass f = ∫ x, f x := rfl

/-- The image of a charge under `x ↦ a + s • x`. -/
def aff (a : Space) (s : ℝ) : Ch →ₗ[ℝ] Ch where
  toFun f := ⟨fun x => (|s| ^ 3)⁻¹ * f (s⁻¹ • (x - a)), (BM.const _).mul (f.bm.comp (by fun_prop)), by
    --> ⊢ ∃ R, ∀ (x : Space), (|s| ^ 3)⁻¹ * ↑f (s⁻¹ • (x - a)) ≠ 0 → ‖x‖ ≤ R
    obtain ⟨R, h⟩ := f.supp
    --> R : ℝ;  h : ∀ (x : Space), ↑f x ≠ 0 → ‖x‖ ≤ R
    refine ⟨|s| * R + ‖a‖, fun x hx => ?_⟩
    --> x : Space;  hx : (|s| ^ 3)⁻¹ * ↑f (s⁻¹ • (x - a)) ≠ 0  ⊢ ‖x‖ ≤ |s| * R + ‖a‖
    have hs : 0 < |s| := abs_pos.2 (by rintro rfl; /-> hx : (|0| ^ 3)⁻¹ * ↑f (0⁻¹ • (x - a)) ≠ 0  ⊢ False -/ simp at hx)
    have := h _ (right_ne_zero_of_mul hx)
    --> this : ‖s⁻¹ • (x - a)‖ ≤ R
    rw [norm_smul, norm_inv, Real.norm_eq_abs, inv_mul_le_iff₀ hs] at this
    --> this : ‖x - a‖ ≤ |s| * R
    linarith [norm_sub_norm_le x a]⟩
  map_add' f g := by ext; /-> ⊢ ↑{ f := fun x => (|s| ^ 3)⁻¹ * ↑(f + g) (s⁻¹ • (x - a)), bm := ⋯, supp := ⋯ } x✝ = ↑({ f := fun x => (|s| ^ 3)⁻¹ * ↑f (s⁻¹ • (x - a)), bm := ⋯, supp := ⋯ } + { f := fun x => (|s| ^ 3)⁻¹ * ↑g (s⁻¹ • (x - a)), bm := ⋯, supp := ⋯ }) x✝ -/ simp [mul_add]
  map_smul' c f := by ext; simp; /-> ⊢ (|s| ^ 3)⁻¹ * (c * ↑f (s⁻¹ • (x✝ - a))) = c * ((|s| ^ 3)⁻¹ * ↑f (s⁻¹ • (x✝ - a))) -/ ring
lemma aff_apply (a s) (f : Ch) (x) : aff a s f x = (|s| ^ 3)⁻¹ * f (s⁻¹ • (x - a)) := rfl
abbrev tr (a : Space) := aff a 1
@[simp] lemma tr_apply (a) (f : Ch) (x) : tr a f x = f (x - a) := by simp [aff_apply]

lemma integral_aff (a) {s : ℝ} (hs : s ≠ 0) (f : Ch) (u : Space → ℝ) :
    ∫ x, aff a s f x * u x = ∫ x, f x * u (a + s • x) := by
  have := Measure.integral_comp_smul (volume : Measure Space) (fun x => f (s⁻¹ • x) * u (a + x)) s
  --> this : ∫ (x : Space), ↑f (s⁻¹ • s • x) * u (a + s • x) = |(s ^ Module.finrank ℝ Space)⁻¹| • ∫ (x : Space), ↑f (s⁻¹ • x) * u (a + x)
  rw [← integral_add_left_eq_self _ a]
  --> ⊢ ∫ (x : Space), ↑((aff a s) f) (a + x) * u (a + x) ∂volume = ∫ (x : Space), ↑f x * u (a + s • x)
  simpa [aff_apply, hs, mul_assoc, integral_const_mul, abs_inv] using this.symm

lemma mass_aff (a) {s : ℝ} (hs : s ≠ 0) (f : Ch) : mass (aff a s f) = mass f := by
  simpa [mass_eq] using integral_aff a hs f fun _ => 1
@[simp] lemma mass_tr (a) (f : Ch) : mass (tr a f) = mass f := mass_aff a one_ne_zero f

lemma aff_surj (a) {s : ℝ} (hs : s ≠ 0) (f : Ch) : ∃ g, f = aff a s g :=
  ⟨aff (-(s⁻¹ • a)) s⁻¹ f, by ext; /-> ⊢ ↑f x✝ = ↑((aff a s) ((aff (-(s⁻¹ • a)) s⁻¹) f)) x✝ -/ simp [aff_apply, hs, abs_inv]⟩

/-- A kernel that is integrable up to a bounded part. -/
def Ker (K : Space → ℝ) : Prop := Measurable K ∧ ∃ (k : Space → ℝ) (B : ℝ), Integrable k ∧ ∀ x, |K x| ≤ |k x| + B
lemma BM.ker {K : Space → ℝ} (h : BM K) : Ker K := ⟨h.1, 0, by simpa using h.2⟩
lemma ker_of_int {K : Space → ℝ} (h : Measurable K) (k : Integrable K) : Ker K := ⟨h, K, 0, k, by simp⟩

def vc (x : Space) : ℝ := ‖x‖⁻¹
@[fun_prop] lemma vc_meas : Measurable vc := by unfold vc; fun_prop
lemma vc_nonneg (x) : 0 ≤ vc x := by unfold vc; positivity
lemma vc_comm (x y) : vc (x - y) = vc (y - x) := by simp [vc, norm_sub_rev]
lemma vc_ker : Ker vc := by
  refine ⟨vc_meas, (Metric.ball 0 1).indicator vc, 1, ?_, fun x => ?_⟩
  --> ⊢ Integrable ((Metric.ball 0 1).indicator vc) volume
  · rw [integrable_indicator_iff measurableSet_ball]
    --> ⊢ IntegrableOn vc (Metric.ball 0 1) volume
    exact integrableOn_ball_of_norm_le_rpow (C := 1) (α := 1) (by simp) (by simp)
      (ae_of_all _ fun x => by simp [vc, rpow_neg_one]) vc_meas.aestronglyMeasurable
  --> x : Space  ⊢ |vc x| ≤ |(Metric.ball 0 1).indicator vc x| + 1
  · by_cases h : ‖x‖ < 1
    --> h : ‖x‖ < 1
    · simp [h]
    --> h : ¬‖x‖ < 1
    · simpa [h, vc] using inv_le_one_of_one_le₀ (not_lt.1 h)

def pot (K : Space → ℝ) (g : Ch) (x : Space) : ℝ := ∫ y, g y * K (x - y)
def DK (K : Space → ℝ) (f g : Ch) : ℝ := ∫ x, f x * pot K g x

variable {K : Space → ℝ}
lemma Ker.aux (h : Ker K) (g : Ch) : ∃ C, ∀ x, Integrable (fun y => g y * K (x - y)) ∧ ∫ y, ‖g y * K (x - y)‖ ≤ C := by
  obtain ⟨m, k, B, hk, b⟩ := h; obtain ⟨A, a⟩ := g.bm.2
  --> m : Measurable K;  k : Space → ℝ;  B : ℝ;  hk : Integrable k volume
  --> b : ∀ (x : Space), |K x| ≤ |k x| + B;  A : ℝ;  a : ∀ (x : Space), |↑g x| ≤ A
  refine ⟨A * (∫ y, |k y|) + B * ∫ y, |g y|, fun x => ?_⟩
  --> x : Space
  --> ⊢ … ∧ ∫ (y : Space), ‖↑g y * K (x - y)‖ ≤ (A * ∫ (y : Space), |k y|) + B * ∫ (y : Space), |↑g y|
  have i1 := (hk.abs.comp_sub_left x).const_mul A
  --> i1 : Integrable (fun x_1 => A * |k (x - x_1)|) volume
  have i2 := g.int.abs.const_mul B
  --> i2 : Integrable (fun x => B * |↑g x|) volume
  have le (y) : ‖g y * K (x - y)‖ ≤ A * |k (x - y)| + B * |g y| := by
    rw [Real.norm_eq_abs, abs_mul]; /-> ⊢ |↑g y| * |K (x - y)| ≤ A * |k (x - y)| + B * |↑g y| -/ nlinarith [a y, b (x - y), abs_nonneg (g y), abs_nonneg (k (x - y))]
  have i := (i1.add i2).mono' (f := fun y => g y * K (x - y)) (Measurable.aestronglyMeasurable (by fun_prop)) (ae_of_all _ le)
  --> i : Integrable (fun y => ↑g y * K (x - y)) volume
  refine ⟨i, (integral_mono i.norm (i1.add i2) le).trans_eq ?_⟩
  --> ⊢ ∫ (x_1 : Space), ((fun x_2 => A * |k (x - x_2)|) + fun x => B * |↑g x|) x_1 ∂volume = …
  rw [integral_add' i1 i2, integral_const_mul, integral_const_mul, integral_sub_left_eq_self (fun y => |k y|)]
lemma Ker.int (h : Ker K) (g : Ch) (x) : Integrable fun y => g y * K (x - y) := ((h.aux g).choose_spec x).1
lemma Ker.bm (h : Ker K) (g : Ch) : BM (pot K g) := by
  have := h.1
  --> this : Measurable K
  refine ⟨(StronglyMeasurable.integral_prod_right' (f := fun p : Space × Space => g p.2 * K (p.1 - p.2))
    (Measurable.stronglyMeasurable (by fun_prop))).measurable, (h.aux g).imp fun C k x => ?_⟩
  --> C : ℝ
  --> k : ∀ (x : Space), Integrable (fun y => ↑g y * K (x - y)) volume ∧ ∫ (y : Space), ‖↑g y * K (x - y)‖ ≤ C
  --> x : Space  ⊢ |pot K g x| ≤ C
  exact (norm_integral_le_integral_norm _).trans (k x).2
lemma Ker.int2 (h : Ker K) (f g : Ch) :
    Integrable (fun p : Space × Space => f p.1 * (g p.2 * K (p.1 - p.2))) (volume.prod volume) := by
  have := h.1
  --> this : Measurable K
  have m : AEStronglyMeasurable (fun p : Space × Space => f p.1 * (g p.2 * K (p.1 - p.2))) (volume.prod volume) :=
    Measurable.aestronglyMeasurable (by fun_prop)
  obtain ⟨C, k⟩ := h.aux g
  --> C : ℝ
  --> k : ∀ (x : Space), Integrable (fun y => ↑g y * K (x - y)) volume ∧ ∫ (y : Space), ‖↑g y * K (x - y)‖ ≤ C
  refine (integrable_prod_iff m).2 ⟨ae_of_all _ fun x => (h.int g x).const_mul (f x), ?_⟩
  --> ⊢ Integrable (fun x => ∫ (y : Space), ‖↑f (x, y).1 * (↑g (x, y).2 * K ((x, y).1 - (x, y).2))‖) volume
  refine (f.int.norm.mul_const C).mono' m.norm.integral_prod_right' (ae_of_all _ fun x => ?_)
  --> x : Space  ⊢ ‖∫ (y : Space), ‖↑f (x, y).1 * (↑g (x, y).2 * K ((x, y).1 - (x, y).2))‖‖ ≤ ‖↑f x‖ * C
  rw [norm_of_nonneg (by positivity)]
  --> ⊢ ∫ (y : Space), ‖↑f (x, y).1 * (↑g (x, y).2 * K ((x, y).1 - (x, y).2))‖ ≤ ‖↑f x‖ * C
  simp only [norm_mul (f x), integral_const_mul]
  --> ⊢ ‖↑f x‖ * ∫ (a : Space), ‖↑g a * K (x - a)‖ ≤ ‖↑f x‖ * C
  gcongr; /-> ⊢ ∫ (a : Space), ‖↑g a * K (x - a)‖ ≤ C -/ exact (k x).2
lemma Ker.eq (h : Ker K) (f g : Ch) : DK K f g = ∫ p : Space × Space, f p.1 * (g p.2 * K (p.1 - p.2)) ∂volume.prod volume := by
  rw [integral_prod _ (h.int2 f g)]; simp only [integral_const_mul]; /-> ⊢ DK K f g = ∫ (x : Space), ↑f x * ∫ (a : Space), ↑g a * K (x - a) -/ rfl
lemma Ker.symm (h : Ker K) (e : ∀ x y, K (x - y) = K (y - x)) (f g : Ch) : DK K f g = DK K g f := by
  rw [h.eq, h.eq, ← integral_prod_swap]; congr! 2 with p; simp [e p.2]; /-> p : Space × Space  ⊢ ↑f p.2 * (↑g p.1 * K (p.1 - p.2)) = ↑g p.1 * (↑f p.2 * K (p.1 - p.2)) -/ ring
lemma Ker.add (h : Ker K) (f f' g : Ch) : DK K (f + f') g = DK K f g + DK K f' g := by
  simp only [DK, Ch.add_apply, add_mul]; /-> ⊢ ∫ (x : Space), ↑f x * pot K g x + ↑f' x * pot K g x = (∫ (x : Space), ↑f x * pot K g x) + ∫ (x : Space), ↑f' x * pot K g x -/ exact integral_add ((h.bm g).int f.int) ((h.bm g).int f'.int)
lemma DK_smul (c : ℝ) (f g : Ch) : DK K (c • f) g = c * DK K f g := by
  simp [DK, mul_assoc, integral_const_mul]
lemma Ker.sq (h : Ker K) (e : ∀ x y, K (x - y) = K (y - x)) (f g : Ch) (c : ℝ) :
    DK K (f + c • g) (f + c • g) = DK K f f + 2 * c * DK K f g + c ^ 2 * DK K g g := by
  rw [h.add, DK_smul, h.symm e f, h.symm e g, h.add, h.add, DK_smul, DK_smul, h.symm e g f]; /-> ⊢ DK K f f + c * DK K f g + c * (DK K f g + c * DK K g g) = DK K f f + 2 * c * DK K f g + c ^ 2 * DK K g g -/ ring

def cube (a : Space) (L : ℝ) : Set Space := {x | ∀ k, a k ≤ x k ∧ x k < a k + L}
lemma cube_eq (a L) : cube a L = (WithLp.ofLp) ⁻¹' Set.univ.pi fun k => Set.Ico (a k) (a k + L) := by
  ext; /-> ⊢ x✝ ∈ cube a L ↔ x✝ ∈ WithLp.ofLp ⁻¹' Set.univ.pi fun k => Set.Ico (a.ofLp k) (a.ofLp k + L) -/ simp [cube]
lemma cube_meas (a L) : MeasurableSet (cube a L) := by
  rw [cube_eq]; /-> ⊢ MeasurableSet (WithLp.ofLp ⁻¹' Set.univ.pi fun k => Set.Ico (a.ofLp k) (a.ofLp k + L)) -/ exact (MeasurableSet.univ_pi fun _ => measurableSet_Ico).preimage (by fun_prop)
lemma cube_vol (a L) : volume (cube a L) = ENNReal.ofReal L ^ 3 := by
  rw [cube_eq, (PiLp.volume_preserving_ofLp _).measure_preimage
    (MeasurableSet.univ_pi fun _ => measurableSet_Ico).nullMeasurableSet, volume_pi_Ico]; /-> ⊢ ∏ i, ENNReal.ofReal (a.ofLp i + L - a.ofLp i) = ENNReal.ofReal L ^ 3 -/ simp
lemma norm_sq3 (x : Space) : ‖x‖ ^ 2 = x 0 ^ 2 + x 1 ^ 2 + x 2 ^ 2 := by
  simp [EuclideanSpace.norm_sq_eq, Fin.sum_univ_three]
lemma norm_le_two {x : Space} {a : ℝ} (h : ∀ k, |x k| ≤ a) : ‖x‖ ≤ 2 * a := by
  have a0 := (abs_nonneg _).trans (h 0)
  have this (k) : x k ^ 2 ≤ a ^ 2 := sq_le_sq' (abs_le.1 (h k)).1 (abs_le.1 (h k)).2
  refine le_of_sq_le_sq ?_ (by linarith)
  rw [norm_sq3]; nlinarith [this 0, this 1, this 2]
lemma coord_le (x : Space) (k) : |x k| ≤ ‖x‖ := PiLp.norm_apply_le x k
lemma cube_norm {a x : Space} {L} (h : x ∈ cube a L) : ‖x - a‖ ≤ 2 * L :=
  norm_le_two fun k => by have := h k; rw [PiLp.sub_apply, abs_le]; /-> this : a.ofLp k ≤ x.ofLp k ∧ x.ofLp k < a.ofLp k + L  ⊢ -L ≤ x.ofLp k - a.ofLp k ∧ x.ofLp k - a.ofLp k ≤ L -/ constructor <;> linarith

def box (a : Space) (L : ℝ) : Ch := ⟨(cube a L).indicator fun _ => 1, BM.ind (cube_meas a L), 2 * L + ‖a‖, fun x hx => by
  --> ⊢ ‖x‖ ≤ 2 * L + ‖a‖
  linarith [cube_norm (Set.mem_of_indicator_ne_zero hx), norm_sub_norm_le x a]⟩
open Classical in
lemma box_apply (a L x) : box a L x = if x ∈ cube a L then 1 else 0 := by simp [box, Set.indicator]
lemma box_nonneg (a L x) : 0 ≤ box a L x := by rw [box_apply]; /-> ⊢ 0 ≤ if x ∈ cube a L then 1 else 0 -/ positivity
lemma box_le (a L x) : box a L x ≤ 1 := by rw [box_apply]; /-> ⊢ (if x ∈ cube a L then 1 else 0) ≤ 1 -/ split <;> simp
lemma box_supp {a L x} (h : box a L x ≠ 0) : x ∈ cube a L := Set.mem_of_indicator_ne_zero (f := fun _ => (1 : ℝ)) h
lemma integral_box (a L) (u : Space → ℝ) : ∫ x, box a L x * u x = ∫ x in cube a L, u x := by
  rw [← integral_indicator (cube_meas a L)]; congr! 2; /-> ⊢ ↑(box a L) x✝ * u x✝ = (cube a L).indicator u x✝ -/ simp [box_apply, Set.indicator]
lemma mass_box (a) {L : ℝ} (h : 0 ≤ L) : mass (box a L) = L ^ 3 := by
  simpa [mass_eq, Measure.real, cube_vol, h] using integral_box a L fun _ => 1
lemma sub_mem_cube {x a b : Space} {L} : x - a ∈ cube b L ↔ x ∈ cube (a + b) L := by
  refine forall_congr' fun k => ?_; simp; /-> k : Fin 3  ⊢ b.ofLp k ≤ x.ofLp k - a.ofLp k ∧ x.ofLp k - a.ofLp k < b.ofLp k + L ↔ a.ofLp k + b.ofLp k ≤ x.ofLp k ∧ x.ofLp k < a.ofLp k + b.ofLp k + L -/ grind
@[simp] lemma tr_box (a b L) : tr a (box b L) = box (a + b) L := by
  ext; /-> ⊢ ↑((tr a) (box b L)) x✝ = ↑(box (a + b) L) x✝ -/ classical rw [tr_apply, box_apply, box_apply, sub_mem_cube]

lemma integral_prod3 {𝕜 : Type*} [RCLike 𝕜] (f : Fin 3 → ℝ → 𝕜) : ∫ x : Space, ∏ k, f k (x k) = ∏ k, ∫ t, f k t := by
  rw [← integral_fintype_prod_volume_eq_prod]
  exact (PiLp.volume_preserving_ofLp _).integral_comp (MeasurableEquiv.toLp 2 _).symm.measurableEmbedding fun x => ∏ k, f k (x k)

end Gas
end

/-! The Coulomb kernel as a mixture of Gaussians and of plane waves. -/
noncomputable section
namespace Gas
open MeasureTheory Real Filter Finset
open scoped RealInnerProductSpace

def gs (t : ℝ) (x : Space) : ℝ := exp (-t ^ 2 * ‖x‖ ^ 2)
/-- The Fourier transform of `gs t`, as a function of the squared momentum. -/
def gh (t s : ℝ) : ℝ := (√π / t) ^ 3 * exp (-s / (4 * t ^ 2))
lemma gs_pos (t x) : 0 < gs t x := exp_pos _
lemma gs_le (t x) : gs t x ≤ 1 := by rw [gs, exp_le_one_iff]; /-> ⊢ -t ^ 2 * ‖x‖ ^ 2 ≤ 0 -/ nlinarith [sq_nonneg (t * ‖x‖)]
@[simp] lemma gs_zero (t) : gs t 0 = 1 := by simp [gs]
@[fun_prop] lemma gs_cont : Continuous fun p : ℝ × Space => gs p.1 p.2 := by unfold gs; /-> ⊢ Continuous fun p => rexp (-p.1 ^ 2 * ‖p.2‖ ^ 2) -/ fun_prop
lemma gs_bm (t) : BM (gs t) := ⟨by unfold gs; fun_prop, 1, fun x => by rw [abs_of_pos (gs_pos t x)]; /-> ⊢ gs t x ≤ 1 -/ exact gs_le t x⟩
lemma gs_comm (t x y) : gs t (x - y) = gs t (y - x) := by simp [gs, norm_sub_rev]
lemma gh_pos {t} (h : 0 < t) (s) : 0 < gh t s := by unfold gh; /-> ⊢ 0 < (√π / t) ^ 3 * rexp (-s / (4 * t ^ 2)) -/ positivity

lemma gs_cexp {t : ℝ} (q x : Space) : Complex.exp (-((t ^ 2 : ℝ) : ℂ) * ‖x‖ ^ 2 + Complex.I * ⟪q, x⟫) =
    gs t x * Complex.exp (⟪q, x⟫ * Complex.I) := by
  simp [gs, Complex.exp_add, mul_comm]
lemma gs_cint {t : ℝ} (h : 0 < t) (q : Space) : Integrable fun x : Space => gs t x * Complex.exp (⟪q, x⟫ * Complex.I) := by
  simp only [← gs_cexp]; /-> ⊢ Integrable (fun x => Complex.exp (-↑(t ^ 2) * ↑‖x‖ ^ 2 + Complex.I * ↑⟪q, x⟫)) volume -/ exact GaussianFourier.integrable_cexp_neg_mul_sq_norm_add (b := (t ^ 2 : ℝ)) (by rw [Complex.ofReal_re]; positivity) Complex.I q
lemma gs_int {t : ℝ} (h : 0 < t) : Integrable (gs t) := by simpa using (gs_cint h 0).re
lemma gs_cos {t : ℝ} (h : 0 < t) (q : Space) : ∫ x, gs t x * cos ⟪q, x⟫ = gh t (‖q‖ ^ 2) := by
  have e := GaussianFourier.integral_cexp_neg_mul_sq_norm_add (b := (t ^ 2 : ℝ)) (by rw [Complex.ofReal_re]; positivity) Complex.I q
  --> e : ∫ (v : Space), Complex.exp (-↑(t ^ 2) * ↑‖v‖ ^ 2 + Complex.I * ↑⟪q, v⟫) = (↑π / ↑(t ^ 2)) ^ (↑(Module.finrank ℝ Space) / 2) * Complex.exp (Complex.I ^ 2 * ↑‖q‖ ^ 2 / (4 * ↑(t ^ 2)))
  simp only [gs_cexp] at e
  --> e : ∫ (v : Space), ↑(gs t v) * Complex.exp (↑⟪q, v⟫ * Complex.I) = …
  have e2 : ((π : ℂ) / (t ^ 2 : ℝ)) ^ ((Module.finrank ℝ Space : ℂ) / 2) = ((√π / t) ^ 3 : ℝ) := by
    have : (√π / t) ^ 3 = (π / t ^ 2) ^ (3 / 2 : ℝ) := by
      rw [rpow_div_two_eq_sqrt _ (by positivity), sqrt_div pi_pos.le, sqrt_sq h.le]; /-> ⊢ (√π / t) ^ 3 = (√π / t) ^ 3 -/ norm_cast
    rw [this, Complex.ofReal_cpow (by positivity)]; /-> ⊢ (↑π / ↑(t ^ 2)) ^ (↑(Module.finrank ℝ Space) / 2) = ↑(π / t ^ 2) ^ ↑(3 / 2) -/ simp
  have e3 : ∫ x : Space, gs t x * Complex.exp (⟪q, x⟫ * Complex.I) = gh t (‖q‖ ^ 2) := by
    rw [e, e2]; /-> ⊢ ↑((√π / t) ^ 3) * Complex.exp (Complex.I ^ 2 * ↑‖q‖ ^ 2 / (4 * ↑(t ^ 2))) = ↑(gh t (‖q‖ ^ 2)) -/ simp [gh]
  have := integral_re (gs_cint h q)
  --> this : ∫ (x : Space), RCLike.re (↑(gs t x) * Complex.exp (↑⟪q, x⟫ * Complex.I)) = RCLike.re (∫ (x : Space), ↑(gs t x) * Complex.exp (↑⟪q, x⟫ * Complex.I))
  rw [e3] at this
  --> this : ∫ (x : Space), RCLike.re (↑(gs t x) * Complex.exp (↑⟪q, x⟫ * Complex.I)) = RCLike.re ↑(gh t (‖q‖ ^ 2))
  simpa [Complex.exp_ofReal_mul_I_re] using this
lemma gs_integral {t : ℝ} (h : 0 < t) : ∫ x, gs t x = (√π / t) ^ 3 := by simpa [gh] using gs_cos h 0
lemma gh_eq (t : ℝ) (q : Space) : gh t (‖q‖ ^ 2) = (√π / t) ^ 3 * gs (2 * t)⁻¹ q := by
  unfold gh gs; congr 2; /-> ⊢ -‖q‖ ^ 2 / (4 * t ^ 2) = -(2 * t)⁻¹ ^ 2 * ‖q‖ ^ 2 -/ ring
lemma gh_int {t : ℝ} (h : 0 < t) : Integrable fun q : Space => gh t (‖q‖ ^ 2) := by
  simp only [gh_eq]; /-> ⊢ Integrable (fun q => (√π / t) ^ 3 * gs (2 * t)⁻¹ q) volume -/ exact (gs_int (by positivity)).const_mul _
lemma gs_eq {t : ℝ} (h : 0 < t) (x : Space) : gs t x = ∫ q : Space, gh t (‖q‖ ^ 2) / (2 * π) ^ 3 * cos ⟪q, x⟫ := by
  simp only [gh_eq, div_mul_eq_mul_div, integral_div, mul_assoc, integral_const_mul, real_inner_comm x]
  --> ⊢ gs t x = ((√π / t) ^ 3 * ∫ (a : Space), gs (2 * t)⁻¹ a * cos ⟪x, a⟫) / (2 * π) ^ 3
  rw [gs_cos (by positivity), gh_eq, show (2 * (2 * t)⁻¹)⁻¹ = t by field_simp]
  --> ⊢ gs t x = (√π / t) ^ 3 * ((√π / (2 * t)⁻¹) ^ 3 * gs t x) / (2 * π) ^ 3
  field_simp
  --> ⊢ gs t x * π ^ 3 = gs t x * √π ^ 6
  rw [show √π ^ 6 = (√π ^ 2) ^ 3 by ring, sq_sqrt pi_pos.le]

lemma vc_eq (x : Space) : vc x = ∫ t in Set.Ioi 0, 2 / √π * gs t x := by
  have := integral_gaussian_Ioi (‖x‖ ^ 2)
  --> this : ∫ (x_1 : ℝ) in Set.Ioi 0, rexp (-‖x‖ ^ 2 * x_1 ^ 2) = √(π / ‖x‖ ^ 2) / 2
  simp only [neg_mul, mul_comm (‖x‖ ^ 2)] at this
  --> this : ∫ (x_1 : ℝ) in Set.Ioi 0, rexp (-(x_1 ^ 2 * ‖x‖ ^ 2)) = √(π / ‖x‖ ^ 2) / 2
  simp only [integral_const_mul, gs, neg_mul, this, vc, sqrt_div pi_pos.le, sqrt_sq (norm_nonneg x)]
  --> ⊢ ‖x‖⁻¹ = 2 / √π * (√π / ‖x‖ / 2)
  field_simp
lemma gs_int_t {x : Space} (h : x ≠ 0) : Integrable fun t => gs t x := by
  simpa [gs, mul_comm] using integrable_exp_neg_mul_sq (b := ‖x‖ ^ 2) (by positivity)

lemma gh_deriv {s t : ℝ} (hs : 0 < s) (ht : 0 < t) :
    HasDerivAt (fun t => 4 * π / s * exp (-s / (4 * t ^ 2))) (2 / √π * gh t s) t := by
  refine ((((hasDerivAt_const t (-s)).fun_div ((hasDerivAt_pow 2 t).const_mul 4) (by positivity)).exp).const_mul _).congr_deriv ?_
  --> ⊢ 4 * π / s * (rexp (-s / (4 * t ^ 2)) * ((0 * (4 * t ^ 2) - -s * (4 * (↑2 * t ^ (2 - 1)))) / (4 * t ^ 2) ^ 2)) = 2 / √π * gh t s
  unfold gh; field_simp; rw [sq_sqrt pi_pos.le]; /-> ⊢ π * (t ^ 2 * 0 - -(s * ↑2 * t ^ (2 - 1))) = s * t * 2 * π -/ ring
lemma gh_total {s : ℝ} (hs : 0 < s) : ∫ t in Set.Ioi 0, 2 / √π * gh t s = 4 * π / s := by
  rw [← integral_comp_rpow_Ioi _ (p := -2) (by norm_num)]
  --> ⊢ ∫ (x : ℝ) in Set.Ioi 0, (|(-2)| * x ^ (-2 - 1)) • (2 / √π * gh (x ^ (-2)) s) = 4 * π / s
  have := integral_exp_mul_Ioi (a := -s / 4) (by linarith) 0
  --> this : ∫ (x : ℝ) in Set.Ioi 0, rexp (-s / 4 * x) = -rexp (-s / 4 * 0) / (-s / 4)
  rw [setIntegral_congr_fun measurableSet_Ioi (g := fun x => _) fun _ _ => rfl, integral_comp_rpow_Ioi (fun t => 2 / √π * gh t s) (p := -2) (by norm_num)]
  --> ⊢ ∫ (y : ℝ) in Set.Ioi 0, 2 / √π * gh y s = 4 * π / s
  rw [← integral_comp_rpow_Ioi _ (p := -2) (by norm_num)] at this
  --> this : ∫ (x : ℝ) in Set.Ioi 0, (|(-2)| * x ^ (-2 - 1)) • rexp (-s / 4 * x ^ (-2)) = -rexp (-s / 4 * 0) / (-s / 4)
  have e : 4 * π / s = π * (-exp (-s / 4 * 0) / (-s / 4)) := by simp; /-> ⊢ 4 * π / s = π * (-1 / (-s / 4)) -/ field_simp
  rw [e, ← this, ← integral_const_mul]
  --> ⊢ … = ∫ (a : ℝ) in Set.Ioi 0, π * (|(-2)| * a ^ (-2 - 1)) • rexp (-s / 4 * a ^ (-2))
  refine setIntegral_congr_fun measurableSet_Ioi fun t (ht : 0 < t) => ?_
  --> t : ℝ;  ht : 0 < t  ⊢ 2 / √π * gh t s = π * (|(-2)| * t ^ (-2 - 1)) • rexp (-s / 4 * t ^ (-2))
  norm_num [gh]; field_simp; /-> ⊢ √π ^ 2 = π -/ rw [sq_sqrt pi_pos.le]

variable {ι : Type*} [Fintype ι]
/-- Twice the energy of point charges at `x` less the charge `b`, with the self-energies. -/
def UK (K : Space → ℝ) (x : ι → Space) (b : Ch) : ℝ := ∑ i, ∑ j, K (x i - x j) - 2 * ∑ i, pot K b (x i) + DK K b b

section
variable {α : Type*} [MeasurableSpace α] {μ : Measure α} [SFinite μ] {w : α → ℝ} {K : α → Space → ℝ}
  (hw : Integrable w μ) (hK : BM fun p : α × Space => K p.1 p.2)
include hw hK
lemma mix_bm : BM fun r => ∫ a, w a * K a r ∂μ := by
  obtain ⟨m, B, b⟩ := hK
  --> m : Measurable fun p => K p.1 p.2;  B : ℝ;  b : ∀ (x : α × Space), |(fun p => K p.1 p.2) x| ≤ B
  constructor
  --> ⊢ Measurable fun r => ∫ (a : α), w a * K a r ∂μ
  · have e (r) : ∫ a, w a * K a r ∂μ = ∫ a, hw.1.mk w a * K a r ∂μ :=
      integral_congr_ae (hw.1.ae_eq_mk.mono fun a h => by simp only [← h])
    simp only [e]
    --> ⊢ Measurable fun r => ∫ (a : α), AEStronglyMeasurable.mk w ⋯ a * K a r ∂μ
    exact (StronglyMeasurable.integral_prod_left' (f := fun p : α × Space => hw.1.mk w p.1 * K p.1 p.2)
      ((hw.1.measurable_mk.comp measurable_fst).mul m).stronglyMeasurable).measurable
  --> ⊢ ∃ B, ∀ (x : Space), |(fun r => ∫ (a : α), w a * K a r ∂μ) x| ≤ B
  · refine ⟨∫ a, |w a| * B ∂μ, fun r => norm_integral_le_of_norm_le (f := fun a => w a * K a r) (hw.abs.mul_const B) (ae_of_all _ fun a => ?_)⟩
    --> r : Space;  a : α  ⊢ ‖w a * K a r‖ ≤ |w a| * B
    rw [Real.norm_eq_abs, abs_mul]; gcongr; /-> ⊢ |K a r| ≤ B -/ exact b (a, r)
lemma mix_swap {β : Type*} [MeasurableSpace β] {ν : Measure β} [SFinite ν] {F : β → ℝ} (hF : Integrable F ν)
    {p : β → Space} (hp : Measurable p) : Integrable (fun a => w a * ∫ y, F y * K a (p y) ∂ν) μ ∧
    ∫ y, F y * (∫ a, w a * K a (p y) ∂μ) ∂ν = ∫ a, w a * ∫ y, F y * K a (p y) ∂ν ∂μ := by
  have i := (hK.comp (p := fun z : α × β => (z.1, p z.2)) (by fun_prop)).int (hw.mul_prod hF)
  --> i : Integrable (fun x => w x.1 * F x.2 * K (x.1, p x.2).1 (x.1, p x.2).2) (μ.prod ν)
  simp only [← integral_const_mul, ← mul_assoc]
  --> ⊢ Integrable (fun a => ∫ (a_1 : β), w a * F a_1 * K a (p a_1) ∂ν) μ ∧ ∫ (y : β), ∫ (a : α), F y * w a * K a (p y) ∂μ ∂ν = ∫ (a : α), ∫ (a_1 : β), w a * F a_1 * K a (p a_1) ∂ν ∂μ
  refine ⟨i.integral_prod_left, ?_⟩
  --> ⊢ ∫ (y : β), ∫ (a : α), F y * w a * K a (p y) ∂μ ∂ν = ∫ (a : α), ∫ (a_1 : β), w a * F a_1 * K a (p a_1) ∂ν ∂μ
  rw [integral_integral_swap (f := fun a y => w a * F y * K a (p y)) i]; /-> ⊢ ∫ (y : β), ∫ (a : α), F y * w a * K a (p y) ∂μ ∂ν = ∫ (y : β), ∫ (x : α), w x * F y * K x (p y) ∂μ ∂ν -/ simp only [mul_comm]
lemma UK_mix (x : ι → Space) (b : Ch) : Integrable (fun a => w a * UK (K a) x b) μ ∧
    UK (fun r => ∫ a, w a * K a r ∂μ) x b = ∫ a, w a * UK (K a) x b ∂μ := by
  have h1 (i j) : Integrable (fun a => w a * K a (x i - x j)) μ := (hK.comp (p := fun a => (a, x i - x j)) (by fun_prop)).int hw
  have h2 (i) := mix_swap hw hK b.int (p := fun y => x i - y) (by fun_prop)
  --> h2 : ∀ (i : ι), Integrable (fun a => w a * ∫ (y : Space), ↑b y * K a (x i - y)) μ ∧ ∫ (y : Space), ↑b y * ∫ (a : α), w a * K a (x i - y) ∂μ = ∫ (a : α), w a * ∫ (y : Space), ↑b y * K a (x i - y) ∂μ
  have h3 := mix_swap hw hK (b.int.mul_prod b.int) (p := fun y => y.1 - y.2) (by fun_prop)
  --> h3 : Integrable (fun a => w a * ∫ (y : Space × Space), ↑b y.1 * ↑b y.2 * K a (y.1 - y.2) ∂volume.prod volume) μ ∧ ∫ (y : Space × Space), ↑b y.1 * ↑b y.2 * ∫ (a : α), w a * K a (y.1 - y.2) ∂μ ∂volume.prod volume = ∫ (a : α), w a * ∫ (y : Space × Space), ↑b y.1 * ↑b y.2 * K a (y.1 - y.2) ∂volume.prod volume ∂μ
  have k (a) : Ker (K a) := (hK.comp (p := fun r => (a, r)) (by fun_prop)).ker
  simp only [mul_assoc] at h3
  --> h3 : Integrable (fun a => w a * ∫ (y : Space × Space), ↑b y.1 * (↑b y.2 * K a (y.1 - y.2)) ∂volume.prod volume) μ ∧ ∫ (y : Space × Space), ↑b y.1 * (↑b y.2 * ∫ (a : α), w a * K a (y.1 - y.2) ∂μ) ∂volume.prod volume = ∫ (a : α), w a * ∫ (y : Space × Space), ↑b y.1 * (↑b y.2 * K a (y.1 - y.2)) ∂volume.prod volume ∂μ
  have i1 := integrable_finset_sum univ fun i _ => integrable_finset_sum univ fun j _ => h1 i j
  --> i1 : Integrable (fun a => ∑ i, ∑ i_1, w a * K a (x i - x i_1)) μ
  have i2 := (integrable_finset_sum univ fun i _ => (h2 i).1).const_mul 2
  --> i2 : Integrable (fun x_1 => 2 * ∑ i, w x_1 * ∫ (y : Space), ↑b y * K x_1 (x i - y)) μ
  simp only [UK, (mix_bm hw hK).ker.eq, (k _).eq, pot, mul_add, mul_sub, mul_left_comm (w _) 2, mul_sum _ _ (w _)]
  refine ⟨(i1.sub i2).add h3.1, ?_⟩
  --> ⊢ (∑ x_1, ∑ x_2, ∫ (a : α), w a * K a (x x_1 - x x_2) ∂μ - 2 * ∑ i, ∫ (y : Space), ↑b y * ∫ (a : α), w a * K a (x i - y) ∂μ) + ∫ (p : Space × Space), ↑b p.1 * (↑b p.2 * ∫ (a : α), w a * K a (p.1 - p.2) ∂μ) ∂volume.prod volume = ∫ (a : α), (∑ x_1, ∑ i, w a * K a (x x_1 - x i) - 2 * ∑ i, w a * ∫ (y : Space), ↑b y * K a (x i - y)) + w a * ∫ (p : Space × Space), ↑b p.1 * (↑b p.2 * K a (p.1 - p.2)) ∂volume.prod volume ∂μ
  rw [integral_add (i1.sub' i2) h3.1, integral_sub i1 i2, h3.2, integral_const_mul,
    integral_finset_sum _ fun i _ => (h2 i).1, integral_finset_sum _ fun i _ => integrable_finset_sum univ fun j _ => h1 i j]
  --> ⊢ … + ∫ (a : α), w a * ∫ (y : Space × Space), ↑b y.1 * (↑b y.2 * K a (y.1 - y.2)) ∂volume.prod volume ∂μ = ∑ i, ∫ (a : α), ∑ i_1, w a * K a (x i - x i_1) ∂μ - 2 * ∑ i, ∫ (a : α), … ∂μ + ∫ (a : α), w a * ∫ (y : Space × Space), ↑b y.1 * (↑b y.2 * K a (y.1 - y.2)) ∂volume.prod volume ∂μ
  simp only [(h2 _).2, integral_finset_sum _ fun j _ => h1 _ j]
end

def ew (q x : Space) : ℂ := Complex.exp (⟪q, x⟫ * Complex.I)
@[simp] lemma ew_norm (q x) : ‖ew q x‖ = 1 := Complex.norm_exp_ofReal_mul_I _
@[fun_prop] lemma ew_cont : Continuous fun p : Space × Space => ew p.1 p.2 := by unfold ew; /-> ⊢ Continuous fun p => Complex.exp (↑⟪p.1, p.2⟫ * Complex.I) -/ fun_prop
lemma ew_add (q x y) : ew q (x + y) = ew q x * ew q y := by simp [ew, inner_add_right, add_mul, Complex.exp_add]
lemma ew_comm (q x) : ew q x = ew x q := by rw [ew, ew, real_inner_comm]
lemma Ch.intw (f : Ch) (q) : Integrable fun x => f x * ew q x :=
  f.int.ofReal.mul_bdd (c := 1) (Continuous.aestronglyMeasurable (by fun_prop)) (by simp)
def ft (q : Space) : Ch →ₗ[ℝ] ℂ where
  toFun f := ∫ x, f x * ew q x
  map_add' f g := by simpa [add_mul] using integral_add (f.intw q) (g.intw q)
  map_smul' c f := by simp [mul_assoc, integral_const_mul]
lemma ft_eq (q f) : ft q f = ∫ x, f x * ew q x := rfl
@[fun_prop] lemma ft_cont (f : Ch) : Continuous fun q => ft q f :=
  continuous_of_dominated (bound := fun x => |f x|) (fun q => (f.intw q).1) (by simp) f.int.abs (ae_of_all _ fun _ => by fun_prop)
lemma cos_bm : BM fun p : Space × Space => cos ⟪p.1, p.2⟫ := ⟨by fun_prop, 1, fun _ => abs_cos_le_one _⟩

lemma UK_cos (q : Space) (x : ι → Space) (b : Ch) : UK (fun r => cos ⟪q, r⟫) x b = ‖∑ i, ew q (x i) - ft q b‖ ^ 2 := by
  have hr : ∫ y, b y * cos ⟪q, y⟫ = (ft q b).re := by simpa [ew, ft_eq, Complex.exp_ofReal_mul_I_re] using integral_re (b.intw q)
  have hi : ∫ y, b y * sin ⟪q, y⟫ = (ft q b).im := by simpa [ew, ft_eq, Complex.exp_ofReal_mul_I_im] using integral_im (b.intw q)
  have l (c s : ℝ) : ∫ y, b y * (c * cos ⟪q, y⟫ + s * sin ⟪q, y⟫) = (ft q b).re * c + (ft q b).im * s := by
    simp only [mul_add, mul_left_comm (b _)]
    --> ⊢ ∫ (y : Space), c * (↑b y * cos ⟪q, y⟫) + s * (↑b y * sin ⟪q, y⟫) = ((ft q) b).re * c + ((ft q) b).im * s
    rw [integral_add ((b.intc (by fun_prop)).const_mul _) ((b.intc (by fun_prop)).const_mul _), integral_const_mul, integral_const_mul, hr, hi]; /-> ⊢ c * ((ft q) b).re + s * ((ft q) b).im = ((ft q) b).re * c + ((ft q) b).im * s -/ ring
  simp only [UK, DK, pot, inner_sub_right, cos_sub, l, Complex.sq_norm, Complex.normSq_apply, sum_add_distrib, ← mul_sum, ← sum_mul]
  --> ⊢ (∑ i, cos ⟪q, x i⟫) * ∑ i, cos ⟪q, x i⟫ + (∑ i, sin ⟪q, x i⟫) * ∑ i, sin ⟪q, x i⟫ - 2 * (((ft q) b).re * ∑ i, cos ⟪q, x i⟫ + ((ft q) b).im * ∑ i, sin ⟪q, x i⟫) + (((ft q) b).re * ((ft q) b).re + ((ft q) b).im * ((ft q) b).im) = (∑ i, ew q (x i) - (ft q) b).re * (∑ i, ew q (x i) - (ft q) b).re + (∑ i, ew q (x i) - (ft q) b).im * (∑ i, ew q (x i) - (ft q) b).im
  simp [ew, Complex.exp_ofReal_mul_I_re, Complex.exp_ofReal_mul_I_im]; /-> ⊢ … = (∑ x_1, cos ⟪q, x x_1⟫ - ((ft q) b).re) * (∑ x_1, cos ⟪q, x x_1⟫ - ((ft q) b).re) + (∑ x_1, sin ⟪q, x x_1⟫ - ((ft q) b).im) * (∑ x_1, sin ⟪q, x x_1⟫ - ((ft q) b).im) -/ ring

lemma UK_gs {t : ℝ} (h : 0 < t) (x : ι → Space) (b : Ch) :
    Integrable (fun q : Space => gh t (‖q‖ ^ 2) / (2 * π) ^ 3 * ‖∑ i, ew q (x i) - ft q b‖ ^ 2) ∧
    UK (gs t) x b = ∫ q : Space, gh t (‖q‖ ^ 2) / (2 * π) ^ 3 * ‖∑ i, ew q (x i) - ft q b‖ ^ 2 := by
  have := UK_mix (K := fun q r => cos ⟪q, r⟫) ((gh_int h).div_const ((2 * π) ^ 3)) cos_bm x b
  --> this : Integrable (fun a => gh t (‖a‖ ^ 2) / (2 * π) ^ 3 * UK (fun r => cos ⟪a, r⟫) x b) volume ∧ UK (fun r => ∫ (a : Space), gh t (‖a‖ ^ 2) / (2 * π) ^ 3 * cos ⟪a, r⟫) x b = ∫ (a : Space), gh t (‖a‖ ^ 2) / (2 * π) ^ 3 * UK (fun r => cos ⟪a, r⟫) x b
  simpa only [← gs_eq h, UK_cos] using this
lemma UK_gs_nonneg {t : ℝ} (h : 0 < t) (x : ι → Space) (b : Ch) : 0 ≤ UK (gs t) x b := by
  rw [(UK_gs h x b).2]; /-> ⊢ 0 ≤ ∫ (q : Space), gh t (‖q‖ ^ 2) / (2 * π) ^ 3 * ‖∑ i, ew q (x i) - (ft q) b‖ ^ 2 -/ exact integral_nonneg fun q => by have := gh_pos h (‖q‖ ^ 2); /-> q : Space;  this : 0 < gh t (‖q‖ ^ 2)  ⊢ 0 q ≤ gh t (‖q‖ ^ 2) / (2 * π) ^ 3 * ‖∑ i, ew q (x i) - (ft q) b‖ ^ 2 -/ positivity
lemma DK_gs_nonneg {t : ℝ} (h : 0 < t) (b : Ch) : 0 ≤ DK (gs t) b b := by
  simpa [UK] using UK_gs_nonneg h Fin.elim0 b

/-- Fubini for the mixture of Gaussians. -/
lemma vc_swap {β : Type*} [MeasurableSpace β] {ν : Measure β} [SFinite ν] {F : β → ℝ} (hF : Measurable F)
    {p : β → Space} (hp : Measurable p) (h0 : ∀ᵐ y ∂ν, p y ≠ 0) (hi : Integrable (fun y => F y * vc (p y)) ν) :
    IntegrableOn (fun t => ∫ y, F y * gs t (p y) ∂ν) (Set.Ioi 0) ∧
    ∫ y, F y * vc (p y) ∂ν = 2 / √π * ∫ t in Set.Ioi 0, ∫ y, F y * gs t (p y) ∂ν := by
  have i : Integrable (fun z : ℝ × β => F z.2 * gs z.1 (p z.2)) ((volume.restrict (Set.Ioi 0)).prod ν) := by
    refine (integrable_prod_iff' (Measurable.aestronglyMeasurable (by unfold gs; fun_prop))).2
      ⟨h0.mono fun y h => ((gs_int_t h).const_mul (F y)).restrict, (hi.norm.const_mul (√π / 2)).congr (ae_of_all _ fun y => ?_)⟩
    --> y : β
    --> ⊢ (fun x => √π / 2 * ‖F x * vc (p x)‖) y = (fun y => ∫ (x : ℝ) in Set.Ioi 0, ‖F (x, y).2 * gs (x, y).1 (p (x, y).2)‖) y
    simp only [norm_mul, norm_of_nonneg (vc_nonneg _), norm_of_nonneg (gs_pos _ _).le, integral_const_mul]
    --> ⊢ √π / 2 * (‖F y‖ * vc (p y)) = ‖F y‖ * ∫ (a : ℝ) in Set.Ioi 0, gs a (p y)
    rw [vc_eq, integral_const_mul]; /-> ⊢ √π / 2 * (‖F y‖ * (2 / √π * ∫ (a : ℝ) in Set.Ioi 0, gs a (p y))) = ‖F y‖ * ∫ (a : ℝ) in Set.Ioi 0, gs a (p y) -/ field_simp
  refine ⟨i.integral_prod_left, ?_⟩
  --> ⊢ ∫ (y : β), F y * vc (p y) ∂ν = 2 / √π * ∫ (t : ℝ) in Set.Ioi 0, ∫ (y : β), F y * gs t (p y) ∂ν
  rw [integral_integral_swap (f := fun t y => F y * gs t (p y)) i, ← integral_const_mul]
  --> ⊢ ∫ (y : β), F y * vc (p y) ∂ν = ∫ (a : β), 2 / √π * ∫ (x : ℝ) in Set.Ioi 0, F a * gs x (p a) ∂ν
  simp only [vc_eq, integral_const_mul (F _), integral_const_mul (μ := volume.restrict _), mul_left_comm]

lemma DK_vc (f g : Ch) : IntegrableOn (fun t => DK (gs t) f g) (Set.Ioi 0) ∧
    DK vc f g = 2 / √π * ∫ t in Set.Ioi 0, DK (gs t) f g := by
  simp only [vc_ker.eq, (gs_bm _).ker.eq, ← mul_assoc]
  --> ⊢ IntegrableOn (fun t => ∫ (p : Space × Space), ↑f p.1 * ↑g p.2 * gs t (p.1 - p.2) ∂volume.prod volume) (Set.Ioi 0) volume ∧ ∫ (p : Space × Space), ↑f p.1 * ↑g p.2 * vc (p.1 - p.2) ∂volume.prod volume = 2 / √π * ∫ (t : ℝ) in Set.Ioi 0, ∫ (p : Space × Space), ↑f p.1 * ↑g p.2 * gs t (p.1 - p.2) ∂volume.prod volume
  refine vc_swap (by fun_prop) (by fun_prop) ?_ (by simpa only [mul_assoc] using vc_ker.int2 f g)
  --> ⊢ ∀ᵐ (y : Space × Space) ∂volume.prod volume, y.1 - y.2 ≠ 0
  rw [Measure.ae_prod_iff_ae_ae (by measurability)]
  --> ⊢ ∀ᵐ (x : Space) (y : Space), (x, y).1 - (x, y).2 ≠ 0
  exact ae_of_all _ fun x => (Measure.ae_ne volume x).mono fun y h => sub_ne_zero.2 h.symm

@[instance_reducible] def chCore : PreInnerProductSpace.Core ℝ Ch where
  inner := DK vc
  conj_inner_symm f g := vc_ker.symm vc_comm g f
  re_inner_nonneg f := by
    --> ⊢ 0 ≤ RCLike.re (DK vc f f)
    change 0 ≤ DK vc f f
    rw [(DK_vc f f).2]
    --> ⊢ 0 ≤ 2 / √π * ∫ (t : ℝ) in Set.Ioi 0, DK (gs t) f f
    exact mul_nonneg (by positivity) (setIntegral_nonneg measurableSet_Ioi fun t h => DK_gs_nonneg h f)
  add_left := vc_ker.add
  smul_left f g c := DK_smul c f g
instance : SeminormedAddCommGroup Ch := InnerProductSpace.Core.toSeminormedAddCommGroup (c := chCore)
instance : InnerProductSpace ℝ Ch := InnerProductSpace.ofCore chCore
lemma inner_eq (f g : Ch) : ⟪f, g⟫ = DK vc f g := rfl
lemma normsq_eq (f : Ch) : ‖f‖ ^ 2 = DK vc f f := (real_inner_self_eq_norm_sq f).symm

lemma vc_aff (a x y : Space) (s : ℝ) : vc (a + s • x - (a + s • y)) = vc (x - y) / |s| := by
  rw [add_sub_add_left_eq_sub, ← smul_sub]; /-> ⊢ vc (s • (x - y)) = vc (x - y) / |s| -/ simp [vc, norm_smul, div_eq_mul_inv]
lemma normsq_aff (a) {s : ℝ} (hs : s ≠ 0) (f : Ch) : ‖aff a s f‖ ^ 2 = ‖f‖ ^ 2 / |s| := by
  simp only [normsq_eq, DK, pot, integral_aff a hs, vc_aff, ← mul_div_assoc, integral_div]
lemma norm_aff (a) {s : ℝ} (hs : |s| = 1) (f : Ch) : ‖aff a s f‖ = ‖f‖ := by
  simpa [hs] using normsq_aff a (s := s) (by grind) f
@[simp] lemma norm_tr (a) (f : Ch) : ‖tr a f‖ = ‖f‖ := norm_aff a abs_one f

/-- The field energy at momentum `q`. -/
def fe (f : Ch) (q : Space) : ℝ := ‖ft q f‖ ^ 2 / ‖q‖ ^ 2
lemma fe_nonneg (f q) : 0 ≤ fe f q := by unfold fe; /-> ⊢ 0 ≤ ‖(ft q) f‖ ^ 2 / ‖q‖ ^ 2 -/ positivity
@[fun_prop] lemma fe_meas (f) : Measurable (fe f) := by
  have := (ft_cont f).measurable; unfold fe; /-> this : Measurable fun q => (ft q) f  ⊢ Measurable fun q => ‖(ft q) f‖ ^ 2 / ‖q‖ ^ 2 -/ fun_prop
lemma fe_int (f : Ch) : Integrable (fe f) ∧ ∫ q, fe f q = 2 * π ^ 2 * ‖f‖ ^ 2 := by
  set F := fun (t : ℝ) (q : Space) => gh t (‖q‖ ^ 2) / (2 * π) ^ 3 * ‖ft q f‖ ^ 2 with hF
  have u {t} (h : 0 < t) : Integrable (F t) ∧ DK (gs t) f f = ∫ q, F t q := by simpa [UK, F] using UK_gs h Fin.elim0 f
  have i : Integrable (Function.uncurry F) ((volume.restrict (Set.Ioi 0)).prod volume) := by
    have : Measurable fun z : ℝ × Space => ft z.2 f := (ft_cont f).measurable.comp measurable_snd
    refine (integrable_prod_iff (Measurable.aestronglyMeasurable (Measurable.mul (by unfold gh; fun_prop) (this.norm.pow_const 2)))).2
      ⟨ae_restrict_of_forall_mem measurableSet_Ioi fun t h => (u h).1, (DK_vc f f).1.congr_fun (fun t h => ?_) measurableSet_Ioi⟩
    --> t : ℝ;  h : t ∈ Set.Ioi 0
    --> ⊢ (fun t => DK (gs t) f f) t = ∫ (y : Space), ‖((fun a => gh a.1 (‖a.2‖ ^ 2) / (2 * π) ^ 3) * fun x => ‖(ft x.2) f‖ ^ 2) (t, y)‖ ∂volume
    simp only [(u h).2]; refine integral_congr_ae (ae_of_all _ fun q => ?_)
    --> q : Space
    --> ⊢ F t q = (fun y => ‖((fun a => gh a.1 (‖a.2‖ ^ 2) / (2 * π) ^ 3) * fun x => ‖(ft x.2) f‖ ^ 2) (t, y)‖) q
    have := gh_pos h (‖q‖ ^ 2)
    --> this : 0 < gh t (‖q‖ ^ 2)
    exact (norm_of_nonneg (by positivity)).symm
  have e : fe f =ᵐ[volume] fun q => 2 * π ^ 2 * (2 / √π * ∫ t in Set.Ioi 0, F t q) := by
    filter_upwards [Measure.ae_ne volume 0] with q h
    --> q : Space;  h : q ≠ 0  ⊢ fe f q = 2 * π ^ 2 * (2 / √π * ∫ (t : ℝ) in Set.Ioi 0, F t q)
    have := gh_total (s := ‖q‖ ^ 2) (by positivity)
    --> this : ∫ (t : ℝ) in Set.Ioi 0, 2 / √π * gh t (‖q‖ ^ 2) = 4 * π / ‖q‖ ^ 2
    rw [integral_const_mul] at this
    --> this : 2 / √π * ∫ (a : ℝ) in Set.Ioi 0, gh a (‖q‖ ^ 2) = 4 * π / ‖q‖ ^ 2
    simp only [F, integral_mul_const, integral_div]
    --> ⊢ fe f q = 2 * π ^ 2 * (2 / √π * ((∫ (a : ℝ) in Set.Ioi 0, gh a (‖q‖ ^ 2)) / (2 * π) ^ 3 * ‖(ft q) f‖ ^ 2))
    rw [← mul_assoc (2 / √π), ← mul_div_assoc (2 / √π), this, fe]; field_simp; /-> ⊢ ‖(ft q) f‖ ^ 2 * 2 ^ 2 = ‖(ft q) f‖ ^ 2 * 4 -/ ring
  refine ⟨((i.integral_prod_right.const_mul _).const_mul _).congr e.symm, ?_⟩
  --> ⊢ ∫ (q : Space), fe f q = 2 * π ^ 2 * ‖f‖ ^ 2
  rw [integral_congr_ae e, integral_const_mul, integral_const_mul, ← integral_integral_swap i, normsq_eq, (DK_vc f f).2,
    setIntegral_congr_fun measurableSet_Ioi fun t h => (u h).2]

end Gas
end

/-! Wavefunctions: densities, rescaling, products and antisymmetrisation. -/
noncomputable section
namespace Gas
open MeasureTheory Real Filter Finset
open scoped RealInnerProductSpace

variable {ι : Type*} [Fintype ι] [DecidableEq ι]
def dir (i : ι) (k : Fin 3) : ι → Space := Pi.single i (EuclideanSpace.single k 1)
def grad2 (ψ : (ι → Space) → ℝ) (x : ι → Space) : ℝ := ∑ i, ∑ k, fderiv ℝ ψ x (dir i k) ^ 2
def pairs (K : Space → ℝ) (x : ι → Space) : ℝ := ∑ i, ∑ j, K (x i - x j)

structure St (ψ : (ι → Space) → ℝ) : Prop where
  smooth : ContDiff ℝ (⊤ : ℕ∞) ψ
  cpt : HasCompactSupport ψ
  one : ∫ x, ψ x ^ 2 = 1

/-- A state with kinetic energy `t`, repulsion `w` and density `ρ`. -/
structure WF (ψ : (ι → Space) → ℝ) (t w : ℝ) (ρ : Ch) : Prop extends St ψ where
  kin : ∫ x, grad2 ψ x = 2 * t
  rep : ∫ x, pairs vc x * ψ x ^ 2 = 2 * w
  dens : ∀ u, BM u → ∫ x, (∑ i, u (x i)) * ψ x ^ 2 = ∫ y, ρ y * u y

variable {ψ : (ι → Space) → ℝ}
lemma St.cont (h : St ψ) : Continuous ψ := h.smooth.continuous
lemma St.diff (h : St ψ) : Differentiable ℝ ψ := h.smooth.differentiable (by simp)
lemma St.int (h : St ψ) : Integrable fun x => ψ x ^ 2 := integrable_of_integral_eq_one h.one
lemma St.dcont (h : St ψ) (v) : Continuous fun x => fderiv ℝ ψ x v :=
  (h.smooth.continuous_fderiv (by simp)).clm_apply continuous_const
lemma St.dint (h : St ψ) (v) : Integrable fun x => fderiv ℝ ψ x v ^ 2 :=
  ((h.dcont v).memLp_of_hasCompactSupport (h.cpt.fderiv_apply ℝ v)).integrable_sq
lemma St.gint (h : St ψ) : Integrable (grad2 ψ) :=
  integrable_finset_sum _ fun _ _ => integrable_finset_sum _ fun _ _ => h.dint _
lemma St.dom (h : St ψ) : ∃ B R, (∀ x, ψ x ^ 2 ≤ B) ∧ ∀ x, ψ x ≠ 0 → ∀ i, ‖x i‖ ≤ R := by
  obtain ⟨B, b⟩ := h.cont.bounded_above_of_compact_support h.cpt
  --> B : ℝ;  b : ∀ (x : ι → Space), ‖ψ x‖ ≤ B
  obtain ⟨R, r⟩ := h.cpt.isCompact.isBounded.exists_norm_le
  --> R : ℝ;  r : ∀ x ∈ tsupport ψ, ‖x‖ ≤ R
  exact ⟨B ^ 2, R, fun x => by simpa using pow_le_pow_left₀ (norm_nonneg _) (b x) 2,
    fun x hx i => (norm_le_pi_norm x i).trans (r x (subset_tsupport _ hx))⟩
lemma cpt_of_bound {R : ℝ} (h : ∀ x, ψ x ≠ 0 → ∀ i, ‖x i‖ ≤ R) : HasCompactSupport ψ :=
  .of_support_subset_isCompact (isCompact_univ_pi fun _ => isCompact_closedBall (0 : Space) R) fun x hx i _ => by simpa using h x hx i

def ballCh (R : ℝ) : Ch := ⟨(Metric.closedBall 0 R).indicator fun _ => 1, BM.ind measurableSet_closedBall, R, by simp⟩
lemma ballCh_apply (R x) : ballCh R x = if ‖x‖ ≤ R then 1 else 0 := by simp [ballCh, Set.indicator]

lemma St.vint (h : St ψ) (i j : ι) : Integrable fun x => vc (x i - x j) * ψ x ^ 2 := by
  obtain rfl | ne := eq_or_ne j i
  --> ⊢ Integrable (fun x => vc (x j - x j) * ψ x ^ 2) volume
  · simp [vc]
  --> ne : j ≠ i
  obtain ⟨B, R, b, r⟩ := h.dom
  --> B R : ℝ;  b : ∀ (x : ι → Space), ψ x ^ 2 ≤ B;  r : ∀ (x : ι → Space), ψ x ≠ 0 → ∀ (i : ι), ‖x i‖ ≤ R
  have hc := h.cont
  --> hc : Continuous ψ
  let e : (ι → Space) ≃ₗ[ℝ] (ι → Space) :=
    { toFun x := x + Pi.single i (x j), invFun x := x - Pi.single i (x j)
      map_add' x y := by simp [Pi.single_add]; /-> x y : ι → Space  ⊢ x + y + (Pi.single i (x j) + Pi.single i (y j)) = x + Pi.single i (x j) + (y + Pi.single i (y j)) -/ abel
      map_smul' c x := by simp [Pi.single_smul']
      left_inv x := by simp [ne]
      right_inv x := by simp [ne] }
  have m := Measure.map_linearMap_addHaar_eq_smul_addHaar volume e.isUnit_det'.ne_zero
  --> m : Measure.map (⇑↑e) volume = ENNReal.ofReal |(LinearMap.det ↑e)⁻¹| • volume
  have me : Measurable e.toLinearMap := e.toLinearMap.continuous_of_finiteDimensional.measurable
  have mf : Measurable fun x : ι → Space => vc (x i - x j) * ψ x ^ 2 := by fun_prop
  rw [← integrable_smul_measure (c := ENNReal.ofReal |(LinearMap.det e.toLinearMap)⁻¹|) (by simpa using e.isUnit_det'.ne_zero) ENNReal.ofReal_ne_top, ← m,
    integrable_map_measure mf.aestronglyMeasurable me.aemeasurable]
  --> ⊢ Integrable ((fun x => vc (x i - x j) * ψ x ^ 2) ∘ ⇑↑e) volume
  have I := Integrable.fintype_prod (μ := fun _ => volume) (f := fun k y => ballCh (2 * R) y * if k = i then vc y else 1) fun k => by
    --> k : ι  ⊢ Integrable (fun y => ↑(ballCh (2 * R)) y * if k = i then vc y else 1) volume
    split_ifs
    --> h✝ : k = i  ⊢ Integrable (fun y => ↑(ballCh (2 * R)) y * vc y) volume
    · simpa [vc] using vc_ker.int (ballCh (2 * R)) 0
    --> h✝ : ¬k = i  ⊢ Integrable (fun y => ↑(ballCh (2 * R)) y * 1) volume
    · simpa using (ballCh (2 * R)).int
  --> I : Integrable (fun x => ∏ i_1, ↑(ballCh (2 * R)) (x i_1) * if i_1 = i then vc (x i_1) else 1) (Measure.pi fun x => volume)
  refine (I.mul_const B).mono' (mf.comp me).aestronglyMeasurable (ae_of_all _ fun x => ?_)
  --> x : ι → Space  ⊢ ‖… x‖ ≤ (∏ i_1, ↑(ballCh (2 * R)) (x i_1) * if i_1 = i then vc (x i_1) else 1) * B
  have B0 : 0 ≤ B := (sq_nonneg _).trans (b 0)
  have v0 := vc_nonneg (x i)
  --> v0 : 0 ≤ vc (x i)
  have ex : e x i - e x j = x i := by simp [e, ne]
  simp only [Function.comp, LinearEquiv.coe_coe, ex, prod_mul_distrib, prod_ite_eq', mem_univ, if_true, ballCh_apply]
  --> ⊢ ‖vc (x i) * ψ (e x) ^ 2‖ ≤ (∏ x_1, if ‖x x_1‖ ≤ 2 * R then 1 else 0) * vc (x i) * B
  by_cases z : ψ (e x) = 0
  --> z : ψ (e x) = 0
  · rw [z]; simp; /-> ⊢ 0 ≤ (∏ x_1, if ‖x x_1‖ ≤ 2 * R then 1 else 0) * vc (x i) * B -/ positivity
  --> z : ¬ψ (e x) = 0
  rw [prod_eq_one fun k _ => if_pos ?_, one_mul, norm_of_nonneg (by positivity)]
  --> ⊢ vc (x i) * ψ (e x) ^ 2 ≤ vc (x i) * B
  · gcongr; /-> ⊢ ψ (e x) ^ 2 ≤ B -/ exact b _
  --> k : ι;  x✝ : k ∈ univ  ⊢ ‖x k‖ ≤ 2 * R
  have r := r _ z
  --> r : ∀ (i : ι), ‖e x i‖ ≤ R
  obtain rfl | nk := eq_or_ne k i
  --> ne : j ≠ k;  mf : Measurable fun x => vc (x k - x j) * ψ x ^ 2
  --> I : Integrable (fun x => ∏ i, ↑(ballCh (2 * R)) (x i) * if i = k then vc (x i) else 1) (Measure.pi fun x => volume)
  --> v0 : 0 ≤ vc (x k);  ex : e x k - e x j = x k
  · rw [← ex]; /-> ⊢ ‖e x k - e x j‖ ≤ 2 * R -/ linarith [r k, r j, norm_sub_le (e x k) (e x j)]
  --> nk : k ≠ i
  · have := r k; simp [e, nk] at this; /-> this : ‖x k‖ ≤ R -/ linarith [norm_nonneg (x k)]
lemma St.pint (h : St ψ) : Integrable fun x => pairs vc x * ψ x ^ 2 := by
  simp only [pairs, sum_mul]
  --> ⊢ Integrable (fun x => ∑ x_1, ∑ i, vc (x x_1 - x i) * ψ x ^ 2) volume
  exact integrable_finset_sum _ fun _ _ => integrable_finset_sum _ fun _ _ => h.vint _ _

lemma St.marginal {N : ℕ} {ψ : (Fin N → Space) → ℝ} (h : St ψ) (i : Fin N) : ∃ ρ : Ch, (∀ y, 0 ≤ ρ y) ∧
    (∀ y, ρ y ≠ 0 → ∃ x, ψ x ≠ 0 ∧ x i = y) ∧ ∀ u, BM u → ∫ x, u (x i) * ψ x ^ 2 = ∫ y, ρ y * u y := by
  obtain _ | n := N
  --> ψ : (Fin 0 → Space) → ℝ;  i : Fin 0
  --> ⊢ ∃ ρ, (∀ (y : Space), 0 ≤ ↑ρ y) ∧ … ∧ ∀ (u : Space → ℝ), BM u → ∫ (x : Fin 0 → Space), u (x i) * ψ x ^ 2 = ∫ (y : Space), ↑ρ y * u y
  · exact i.elim0
  --> n : ℕ;  ψ : (Fin (n + 1) → Space) → ℝ;  i : Fin (n + 1)
  --> ⊢ ∃ ρ, (∀ (y : Space), 0 ≤ ↑ρ y) ∧ … ∧ ∀ (u : Space → ℝ), BM u → ∫ (x : Fin (n + 1) → Space), u (x i) * ψ x ^ 2 = ∫ (y : Space), ↑ρ y * u y
  obtain ⟨B, R, b, r⟩ := h.dom
  --> B R : ℝ;  b : ∀ (x : Fin (n + 1) → Space), ψ x ^ 2 ≤ B
  --> r : ∀ (x : Fin (n + 1) → Space), ψ x ≠ 0 → ∀ (i : Fin (n + 1)), ‖x i‖ ≤ R
  have mp := (volume_preserving_piFinSuccAbove (fun _ => Space) i).symm
  --> mp : MeasurePreserving (⇑(MeasurableEquiv.piFinSuccAbove (fun x => Space) i).symm) volume volume
  set e := (MeasurableEquiv.piFinSuccAbove (fun _ => Space) i).symm
  have s (y) (hy : ∫ z, ψ (e (y, z)) ^ 2 ≠ 0) : ∃ x, ψ x ≠ 0 ∧ x i = y := by
    obtain ⟨z, hz⟩ := exists_ne_zero_of_integral_ne_zero hy
    --> z : Fin n → Space;  hz : ψ (e (y, z)) ^ 2 ≠ 0
    exact ⟨e (y, z), by simpa using hz, by simp [e]⟩
  refine ⟨⟨fun y => ∫ z, ψ (e (y, z)) ^ 2, ⟨?_, ∫ z : Fin n → Space, (∏ k, ballCh R (z k)) * B, fun y => ?_⟩, R, fun y hy => ?_⟩,
    fun y => integral_nonneg fun _ => sq_nonneg _, s, fun u hu => ?_⟩
  --> ⊢ Measurable fun y => ∫ (z : Fin n → Space), ψ (e (y, z)) ^ 2
  · exact ((h.cont.measurable.comp e.measurable).pow_const 2).stronglyMeasurable.integral_prod_right'.measurable
  --> y : Space
  --> ⊢ |(fun y => ∫ (z : Fin n → Space), ψ (e (y, z)) ^ 2) y| ≤ ∫ (z : Fin n → Space), (∏ k, ↑(ballCh R) (z k)) * B
  · refine norm_integral_le_of_norm_le (f := fun z => ψ (e (y, z)) ^ 2) ((Integrable.fintype_prod fun _ => (ballCh R).int).mul_const B) (ae_of_all _ fun z => ?_)
    --> z : Fin n → Space  ⊢ ‖ψ (e (y, z)) ^ 2‖ ≤ (∏ k, ↑(ballCh R) (z k)) * B
    have B0 : 0 ≤ B := (sq_nonneg _).trans (b 0)
    simp only [ballCh_apply]
    --> ⊢ ‖ψ (e (y, z)) ^ 2‖ ≤ (∏ x, if ‖z x‖ ≤ R then 1 else 0) * B
    by_cases hz : ψ (e (y, z)) = 0
    --> hz : ψ (e (y, z)) = 0
    · rw [hz]; simp; /-> ⊢ 0 ≤ (∏ x, if ‖z x‖ ≤ R then 1 else 0) * B -/ positivity
    --> hz : ¬ψ (e (y, z)) = 0
    rw [prod_eq_one fun k _ => if_pos (by simpa [e] using r _ hz (i.succAbove k))]
    --> ⊢ ‖ψ (e (y, z)) ^ 2‖ ≤ 1 * B
    simpa using b _
  --> y : Space;  hy : ∫ (z : Fin n → Space), ψ (e (y, z)) ^ 2 ≠ 0  ⊢ ‖y‖ ≤ R
  · obtain ⟨x, hx, rfl⟩ := s y hy; /-> x : Fin (n + 1) → Space;  hx : ψ x ≠ 0;  hy : ∫ (z : Fin n → Space), ψ (e (x i, z)) ^ 2 ≠ 0  ⊢ ‖x i‖ ≤ R -/ exact r x hx i
  --> u : Space → ℝ;  hu : BM u
  --> ⊢ … = ∫ (y : Space), ↑{ f := fun y => ∫ (z : Fin n → Space), ψ (e (y, z)) ^ 2, bm := ⋯, supp := ⋯ } y * u y
  · rw [← mp.integral_comp', Measure.volume_eq_prod, integral_prod]
    --> ⊢ ∫ (x : Space) (y : Fin n → Space), u (e (x, y) i) * ψ (e (x, y)) ^ 2 = …
    · simp [e, integral_const_mul, mul_comm _ (u _)]
    --> ⊢ Integrable (fun x => u (e x i) * ψ (e x) ^ 2) (volume.prod volume)
    · exact mp.integrable_comp_of_integrable ((hu.comp (measurable_pi_apply i)).int' h.int)

lemma St.wf {N : ℕ} {ψ : (Fin N → Space) → ℝ} (h : St ψ) {A : Set Space} (s : ∀ x, ψ x ≠ 0 → ∀ i, x i ∈ A) :
    ∃ t w ρ, WF ψ t w ρ ∧ (∀ y, 0 ≤ ρ y) ∧ ∀ y, ρ y ≠ 0 → y ∈ A := by
  choose ρ p q r using h.marginal
  --> ρ : Fin N → Ch;  p : ∀ (i : Fin N) (y : Space), 0 ≤ ↑(ρ i) y
  --> q : ∀ (i : Fin N) (y : Space), ↑(ρ i) y ≠ 0 → ∃ x, ψ x ≠ 0 ∧ x i = y
  --> r : ∀ (i : Fin N) (u : Space → ℝ), BM u → ∫ (x : Fin N → Space), u (x i) * ψ x ^ 2 = ∫ (y : Space), ↑(ρ i) y * u y
  refine ⟨(∫ x, grad2 ψ x) / 2, (∫ x, pairs vc x * ψ x ^ 2) / 2, ∑ i, ρ i, ⟨h, by ring, by ring, fun u hu => ?_⟩,
    fun y => by simpa using sum_nonneg fun i _ => p i y, fun y hy => ?_⟩
  --> u : Space → ℝ;  hu : BM u
  --> ⊢ ∫ (x : Fin N → Space), (∑ i, u (x i)) * ψ x ^ 2 = ∫ (y : Space), ↑(∑ i, ρ i) y * u y
  · simp only [Ch.sum_apply, sum_mul]
    --> ⊢ ∫ (x : Fin N → Space), ∑ i, u (x i) * ψ x ^ 2 = ∫ (y : Space), ∑ i, ↑(ρ i) y * u y
    rw [integral_finset_sum _ fun i _ => (hu.comp (measurable_pi_apply i)).int' h.int, integral_finset_sum _ fun i _ => hu.int (ρ i).int]
    --> ⊢ ∑ i, ∫ (a : Fin N → Space), u (a i) * ψ a ^ 2 = ∑ i, ∫ (a : Space), ↑(ρ i) a * u a ∂volume
    simp only [r _ u hu]
  --> y : Space;  hy : ↑(∑ i, ρ i) y ≠ 0
  · rw [Ch.sum_apply] at hy
    --> hy : ∑ i, ↑(ρ i) y ≠ 0
    obtain ⟨i, -, hi⟩ := exists_ne_zero_of_sum_ne_zero hy
    --> i : Fin N;  hi : ↑(ρ i) y ≠ 0
    obtain ⟨x, hx, rfl⟩ := q i y hi; /-> x : Fin N → Space;  hx : ψ x ≠ 0;  hy : ∑ i_1, ↑(ρ i_1) (x i) ≠ 0;  hi : ↑(ρ i) (x i) ≠ 0  ⊢ x i ∈ A -/ exact s x hx i

variable {t w : ℝ} {ρ : Ch}
lemma WF.mass (h : WF ψ t w ρ) : mass ρ = Fintype.card ι := by
  simpa [integral_const_mul, h.one, mass_eq] using (h.dens _ (BM.const 1)).symm
lemma WF.t0 (h : WF ψ t w ρ) : 0 ≤ t := by
  have : 0 ≤ ∫ x, grad2 ψ x := integral_nonneg fun x => by unfold grad2; /-> x : ι → Space  ⊢ 0 x ≤ ∑ i, ∑ k, (fderiv ℝ ψ x) (dir i k) ^ 2 -/ positivity
  linarith [h.kin]

lemma WF.aff (h : WF ψ t w ρ) (a : Space) {s : ℝ} (hs : s ≠ 0) :
    ∃ c : ℝ, WF (fun x => c * ψ (s⁻¹ • (x - fun _ => a))) (t / s ^ 2) (w / |s|) (aff a s ρ) := by
  set d := |(s ^ Module.finrank ℝ (ι → Space))⁻¹|
  have cv (F : (ι → Space) → ℝ) : ∫ x, √d ^ 2 * F x = ∫ x, F ((fun _ => a) + s • x) := by
    rw [Measure.integral_comp_smul volume (fun x => F ((fun _ => a) + x)), integral_add_left_eq_self, integral_const_mul, sq_sqrt (abs_nonneg _)]; /-> ⊢ |(s ^ Module.finrank ℝ (ι → Space))⁻¹| * ∫ (a : ι → Space), F a = |(s ^ Module.finrank ℝ (ι → Space))⁻¹| • ∫ (x : ι → Space), F x -/ rfl
  --> cv : ∀ (F : (ι → Space) → ℝ), ∫ (x : ι → Space), √d ^ 2 * F x = ∫ (x : ι → Space), F ((fun x => a) + s • x)
  obtain ⟨B, R, -, r⟩ := h.dom
  --> B R : ℝ;  r : ∀ (x : ι → Space), ψ x ≠ 0 → ∀ (i : ι), ‖x i‖ ≤ R
  have sm := h.smooth
  --> sm : ContDiff ℝ (↑⊤) ψ
  refine ⟨√d, ⟨by fun_prop, cpt_of_bound (R := |s| * R + ‖a‖) fun x hx i => ?_, ?_⟩, ?_, ?_, fun u hu => ?_⟩
  --> x : ι → Space;  hx : √d * ψ (s⁻¹ • (x - fun x => a)) ≠ 0;  i : ι  ⊢ ‖x i‖ ≤ |s| * R + ‖a‖
  · have := r _ (right_ne_zero_of_mul hx) i
    --> this : ‖(s⁻¹ • (x - fun x => a)) i‖ ≤ R
    rw [Pi.smul_apply, norm_smul, norm_inv, Real.norm_eq_abs, inv_mul_le_iff₀ (abs_pos.2 hs), Pi.sub_apply] at this
    --> this : ‖x i - a‖ ≤ |s| * R
    linarith [norm_sub_norm_le (x i) a]
  --> ⊢ ∫ (x : ι → Space), (√d * ψ (s⁻¹ • (x - fun x => a))) ^ 2 = 1
  · simp only [mul_pow, cv]; /-> ⊢ ∫ (x : ι → Space), ψ (s⁻¹ • ((fun x => a) + s • x - fun x => a)) ^ 2 = 1 -/ simpa [hs] using h.one
  --> ⊢ ∫ (x : ι → Space), grad2 (fun x => √d * ψ (s⁻¹ • (x - fun x => a))) x = 2 * (t / s ^ 2)
  · have e (x v) : fderiv ℝ (fun x => √d * ψ (s⁻¹ • (x - fun _ => a))) x v = √d * (fderiv ℝ ψ (s⁻¹ • (x - fun _ => a)) v / s) := by
      have := ((h.diff _).hasFDerivAt.comp x (((hasFDerivAt_id (𝕜 := ℝ) x).sub_const fun _ => a).fun_const_smul s⁻¹)).const_mul √d
      --> this : HasFDerivAt (fun y => √d * (ψ ∘ fun i => s⁻¹ • (id i - fun x => a)) y) (√d • fderiv ℝ ψ (s⁻¹ • (id x - fun x => a)) ∘SL (s⁻¹ • ContinuousLinearMap.id ℝ (ι → Space))) x
      erw [this.fderiv]; /-> ⊢ (√d • fderiv ℝ ψ (s⁻¹ • (id x - fun x => a)) ∘SL (s⁻¹ • ContinuousLinearMap.id ℝ (ι → Space))) v = … -/ simp [div_eq_inv_mul]
    --> e : ∀ (x v : ι → Space), (fderiv ℝ (fun x => √d * ψ (s⁻¹ • (x - fun x => a))) x) v = √d * ((fderiv ℝ ψ (s⁻¹ • (x - fun x => a))) v / s)
    simp only [grad2, e, mul_pow, ← mul_sum, cv, div_pow, ← sum_div, integral_div, ← mul_div_assoc (2 : ℝ), ← h.kin]; /-> ⊢ (∫ (a_1 : ι → Space), ∑ i, ∑ i_1, (fderiv ℝ ψ (s⁻¹ • ((fun x => a) + s • a_1 - fun x => a))) (dir i i_1) ^ 2) / s ^ 2 = (∫ (x : ι → Space), ∑ i, ∑ k, (fderiv ℝ ψ x) (dir i k) ^ 2) / s ^ 2 -/ simp [hs]
  --> ⊢ ∫ (x : ι → Space), pairs vc x * (√d * ψ (s⁻¹ • (x - fun x => a))) ^ 2 = 2 * (w / |s|)
  · simp only [mul_pow, mul_left_comm _ (√d ^ 2), cv, ← mul_div_assoc (2 : ℝ), ← h.rep, ← integral_div, pairs, Pi.add_apply, Pi.smul_apply, vc_aff, ← sum_div]
    --> ⊢ ∫ (x : ι → Space), (∑ i, ∑ i_1, vc (x i - x i_1)) / |s| * ψ (s⁻¹ • ((fun x => a) + s • x - fun x => a)) ^ 2 = ∫ (a : ι → Space), (∑ i, ∑ j, vc (a i - a j)) * ψ a ^ 2 / |s|
    simp [hs, div_mul_eq_mul_div]
  --> u : Space → ℝ;  hu : BM u
  --> ⊢ ∫ (x : ι → Space), (∑ i, u (x i)) * (√d * ψ (s⁻¹ • (x - fun x => a))) ^ 2 = ∫ (y : Space), ↑((Gas.aff a s) ρ) y * u y
  · simp only [mul_pow, mul_left_comm _ (√d ^ 2), cv]
    --> ⊢ ∫ (x : ι → Space), (∑ i, u (((fun x => a) + s • x) i)) * ψ (s⁻¹ • ((fun x => a) + s • x - fun x => a)) ^ 2 = …
    rw [integral_aff a hs, ← h.dens _ (hu.comp (by fun_prop))]; /-> ⊢ … = ∫ (x : ι → Space), (∑ i, u (a + s • x i)) * ψ x ^ 2 -/ simp [hs]

section
variable {α β : Type*} [Fintype α] [Fintype β] [DecidableEq α] [DecidableEq β] (e : α ⊕ β ≃ ι)
def lft : (ι → Space) →L[ℝ] α → Space := .pi fun i => .proj (e (.inl i))
def rgt : (ι → Space) →L[ℝ] β → Space := .pi fun i => .proj (e (.inr i))
lemma split_mp : ∃ E : (ι → Space) ≃ᵐ (α → Space) × (β → Space), MeasurePreserving E volume (volume.prod volume) ∧ ∀ x, E x = (lft e x, rgt e x) :=
  ⟨(MeasurableEquiv.piCongrLeft (fun _ => Space) e).symm.trans (MeasurableEquiv.sumPiEquivProdPi _),
    (volume_measurePreserving_sumPiEquivProdPi _).comp (volume_measurePreserving_piCongrLeft (fun _ => Space) e).symm, fun _ => rfl⟩
lemma sum_split (F : ι → ℝ) : ∑ i, F i = ∑ i, F (e (.inl i)) + ∑ i, F (e (.inr i)) := by
  rw [← e.sum_comp, Fintype.sum_sum_type]

lemma WF.mul {φ : (α → Space) → ℝ} {χ : (β → Space) → ℝ} {t' w' : ℝ} {ρ' : Ch} (h : WF φ t w ρ) (k : WF χ t' w' ρ') :
    WF (fun x => φ (lft e x) * χ (rgt e x)) (t + t') (w + w' + ⟪ρ, ρ'⟫) (ρ + ρ') := by
  obtain ⟨E, mp, hE⟩ := split_mp e
  --> E : (ι → Space) ≃ᵐ (α → Space) × (β → Space);  mp : MeasurePreserving (⇑E) volume (volume.prod volume)
  --> hE : ∀ (x : ι → Space), E x = ((lft e) x, (rgt e) x)
  have pr (F : (α → Space) → ℝ) (G : (β → Space) → ℝ) : ∫ x, F (lft e x) * G (rgt e x) = (∫ x, F x) * ∫ x, G x := by
    rw [← integral_prod_mul, ← mp.integral_comp']; /-> ⊢ ∫ (x : ι → Space), F ((lft e) x) * G ((rgt e) x) = ∫ (x : ι → Space), F (E x).1 * G (E x).2 -/ simp only [hE]
  have ip {F : (α → Space) → ℝ} {G : (β → Space) → ℝ} (a : Integrable F) (b : Integrable G) : Integrable fun x => F (lft e x) * G (rgt e x) := by
    simpa only [Function.comp_def, hE] using mp.integrable_comp_of_integrable (a.mul_prod b)
  have two {F : (α → Space) → ℝ} {G : (β → Space) → ℝ} (a : Integrable F) (b : Integrable G) :
      ∫ x, F (lft e x) * χ (rgt e x) ^ 2 + φ (lft e x) ^ 2 * G (rgt e x) = (∫ x, F x) + ∫ x, G x := by
    rw [integral_add (ip a k.int) (ip h.int b), pr F (χ · ^ 2), pr (φ · ^ 2) G, h.one, k.one]; /-> ⊢ (∫ (x : α → Space), F x) * 1 + 1 * ∫ (x : β → Space), G x = (∫ (x : α → Space), F x) + ∫ (x : β → Space), G x -/ ring
  have st : St fun x => φ (lft e x) * χ (rgt e x) := by
    obtain ⟨-, R, -, r⟩ := h.dom; obtain ⟨-, S, -, s⟩ := k.dom
    --> R : ℝ;  r : ∀ (x : α → Space), φ x ≠ 0 → ∀ (i : α), ‖x i‖ ≤ R;  S : ℝ
    --> s : ∀ (x : β → Space), χ x ≠ 0 → ∀ (i : β), ‖x i‖ ≤ S
    refine ⟨(h.smooth.comp (lft e).contDiff).mul (k.smooth.comp (rgt e).contDiff), cpt_of_bound (R := max R S) fun x hx i => ?_, ?_⟩
    --> x : ι → Space;  hx : φ ((lft e) x) * χ ((rgt e) x) ≠ 0;  i : ι  ⊢ ‖x i‖ ≤ max R S
    · obtain ⟨i | i, rfl⟩ := e.surjective i
      --> i : α  ⊢ ‖x (e (Sum.inl i))‖ ≤ max R S
      exacts [le_max_of_le_left (r _ (left_ne_zero_of_mul hx) i), le_max_of_le_right (s _ (right_ne_zero_of_mul hx) i)]
    --> ⊢ ∫ (x : ι → Space), (φ ((lft e) x) * χ ((rgt e) x)) ^ 2 = 1
    · simp only [mul_pow]; /-> ⊢ ∫ (x : ι → Space), φ ((lft e) x) ^ 2 * χ ((rgt e) x) ^ 2 = 1 -/ rw [pr (φ · ^ 2) (χ · ^ 2), h.one, k.one, mul_one]
  refine ⟨st, ?_, ?_, fun u hu => ?_⟩
  --> ⊢ ∫ (x : ι → Space), grad2 (fun x => φ ((lft e) x) * χ ((rgt e) x)) x = 2 * (t + t')
  · rw [mul_add, ← h.kin, ← k.kin, ← two h.gint k.gint]; congr! 2 with x
    --> x : ι → Space
    --> ⊢ … = grad2 φ ((lft e) x) * χ ((rgt e) x) ^ 2 + φ ((lft e) x) ^ 2 * grad2 χ ((rgt e) x)
    have d (v) : fderiv ℝ (fun x => φ (lft e x) * χ (rgt e x)) x v = φ (lft e x) * fderiv ℝ χ (rgt e x) (rgt e v) + χ (rgt e x) * fderiv ℝ φ (lft e x) (lft e v) := by
      erw [(((h.diff _).hasFDerivAt.comp x (lft e).hasFDerivAt).mul ((k.diff _).hasFDerivAt.comp x (rgt e).hasFDerivAt)).fderiv]; /-> ⊢ ((φ ∘ ⇑(lft e)) x • fderiv ℝ χ ((rgt e) x) ∘SL rgt e + (χ ∘ ⇑(rgt e)) x • fderiv ℝ φ ((lft e) x) ∘SL lft e) v = … -/ rfl
    have d1 (i k) : lft e (dir (e (.inl i)) k) = dir i k := by ext1; /-> ⊢ (lft e) (dir (e (Sum.inl i)) k) x✝ = dir i k x✝ -/ simp [lft, dir, Pi.single_apply]
    have d2 (i k) : lft e (dir (e (.inr i)) k) = 0 := by ext1; /-> x✝ : α  ⊢ (lft e) (dir (e (Sum.inr i)) k) x✝ = 0 x✝ -/ simp [lft, dir, Pi.single_apply]
    have d3 (i k) : rgt e (dir (e (.inr i)) k) = dir i k := by ext1; /-> ⊢ (rgt e) (dir (e (Sum.inr i)) k) x✝ = dir i k x✝ -/ simp [rgt, dir, Pi.single_apply]
    have d4 (i k) : rgt e (dir (e (.inl i)) k) = 0 := by ext1; /-> x✝ : β  ⊢ (rgt e) (dir (e (Sum.inl i)) k) x✝ = 0 x✝ -/ simp [rgt, dir, Pi.single_apply]
    rw [mul_comm (grad2 _ _)]
    --> ⊢ … = χ ((rgt e) x) ^ 2 * grad2 φ ((lft e) x) + …
    simp [grad2, sum_split e, d, d1, d2, d3, d4, mul_pow, mul_sum]
  --> ⊢ ∫ (x : ι → Space), pairs vc x * (φ ((lft e) x) * χ ((rgt e) x)) ^ 2 = 2 * (w + w' + ⟪ρ, ρ'⟫)
  · set X := fun p : (α → Space) × (β → Space) => (∑ j, ∑ i, vc (p.1 i - p.2 j)) * χ p.2 ^ 2 * φ p.1 ^ 2
    have eq (x) : pairs vc x * (φ (lft e x) * χ (rgt e x)) ^ 2 =
        (pairs vc (lft e x) * φ (lft e x) ^ 2 * χ (rgt e x) ^ 2 + φ (lft e x) ^ 2 * (pairs vc (rgt e x) * χ (rgt e x) ^ 2)) + 2 * X (E x) := by
      have : pairs vc x = pairs vc (lft e x) + pairs vc (rgt e x) + 2 * ∑ j, ∑ i, vc (lft e x i - rgt e x j) := by
        simp only [pairs, sum_split e, sum_add_distrib, vc_comm (x (e (.inr _))) (x (e (.inl _)))]
        --> ⊢ ∑ x_1, ∑ i, vc (x (e (Sum.inl x_1)) - x (e (Sum.inl i))) + ∑ x_1, ∑ i, vc (x (e (Sum.inl x_1)) - x (e (Sum.inr i))) + (∑ x_1, ∑ x_2, vc (x (e (Sum.inl x_2)) - x (e (Sum.inr x_1))) + ∑ x_1, ∑ i, vc (x (e (Sum.inr x_1)) - x (e (Sum.inr i)))) = ∑ i, ∑ j, vc ((lft e) x i - (lft e) x j) + ∑ i, ∑ j, vc ((rgt e) x i - (rgt e) x j) + …
        rw [sum_comm (γ := α) (α := β)]; simp [lft, rgt]; /-> ⊢ … + ∑ y, ∑ x_1, vc (x (e (Sum.inl x_1)) - x (e (Sum.inr y))) + (∑ y, ∑ x_1, vc (x (e (Sum.inl x_1)) - x (e (Sum.inr y))) + …) = ∑ x_1, ∑ i, vc (x (e (Sum.inl x_1)) - x (e (Sum.inl i))) + ∑ x_1, ∑ i, vc (x (e (Sum.inr x_1)) - x (e (Sum.inr i))) + 2 * ∑ y, ∑ x_1, vc (x (e (Sum.inl x_1)) - x (e (Sum.inr y))) -/ ring
      simp only [this, X, hE]; /-> ⊢ (pairs vc ((lft e) x) + pairs vc ((rgt e) x) + 2 * ∑ j, ∑ i, vc ((lft e) x i - (rgt e) x j)) * (φ ((lft e) x) * χ ((rgt e) x)) ^ 2 = … + 2 * ((∑ j, ∑ i, vc ((lft e) x i - (rgt e) x j)) * χ ((rgt e) x) ^ 2 * φ ((lft e) x) ^ 2) -/ ring
    have i1 := (ip h.pint k.int).fun_add (ip h.int k.pint)
    --> i1 : Integrable (fun i => pairs vc ((lft e) i) * φ ((lft e) i) ^ 2 * χ ((rgt e) i) ^ 2 + φ ((lft e) i) ^ 2 * (pairs vc ((rgt e) i) * χ ((rgt e) i) ^ 2)) volume
    have i2 : Integrable fun x => X (E x) := ((st.pint.sub i1).div_const 2).congr (ae_of_all _ fun x => by simp only [Pi.sub_apply, eq]; /-> x : ι → Space  ⊢ (pairs vc ((lft e) x) * φ ((lft e) x) ^ 2 * χ ((rgt e) x) ^ 2 + φ ((lft e) x) ^ 2 * (pairs vc ((rgt e) x) * χ ((rgt e) x) ^ 2) + 2 * X (E x) - (pairs vc ((lft e) x) * φ ((lft e) x) ^ 2 * χ ((rgt e) x) ^ 2 + φ ((lft e) x) ^ 2 * (pairs vc ((rgt e) x) * χ ((rgt e) x) ^ 2))) / 2 = X (E x) -/ ring)
    have i3 := (mp.integrable_comp_emb E.measurableEmbedding (g := X)).1 i2
    --> i3 : Integrable X (volume.prod volume)
    simp only [eq]
    --> ⊢ ∫ (x : ι → Space), pairs vc ((lft e) x) * φ ((lft e) x) ^ 2 * χ ((rgt e) x) ^ 2 + φ ((lft e) x) ^ 2 * (pairs vc ((rgt e) x) * χ ((rgt e) x) ^ 2) + 2 * X (E x) = 2 * (w + w' + ⟪ρ, ρ'⟫)
    rw [integral_add i1 (i2.const_mul 2), two h.pint k.pint, h.rep, k.rep, integral_const_mul, mp.integral_comp' X, integral_prod _ i3]
    --> ⊢ 2 * w + 2 * w' + 2 * ∫ (x : α → Space) (y : β → Space), X (x, y) = 2 * (w + w' + ⟪ρ, ρ'⟫)
    have key (x : α → Space) : ∫ y : β → Space, (∑ j, ∑ i, vc (x i - y j)) * χ y ^ 2 = ∑ i, pot vc ρ' (x i) := by
      simp only [pot]
      --> ⊢ ∫ (y : β → Space), (∑ j, ∑ i, vc (x i - y j)) * χ y ^ 2 = ∑ i, ∫ (y : Space), ↑ρ' y * vc (x i - y)
      rw [← integral_finset_sum _ fun i _ => vc_ker.int ρ' _]; simp only [← mul_sum]
      --> ⊢ ∫ (y : β → Space), (∑ j, ∑ i, vc (x i - y j)) * χ y ^ 2 = ∫ (a : Space), ↑ρ' a * ∑ i, vc (x i - a)
      set u := fun y => ∑ i, vc (x i - y)
      have u0 (y) : 0 ≤ u y := sum_nonneg fun _ _ => vc_nonneg _
      have mu : Measurable u := by fun_prop
      have iu : Integrable fun y => ρ' y * u y := by simp only [u, mul_sum]; /-> ⊢ Integrable (fun y => ∑ i, ↑ρ' y * vc (x i - y)) volume -/ exact integrable_finset_sum _ fun i _ => vc_ker.int ρ' _
      have bm (n : ℕ) : BM fun y => min (u y) n := ⟨by fun_prop, n, fun y => by rw [abs_of_nonneg (le_min (u0 y) n.cast_nonneg)]; /-> n : ℕ;  y : Space  ⊢ min (u y) ↑n ≤ ↑n -/ simp⟩
      have lim (y) : Tendsto (fun n : ℕ => min (u y) n) atTop (nhds (u y)) :=
        tendsto_const_nhds.congr' ((tendsto_natCast_atTop_atTop.eventually_ge_atTop (u y)).mono fun n h => (min_eq_left h).symm)
      have l1 := tendsto_integral_of_dominated_convergence _ (fun n => ((bm n).int ρ'.int).1) iu.norm (fun n => ae_of_all _ fun y => by
        --> n : ℕ;  y : Space  ⊢ ‖↑ρ' y * min (u y) ↑n‖ ≤ ‖↑ρ' y * u y‖
        simp only [norm_mul, norm_of_nonneg (u0 y), norm_of_nonneg (le_min (u0 y) n.cast_nonneg)]; gcongr; simp) (ae_of_all _ fun y => (lim y).const_mul _)
      --> l1 : Tendsto (fun n => ∫ (a : Space), ↑ρ' a * min (u a) ↑n ∂volume) atTop (nhds (∫ (a : Space), ↑ρ' a * u a ∂volume))
      simp only [← k.dens _ (bm _)] at l1
      --> l1 : Tendsto (fun n => ∫ (x : β → Space), (∑ i, min (u (x i)) ↑n) * χ x ^ 2) atTop …
      have it (n : ℕ) : Integrable fun y : β → Space => (∑ j, min (u (y j)) n) * χ y ^ 2 := (BM.sum _ fun j => (bm n).comp (measurable_pi_apply j)).int' k.int
      have p0 (n : ℕ) (y : β → Space) : 0 ≤ (∑ j, min (u (y j)) n) * χ y ^ 2 := mul_nonneg (sum_nonneg fun j _ => le_min (u0 _) n.cast_nonneg) (sq_nonneg _)
      have l2 := lintegral_tendsto_of_tendsto_of_monotone (fun n => (it n).aemeasurable.ennreal_ofReal) (ae_of_all _ fun y a b hab => by dsimp only; /-> y : β → Space;  a b : ℕ;  hab : a ≤ b  ⊢ ENNReal.ofReal ((∑ j, min (u (y j)) ↑a) * χ y ^ 2) ≤ ENNReal.ofReal ((∑ j, min (u (y j)) ↑b) * χ y ^ 2) -/ gcongr)
        (ae_of_all _ fun y => ENNReal.tendsto_ofReal ((tendsto_finset_sum univ fun j _ => lim (y j)).mul_const (χ y ^ 2)))
      --> l2 : Tendsto (fun n => ∫⁻ (x : β → Space), ENNReal.ofReal ((∑ j, min (u (x j)) ↑n) * χ x ^ 2)) atTop (nhds (∫⁻ (x : β → Space), ENNReal.ofReal ((∑ c, u (x c)) * χ x ^ 2)))
      simp only [← ofReal_integral_eq_lintegral_ofReal (it _) (ae_of_all _ (p0 _))] at l2
      --> l2 : Tendsto (fun n => ENNReal.ofReal (∫ (x : β → Space), (∑ j, min (u (x j)) ↑n) * χ x ^ 2)) atTop …
      have := k.cont
      --> this : Continuous χ
      rw [integral_eq_lintegral_of_nonneg_ae (f := fun y : β → Space => (∑ j, u (y j)) * χ y ^ 2) (ae_of_all _ fun y => mul_nonneg (sum_nonneg fun j _ => u0 _) (sq_nonneg _))
        (Measurable.aestronglyMeasurable (by fun_prop)), tendsto_nhds_unique l2 (ENNReal.tendsto_ofReal l1),
        ENNReal.toReal_ofReal (ge_of_tendsto' l1 fun n => integral_nonneg (p0 n))]
    simp only [X, integral_mul_const, key]
    --> ⊢ 2 * w + 2 * w' + 2 * ∫ (x : α → Space), (∑ i, pot vc ρ' (x i)) * φ x ^ 2 = 2 * (w + w' + ⟪ρ, ρ'⟫)
    rw [h.dens _ (vc_ker.bm ρ'), inner_eq, DK]; /-> ⊢ 2 * w + 2 * w' + 2 * ∫ (y : Space), ↑ρ y * pot vc ρ' y = 2 * (w + w' + ∫ (x : Space), ↑ρ x * pot vc ρ' x) -/ ring
  --> u : Space → ℝ;  hu : BM u
  --> ⊢ ∫ (x : ι → Space), (∑ i, u (x i)) * (φ ((lft e) x) * χ ((rgt e) x)) ^ 2 = ∫ (y : Space), ↑(ρ + ρ') y * u y
  · simp only [Ch.add_apply, add_mul]
    --> ⊢ … = ∫ (y : Space), ↑ρ y * u y + ↑ρ' y * u y
    rw [integral_add (hu.int ρ.int) (hu.int ρ'.int), ← h.dens u hu, ← k.dens u hu,
      ← two ((BM.sum _ fun j => hu.comp (measurable_pi_apply j)).int' h.int) ((BM.sum _ fun j => hu.comp (measurable_pi_apply j)).int' k.int)]
    --> ⊢ … = ∫ (x : ι → Space), (∑ i, u ((lft e) x i)) * φ ((lft e) x) ^ 2 * χ ((rgt e) x) ^ 2 + φ ((lft e) x) ^ 2 * ((∑ i, u ((rgt e) x i)) * χ ((rgt e) x) ^ 2)
    congr! 2 with x
    --> x : ι → Space
    --> ⊢ (∑ i, u (x i)) * (φ ((lft e) x) * χ ((rgt e) x)) ^ 2 = (∑ i, u ((lft e) x i)) * φ ((lft e) x) ^ 2 * χ ((rgt e) x) ^ 2 + φ ((lft e) x) ^ 2 * ((∑ i, u ((rgt e) x i)) * χ ((rgt e) x) ^ 2)
    rw [sum_split e]; simp only [lft, rgt, ContinuousLinearMap.pi_apply, ContinuousLinearMap.proj_apply]; ring
end

def sg (σ : Equiv.Perm ι) : ℝ := (Equiv.Perm.sign σ : ℤ)
lemma sg_mul (σ τ : Equiv.Perm ι) : sg (σ * τ) = sg σ * sg τ := by simp [sg]
lemma sg_sq (σ : Equiv.Perm ι) : sg σ ^ 2 = 1 := by rcases Int.units_eq_one_or (Equiv.Perm.sign σ) with h | h <;> simp [sg, h]
def Anti (ψ : (ι → Space) → ℝ) : Prop := ∀ (σ : Equiv.Perm ι) x, ψ (x ∘ σ) = sg σ * ψ x
def prm (σ : Equiv.Perm ι) : (ι → Space) →L[ℝ] ι → Space := .pi fun i => .proj (σ i)
lemma integral_perm {E : Type*} [NormedAddCommGroup E] [NormedSpace ℝ E] (σ : Equiv.Perm ι) (F : (ι → Space) → E) : ∫ x, F (x ∘ σ) = ∫ x, F x :=
  (volume_measurePreserving_piCongrLeft (fun _ => Space) σ).symm.integral_comp' F

lemma WF.perm (h : WF ψ t w ρ) (σ : Equiv.Perm ι) : WF (fun x => sg σ * ψ (x ∘ σ)) t w ρ := by
  obtain ⟨-, R, -, r⟩ := h.dom
  --> R : ℝ;  r : ∀ (x : ι → Space), ψ x ≠ 0 → ∀ (i : ι), ‖x i‖ ≤ R
  refine ⟨⟨contDiff_const.mul (h.smooth.comp (prm σ).contDiff), cpt_of_bound (R := R) fun x hx i => by
    --> x : ι → Space;  hx : sg σ * ψ (x ∘ ⇑σ) ≠ 0;  i : ι  ⊢ ‖x i‖ ≤ R
    simpa using r _ (right_ne_zero_of_mul hx) (σ.symm i), ?_⟩, ?_, ?_, fun u hu => ?_⟩
  --> ⊢ ∫ (x : ι → Space), (sg σ * ψ (x ∘ ⇑σ)) ^ 2 = 1
  · simp only [mul_pow, sg_sq, one_mul]; /-> ⊢ ∫ (x : ι → Space), ψ (x ∘ ⇑σ) ^ 2 = 1 -/ rw [integral_perm σ (ψ · ^ 2), h.one]
  --> ⊢ ∫ (x : ι → Space), grad2 (fun x => sg σ * ψ (x ∘ ⇑σ)) x = 2 * t
  · rw [← h.kin, ← integral_perm σ (grad2 ψ)]; congr! 2 with x
    --> x : ι → Space  ⊢ grad2 (fun x => sg σ * ψ (x ∘ ⇑σ)) x = grad2 ψ (x ∘ ⇑σ)
    rw [grad2, ← σ.sum_comp univ _ (by simp), grad2]
    --> ⊢ ∑ x_1, ∑ k, (fderiv ℝ (fun x => sg σ * ψ (x ∘ ⇑σ)) x) (dir (σ x_1) k) ^ 2 = ∑ i, ∑ k, (fderiv ℝ ψ (x ∘ ⇑σ)) (dir i k) ^ 2
    refine sum_congr rfl fun i _ => sum_congr rfl fun k _ => ?_
    --> i : ι;  x✝¹ : i ∈ univ;  k : Fin 3;  x✝ : k ∈ univ
    --> ⊢ (fderiv ℝ (fun x => sg σ * ψ (x ∘ ⇑σ)) x) (dir (σ i) k) ^ 2 = (fderiv ℝ ψ (x ∘ ⇑σ)) (dir i k) ^ 2
    erw [(((h.diff _).hasFDerivAt.comp x (prm σ).hasFDerivAt).const_mul (sg σ)).fderiv]
    --> ⊢ (sg σ • fderiv ℝ ψ ((prm σ) x) ∘SL prm σ) (dir (σ i) k) ^ 2 = (fderiv ℝ ψ (x ∘ ⇑σ)) (dir i k) ^ 2
    have : prm σ (dir (σ i) k) = dir i k := by ext1; /-> ⊢ (prm σ) (dir (σ i) k) x✝ = dir i k x✝ -/ simp [prm, dir, Pi.single_apply]
    simp [this, mul_pow, sg_sq]; /-> ⊢ (fderiv ℝ ψ ((prm σ) x)) (dir i k) ^ 2 = (fderiv ℝ ψ (x ∘ ⇑σ)) (dir i k) ^ 2 -/ rfl
  --> ⊢ ∫ (x : ι → Space), pairs vc x * (sg σ * ψ (x ∘ ⇑σ)) ^ 2 = 2 * w
  · rw [← h.rep, ← integral_perm σ fun x => pairs vc x * ψ x ^ 2]
    --> ⊢ … = ∫ (x : ι → Space), pairs vc (x ∘ ⇑σ) * ψ (x ∘ ⇑σ) ^ 2
    simp only [mul_pow, sg_sq, one_mul, pairs, Function.comp_apply]; congr! 3 with x
    --> x : ι → Space  ⊢ ∑ i, ∑ j, vc (x i - x j) = ∑ x_1, ∑ x_2, vc (x (σ x_1) - x (σ x_2))
    rw [← Equiv.sum_comp σ]; /-> ⊢ ∑ i, ∑ j, vc (x (σ i) - x j) = ∑ x_1, ∑ x_2, vc (x (σ x_1) - x (σ x_2)) -/ exact sum_congr rfl fun i _ => (Equiv.sum_comp σ _).symm
  --> u : Space → ℝ;  hu : BM u
  --> ⊢ ∫ (x : ι → Space), (∑ i, u (x i)) * (sg σ * ψ (x ∘ ⇑σ)) ^ 2 = ∫ (y : Space), ↑ρ y * u y
  · rw [← h.dens u hu, ← integral_perm σ fun x => (∑ i, u (x i)) * ψ x ^ 2]
    --> ⊢ … = ∫ (x : ι → Space), (∑ i, u ((x ∘ ⇑σ) i)) * ψ (x ∘ ⇑σ) ^ 2
    simp only [mul_pow, sg_sq, one_mul, Function.comp_apply]; congr! 3 with x
    --> x : ι → Space  ⊢ ∑ i, u (x i) = ∑ x_1, u (x (σ x_1))
    exact (Equiv.sum_comp σ _).symm

lemma sq_sum_disj {κ : Type*} (S : Finset κ) (f : κ → ℝ) (h : ∀ a ∈ S, ∀ b ∈ S, b ≠ a → f a * f b = 0) :
    (∑ a ∈ S, f a) ^ 2 = ∑ a ∈ S, f a ^ 2 := by
  simp only [sq, sum_mul_sum]; /-> ⊢ ∑ i ∈ S, ∑ j ∈ S, f i * f j = ∑ x ∈ S, f x * f x -/ exact sum_congr rfl fun a ha => sum_eq_single_of_mem a ha (h a ha)

lemma WF.sum {S : Finset ((ι → Space) → ℝ)} (ne : S.Nonempty) (h : ∀ f ∈ S, WF f t w ρ)
    (d : ∀ f ∈ S, ∀ g ∈ S, g ≠ f → ∀ x, f x * g x = 0) : WF (fun x => (√S.card)⁻¹ * ∑ f ∈ S, f x) t w ρ := by
  have c0 : (S.card : ℝ) ≠ 0 := by simpa using ne.ne_empty
  have avg (F : ((ι → Space) → ℝ) → (ι → Space) → ℝ) (c) (i : ∀ f ∈ S, Integrable (F f)) (e : ∀ f ∈ S, ∫ x, F f x = c) :
      ∫ x, (S.card : ℝ)⁻¹ * ∑ f ∈ S, F f x = c := by
    rw [integral_const_mul, integral_finset_sum _ i, sum_congr rfl e, sum_const, nsmul_eq_mul, inv_mul_cancel_left₀ c0]
  have s2 (x) : ((√S.card)⁻¹ * ∑ f ∈ S, f x) ^ 2 = (S.card : ℝ)⁻¹ * ∑ f ∈ S, f x ^ 2 := by
    rw [mul_pow, sq_sum_disj _ _ fun f a g b n => d f a g b n x]; /-> ⊢ (√↑(#S))⁻¹ ^ 2 * ∑ a ∈ S, a x ^ 2 = (↑(#S))⁻¹ * ∑ f ∈ S, f x ^ 2 -/ simp
  refine ⟨⟨contDiff_const.mul (ContDiff.sum fun f a => (h f a).smooth), HasCompactSupport.mul_left ?_, ?_⟩, ?_, ?_, fun u hu => ?_⟩
  --> ⊢ HasCompactSupport fun x => ∑ f ∈ S, f x
  · refine .of_support_subset_isCompact (S.isCompact_biUnion fun f a => (h f a).cpt) fun x hx => ?_
    --> x : ι → Space;  hx : x ∈ Function.support fun x => ∑ f ∈ S, f x  ⊢ x ∈ ⋃ i ∈ S, tsupport i
    obtain ⟨f, a, b⟩ := exists_ne_zero_of_sum_ne_zero hx
    --> f : (ι → Space) → ℝ;  a : f ∈ S;  b : f x ≠ 0
    exact Set.mem_biUnion a (subset_tsupport _ b)
  --> ⊢ ∫ (x : ι → Space), ((√↑(#S))⁻¹ * ∑ f ∈ S, f x) ^ 2 = 1
  · simp only [s2]; /-> ⊢ ∫ (x : ι → Space), (↑(#S))⁻¹ * ∑ f ∈ S, f x ^ 2 = 1 -/ exact avg _ _ (fun f a => (h f a).int) fun f a => (h f a).one
  --> ⊢ ∫ (x : ι → Space), grad2 (fun x => (√↑(#S))⁻¹ * ∑ f ∈ S, f x) x = 2 * t
  · rw [← avg _ _ (fun f a => (h f a).gint) fun f a => (h f a).kin]; congr! 2 with x
    --> x : ι → Space  ⊢ grad2 (fun x => (√↑(#S))⁻¹ * ∑ f ∈ S, f x) x = (↑(#S))⁻¹ * ∑ f ∈ S, grad2 f x
    simp only [grad2, sum_comm (s := S), mul_sum univ]
    --> ⊢ ∑ i, ∑ k, (fderiv ℝ … x) (dir i k) ^ 2 = ∑ x_1, ∑ i, (↑(#S))⁻¹ * ∑ x_2 ∈ S, (fderiv ℝ x_2 x) (dir x_1 i) ^ 2
    refine sum_congr rfl fun i _ => sum_congr rfl fun k _ => ?_
    --> i : ι;  x✝¹ : i ∈ univ;  k : Fin 3;  x✝ : k ∈ univ
    --> ⊢ … = (↑(#S))⁻¹ * ∑ x_1 ∈ S, (fderiv ℝ x_1 x) (dir i k) ^ 2
    rw [((HasFDerivAt.fun_sum (u := S) fun f a => ((h f a).diff x).hasFDerivAt).const_mul _).fderiv]
    --> ⊢ ((√↑(#S))⁻¹ • ∑ i ∈ S, fderiv ℝ i x) (dir i k) ^ 2 = (↑(#S))⁻¹ * ∑ x_1 ∈ S, (fderiv ℝ x_1 x) (dir i k) ^ 2
    simp only [ContinuousLinearMap.smul_apply, ContinuousLinearMap.sum_apply, smul_eq_mul]
    --> ⊢ ((√↑(#S))⁻¹ * ∑ i_1 ∈ S, (fderiv ℝ i_1 x) (dir i k)) ^ 2 = …
    rw [mul_pow, sq_sum_disj]; /-> ⊢ (√↑(#S))⁻¹ ^ 2 * ∑ a ∈ S, (fderiv ℝ a x) (dir i k) ^ 2 = (↑(#S))⁻¹ * ∑ x_1 ∈ S, (fderiv ℝ x_1 x) (dir i k) ^ 2 -/ simp
    --> ⊢ ∀ a ∈ S, ∀ b ∈ S, b ≠ a → (fderiv ℝ a x) (dir i k) * (fderiv ℝ b x) (dir i k) = 0
    intro f a g b n
    --> f : (ι → Space) → ℝ;  a : f ∈ S;  g : (ι → Space) → ℝ;  b : g ∈ S;  n : g ≠ f
    --> ⊢ (fderiv ℝ f x) (dir i k) * (fderiv ℝ g x) (dir i k) = 0
    by_cases hx : x ∈ tsupport f
    --> hx : x ∈ tsupport f
    · refine mul_eq_zero_of_right _ (closure_minimal (t := {x | fderiv ℝ g x (dir i k) = 0}) (fun y hy => ?_) (isClosed_eq ((h g b).dcont _) continuous_const) hx)
      --> y : ι → Space;  hy : y ∈ Function.support f  ⊢ y ∈ {x | (fderiv ℝ g x) (dir i k) = 0}
      have : g =ᶠ[nhds y] fun _ => 0 := ((h f a).cont.continuousAt.eventually_ne hy).mono fun z hz => (mul_eq_zero.1 (d f a g b n z)).resolve_left hz
      --> this : g =ᶠ[nhds y] fun x => 0
      simp [this.fderiv_eq]
    --> hx : x ∉ tsupport f
    · simp [fderiv_of_notMem_tsupport ℝ hx]
  --> ⊢ ∫ (x : ι → Space), pairs vc x * ((√↑(#S))⁻¹ * ∑ f ∈ S, f x) ^ 2 = 2 * w
  · simp only [s2, mul_left_comm _ (_⁻¹), mul_sum S _ (pairs _ _)]; /-> ⊢ ∫ (x : ι → Space), (↑(#S))⁻¹ * ∑ i ∈ S, pairs vc x * i x ^ 2 = 2 * w -/ exact avg _ _ (fun f a => (h f a).pint) fun f a => (h f a).rep
  --> u : Space → ℝ;  hu : BM u
  --> ⊢ ∫ (x : ι → Space), (∑ i, u (x i)) * ((√↑(#S))⁻¹ * ∑ f ∈ S, f x) ^ 2 = ∫ (y : Space), ↑ρ y * u y
  · simp only [s2, mul_left_comm _ (_⁻¹), mul_sum S _ (∑ i, _)]
    --> ⊢ ∫ (x : ι → Space), (↑(#S))⁻¹ * ∑ i ∈ S, (∑ i, u (x i)) * i x ^ 2 = ∫ (y : Space), ↑ρ y * u y
    exact avg _ _ (fun f a => (BM.sum _ fun j => hu.comp (measurable_pi_apply j)).int' (h f a).int) fun f a => (h f a).dens u hu

lemma WF.antisym (h : WF ψ t w ρ) {A : Set Space} (s : ∀ x, ψ x ≠ 0 → ∀ i, x i ∈ A)
    (d : ∀ σ : Equiv.Perm ι, (∃ x, ψ (x ∘ σ) ≠ 0 ∧ ψ x ≠ 0) → ∀ x, ψ (x ∘ σ) = sg σ * ψ x) :
    ∃ φ : (ι → Space) → ℝ, WF φ t w ρ ∧ Anti φ ∧ ∀ x, φ x ≠ 0 → ∀ i, x i ∈ A := by
  classical
  set act := fun (σ : Equiv.Perm ι) (f : (ι → Space) → ℝ) (x : ι → Space) => sg σ * f (x ∘ σ)
  have am (σ τ f) : act σ (act τ f) = act (σ * τ) f := by ext; simp only [act, sg_mul, mul_assoc]; /-> x✝ : ι → Space  ⊢ sg σ * (sg τ * f ((x✝ ∘ ⇑σ) ∘ ⇑τ)) = sg σ * (sg τ * f (x✝ ∘ ⇑(σ * τ))) -/ rfl
  have a1 (f) : act 1 f = f := by simp [act, sg]
  set S := univ.image (act · ψ)
  have mem (σ) : ∀ f ∈ S, act σ f ∈ S := by simp [S, am]
  refine ⟨_, WF.sum (S := S) (by simp [S]) (by simpa [S] using h.perm) ?_, fun σ x => ?_, fun x hx i => ?_⟩
  --> ⊢ ∀ f ∈ S, ∀ g ∈ S, g ≠ f → ∀ (x : ι → Space), f x * g x = 0
  · simp only [S, forall_mem_image]
    --> ⊢ ∀ ⦃x : Equiv.Perm ι⦄, x ∈ univ → ∀ ⦃x_1 : Equiv.Perm ι⦄, x_1 ∈ univ → act x_1 ψ ≠ act x ψ → ∀ (x_2 : ι → Space), act x ψ x_2 * act x_1 ψ x_2 = 0
    intro σ _ τ _ n x
    --> σ : Equiv.Perm ι;  a✝¹ : σ ∈ univ;  τ : Equiv.Perm ι;  a✝ : τ ∈ univ;  n : act τ ψ ≠ act σ ψ
    --> x : ι → Space  ⊢ act σ ψ x * act τ ψ x = 0
    contrapose! n
    --> n : act σ ψ x * act τ ψ x ≠ 0  ⊢ act τ ψ = act σ ψ
    obtain ⟨τ, rfl⟩ := mul_left_surjective σ τ
    --> a✝ : (fun x => σ * x) τ ∈ univ;  n : act σ ψ x * act ((fun x => σ * x) τ) ψ x ≠ 0
    --> ⊢ act ((fun x => σ * x) τ) ψ = act σ ψ
    have := d τ ⟨x ∘ σ, right_ne_zero_of_mul (right_ne_zero_of_mul n), right_ne_zero_of_mul (left_ne_zero_of_mul n)⟩
    --> this : ∀ (x : ι → Space), ψ (x ∘ ⇑τ) = sg τ * ψ x
    rw [← am]; congr 1; ext y; /-> y : ι → Space  ⊢ act τ ψ y = ψ y -/ simp only [act, this, ← mul_assoc, ← sq, sg_sq, one_mul]
  --> σ : Equiv.Perm ι;  x : ι → Space
  --> ⊢ (fun x => (√↑(#S))⁻¹ * ∑ f ∈ S, f x) (x ∘ ⇑σ) = sg σ * (fun x => (√↑(#S))⁻¹ * ∑ f ∈ S, f x) x
  · have : ∑ f ∈ S, act σ f x = ∑ f ∈ S, f x := sum_nbij' (act σ) (act σ⁻¹) (mem _) (mem _) (by simp [am, a1]) (by simp [am, a1]) (by simp)
    simp only [← this, act, ← mul_sum]
    --> ⊢ (√↑(#S))⁻¹ * ∑ f ∈ S, f (x ∘ ⇑σ) = sg σ * ((√↑(#S))⁻¹ * (sg σ * ∑ f ∈ S, f (x ∘ ⇑σ)))
    linear_combination -(√S.card)⁻¹ * (∑ f ∈ S, f (x ∘ σ)) * sg_sq σ
  --> x : ι → Space;  hx : (√↑(#S))⁻¹ * ∑ f ∈ S, f x ≠ 0;  i : ι
  · obtain ⟨f, a, b⟩ := exists_ne_zero_of_sum_ne_zero (right_ne_zero_of_mul hx)
    --> f : (ι → Space) → ℝ;  a : f ∈ S;  b : f x ≠ 0
    obtain ⟨σ, -, rfl⟩ := mem_image.1 a
    --> σ : Equiv.Perm ι;  a : act σ ψ ∈ S;  b : act σ ψ x ≠ 0
    simpa using s _ (right_ne_zero_of_mul b) (σ.symm i)

end Gas
end

/-! Mixed states of one spin, described by their mean density and indirect energy. -/
noncomputable section
namespace Gas
open MeasureTheory Real Filter Finset
open scoped RealInnerProductSpace

/-- `N` electrons of one spin in `A`, with density `ρ` and indirect energy at most `e`.  The kinetic energy has weight `c`. -/
def Pure (c : ℝ) (N : ℕ) (A : Set Space) (e : ℝ) (ρ : Ch) : Prop :=
  ∃ (ψ : (Fin N → Space) → ℝ) (t w : ℝ), WF ψ t w ρ ∧ Anti ψ ∧ (∀ x, ψ x ≠ 0 → ∀ i, x i ∈ A) ∧ c * t + w - ‖ρ‖ ^ 2 / 2 ≤ e

structure Mix (c : ℝ) (N : ℕ) (A : Set Space) (e : ℝ) (ρ : Ch) : Prop where
  mass : mass ρ = N
  supp : ∀ x, ρ x ≠ 0 → x ∈ A
  ex : ∀ f : Ch, ∃ e' ρ', Pure c N A e' ρ' ∧ e' + ‖ρ' - f‖ ^ 2 / 2 ≤ e + ‖ρ - f‖ ^ 2 / 2

variable {c e e' : ℝ} {N M : ℕ} {A B : Set Space} {ρ ρ' : Ch}

lemma Pure.add (h : Pure c N A e ρ) (k : Pure c M B e' ρ') (d : Disjoint A B) : Pure c (N + M) (A ∪ B) (e + e') (ρ + ρ') := by
  obtain ⟨φ, t, w, h, ha, hs, he⟩ := h; obtain ⟨χ, t', w', k, ka, ks, ke⟩ := k
  --> φ : (Fin N → Space) → ℝ;  t w : ℝ;  h : WF φ t w ρ;  ha : Anti φ
  --> hs : ∀ (x : Fin N → Space), φ x ≠ 0 → ∀ (i : Fin N), x i ∈ A;  he : c * t + w - ‖ρ‖ ^ 2 / 2 ≤ e
  --> χ : (Fin M → Space) → ℝ;  t' w' : ℝ;  k : WF χ t' w' ρ';  ka : Anti χ
  --> ks : ∀ (x : Fin M → Space), χ x ≠ 0 → ∀ (i : Fin M), x i ∈ B;  ke : c * t' + w' - ‖ρ'‖ ^ 2 / 2 ≤ e'
  obtain ⟨E⟩ : Nonempty (Fin N ⊕ Fin M ≃ Fin (N + M)) := ⟨finSumFinEquiv⟩
  obtain ⟨ψ, a, b, s⟩ := (h.mul E k).antisym (A := A ∪ B) (fun x hx i => by
    --> x : Fin (N + M) → Space;  hx : φ ((lft E) x) * χ ((rgt E) x) ≠ 0;  i : Fin (N + M)  ⊢ x i ∈ A ∪ B
    obtain ⟨i | i, rfl⟩ := E.surjective i
    --> i : Fin N  ⊢ x (E (Sum.inl i)) ∈ A ∪ B
    exacts [.inl (hs _ (left_ne_zero_of_mul hx) i), .inr (ks _ (right_ne_zero_of_mul hx) i)]) (by
    --> ⊢ ∀ (σ : Equiv.Perm (Fin (N + M))), (∃ x, φ ((lft E) (x ∘ ⇑σ)) * χ ((rgt E) (x ∘ ⇑σ)) ≠ 0 ∧ φ ((lft E) x) * χ ((rgt E) x) ≠ 0) → ∀ (x : Fin (N + M) → Space), φ ((lft E) (x ∘ ⇑σ)) * χ ((rgt E) (x ∘ ⇑σ)) = sg σ * (φ ((lft E) x) * χ ((rgt E) x))
    rintro σ ⟨y, y1, y2⟩ x
    --> σ : Equiv.Perm (Fin (N + M));  y : Fin (N + M) → Space
    --> y1 : φ ((lft E) (y ∘ ⇑σ)) * χ ((rgt E) (y ∘ ⇑σ)) ≠ 0;  y2 : φ ((lft E) y) * χ ((rgt E) y) ≠ 0
    --> x : Fin (N + M) → Space
    obtain ⟨σ, rfl⟩ := E.permCongr.surjective σ
    --> σ : Equiv.Perm (Fin N ⊕ Fin M)
    --> y1 : φ ((lft E) (y ∘ ⇑(E.permCongr σ))) * χ ((rgt E) (y ∘ ⇑(E.permCongr σ))) ≠ 0
    --> ⊢ φ ((lft E) (x ∘ ⇑(E.permCongr σ))) * χ ((rgt E) (x ∘ ⇑(E.permCongr σ))) = sg (E.permCongr σ) * (φ ((lft E) x) * χ ((rgt E) x))
    obtain ⟨⟨a, b⟩, rfl⟩ := Equiv.Perm.mem_sumCongrHom_range_of_perm_mapsTo_inl (σ := σ) (by
      --> ⊢ Set.MapsTo (⇑σ) (Set.range Sum.inl) (Set.range Sum.inl)
      rintro _ ⟨i, rfl⟩
      --> i : Fin N  ⊢ σ (Sum.inl i) ∈ Set.range Sum.inl
      rcases hj : σ (.inl i) with j | j
      --> j : Fin N;  hj : σ (Sum.inl i) = Sum.inl j  ⊢ Sum.inl j ∈ Set.range Sum.inl
      · simp
      --> j : Fin M;  hj : σ (Sum.inl i) = Sum.inr j  ⊢ Sum.inr j ∈ Set.range Sum.inl
      exact (d.notMem_of_mem_right (ks _ (right_ne_zero_of_mul y2) j) (by simpa [lft, rgt, hj] using hs _ (left_ne_zero_of_mul y1) i)).elim)
    --> a : Equiv.Perm (Fin N);  b : Equiv.Perm (Fin M)
    --> y1 : φ ((lft E) (y ∘ ⇑(E.permCongr ((Equiv.Perm.sumCongrHom (Fin N) (Fin M)) (a, b))))) * χ ((rgt E) (y ∘ ⇑(E.permCongr ((Equiv.Perm.sumCongrHom (Fin N) (Fin M)) (a, b))))) ≠ 0
    --> ⊢ φ ((lft E) (x ∘ ⇑(E.permCongr ((Equiv.Perm.sumCongrHom (Fin N) (Fin M)) (a, b))))) * χ ((rgt E) (x ∘ ⇑(E.permCongr ((Equiv.Perm.sumCongrHom (Fin N) (Fin M)) (a, b))))) = sg (E.permCongr ((Equiv.Perm.sumCongrHom (Fin N) (Fin M)) (a, b))) * (φ ((lft E) x) * χ ((rgt E) x))
    have e1 : lft E (x ∘ E.permCongr (Equiv.Perm.sumCongrHom _ _ (a, b))) = lft E x ∘ a := by ext1; /-> x✝ : Fin N  ⊢ (lft E) (x ∘ ⇑(E.permCongr ((Equiv.Perm.sumCongrHom (Fin N) (Fin M)) (a, b)))) x✝ = ((lft E) x ∘ ⇑a) x✝ -/ simp [lft]
    --> e1 : (lft E) (x ∘ ⇑(E.permCongr ((Equiv.Perm.sumCongrHom (Fin N) (Fin M)) (a, b)))) = (lft E) x ∘ ⇑a
    have e2 : rgt E (x ∘ E.permCongr (Equiv.Perm.sumCongrHom _ _ (a, b))) = rgt E x ∘ b := by ext1; /-> x✝ : Fin M  ⊢ (rgt E) (x ∘ ⇑(E.permCongr ((Equiv.Perm.sumCongrHom (Fin N) (Fin M)) (a, b)))) x✝ = ((rgt E) x ∘ ⇑b) x✝ -/ simp [rgt]
    --> e2 : (rgt E) (x ∘ ⇑(E.permCongr ((Equiv.Perm.sumCongrHom (Fin N) (Fin M)) (a, b)))) = (rgt E) x ∘ ⇑b
    rw [e1, e2, ha, ka]; simp [sg]; /-> ⊢ ↑↑(Equiv.Perm.sign a) * φ ((lft E) x) * (↑↑(Equiv.Perm.sign b) * χ ((rgt E) x)) = ↑↑(Equiv.Perm.sign a) * ↑↑(Equiv.Perm.sign b) * (φ ((lft E) x) * χ ((rgt E) x)) -/ ring)
  --> ψ : (Fin (N + M) → Space) → ℝ;  a : WF ψ (t + t') (w + w' + ⟪ρ, ρ'⟫) (ρ + ρ');  b : Anti ψ
  --> s : ∀ (x : Fin (N + M) → Space), ψ x ≠ 0 → ∀ (i : Fin (N + M)), x i ∈ A ∪ B
  exact ⟨ψ, _, _, a, b, s, by rw [norm_add_sq_real]; /-> ⊢ c * (t + t') + (w + w' + ⟪ρ, ρ'⟫) - (‖ρ‖ ^ 2 + 2 * ⟪ρ, ρ'⟫ + ‖ρ'‖ ^ 2) / 2 ≤ e + e' -/ linarith⟩

lemma Mix.mono (h : Mix c N A e ρ) (n : N = M) (s : A ⊆ B) (l : e ≤ e') (r : ρ = ρ') : Mix c M B e' ρ' := by
  subst n r
  --> ⊢ Mix c N B e' ρ
  refine ⟨h.mass, fun x hx => s (h.supp x hx), fun f => ?_⟩
  --> f : Ch  ⊢ ∃ e'_1 ρ', Pure c N B e'_1 ρ' ∧ e'_1 + ‖ρ' - f‖ ^ 2 / 2 ≤ e' + ‖ρ - f‖ ^ 2 / 2
  obtain ⟨a, b, ⟨ψ, t, w, h1, h2, h3, h4⟩, h5⟩ := h.ex f
  --> a : ℝ;  b : Ch;  h5 : a + ‖b - f‖ ^ 2 / 2 ≤ e + ‖ρ - f‖ ^ 2 / 2;  ψ : (Fin N → Space) → ℝ;  t w : ℝ
  --> h1 : WF ψ t w b;  h2 : Anti ψ;  h3 : ∀ (x : Fin N → Space), ψ x ≠ 0 → ∀ (i : Fin N), x i ∈ A
  --> h4 : c * t + w - ‖b‖ ^ 2 / 2 ≤ a
  exact ⟨a, b, ⟨ψ, t, w, h1, h2, fun x hx i => s (h3 x hx i), h4⟩, by linarith⟩

lemma Mix.add (h : Mix c N A e ρ) (k : Mix c M B e' ρ') (d : Disjoint A B) : Mix c (N + M) (A ∪ B) (e + e') (ρ + ρ') := by
  refine ⟨by simp [h.mass, k.mass], fun x hx => ?_, fun f => ?_⟩
  --> x : Space;  hx : ↑(ρ + ρ') x ≠ 0  ⊢ x ∈ A ∪ B
  · by_cases z : ρ x = 0
    --> z : ↑ρ x = 0
    exacts [.inr (k.supp x (by simpa [z] using hx)), .inl (h.supp x z)]
  --> f : Ch
  --> ⊢ ∃ e'_1 ρ'_1, Pure c (N + M) (A ∪ B) e'_1 ρ'_1 ∧ e'_1 + ‖ρ'_1 - f‖ ^ 2 / 2 ≤ e + e' + ‖ρ + ρ' - f‖ ^ 2 / 2
  obtain ⟨a, b, p, l⟩ := h.ex (f - ρ')
  --> a : ℝ;  b : Ch;  p : Pure c N A a b;  l : a + ‖b - (f - ρ')‖ ^ 2 / 2 ≤ e + ‖ρ - (f - ρ')‖ ^ 2 / 2
  obtain ⟨a', b', p', l'⟩ := k.ex (f - b)
  --> a' : ℝ;  b' : Ch;  p' : Pure c M B a' b'
  --> l' : a' + ‖b' - (f - b)‖ ^ 2 / 2 ≤ e' + ‖ρ' - (f - b)‖ ^ 2 / 2
  refine ⟨_, _, p.add p' d, ?_⟩
  --> ⊢ a + a' + ‖b + b' - f‖ ^ 2 / 2 ≤ e + e' + ‖ρ + ρ' - f‖ ^ 2 / 2
  simp only [sub_sub_eq_add_sub, add_comm _ b] at l l'; /-> l : a + ‖b + ρ' - f‖ ^ 2 / 2 ≤ e + ‖ρ + ρ' - f‖ ^ 2 / 2;  l' : a' + ‖b + b' - f‖ ^ 2 / 2 ≤ e' + ‖b + ρ' - f‖ ^ 2 / 2 -/ linarith

lemma St.mix {ψ : (Fin N → Space) → ℝ} (h : St ψ) (a : Anti ψ) (s : ∀ x, ψ x ≠ 0 → ∀ i, x i ∈ A) :
    ∃ t w ρ, WF ψ t w ρ ∧ (∀ y, 0 ≤ ρ y) ∧ ∀ c, Mix c N A (c * t + w - ‖ρ‖ ^ 2 / 2) ρ := by
  obtain ⟨t, w, ρ, k, p, q⟩ := h.wf s
  --> t w : ℝ;  ρ : Ch;  k : WF ψ t w ρ;  p : ∀ (y : Space), 0 ≤ ↑ρ y;  q : ∀ (y : Space), ↑ρ y ≠ 0 → y ∈ A
  exact ⟨t, w, ρ, k, p, fun c => ⟨by simpa using k.mass, q, fun f => ⟨_, _, ⟨ψ, t, w, k, a, s, le_rfl⟩, le_rfl⟩⟩⟩

lemma Mix.zero : Mix c 0 A 0 0 := by
  refine ⟨by simp, by simp, fun f => ⟨0, 0, ⟨fun _ => 1, 0, 0, ⟨⟨contDiff_const, cpt_of_bound (R := 0) (by simp), ?_⟩, by simp [grad2], by simp [pairs], by simp⟩,
    fun σ x => by simp [Subsingleton.elim σ 1, sg], by simp, by simp⟩, le_rfl⟩⟩
  --> f : Ch  ⊢ ∫ (x : Fin 0 → Space), 1 ^ 2 = 1
  simp [Measure.real, volume_pi]

lemma Mix.sum {κ : Type*} (S : Finset κ) {N : κ → ℕ} {A : κ → Set Space} {e : κ → ℝ} {ρ : κ → Ch}
    (h : ∀ i, Mix c (N i) (A i) (e i) (ρ i)) (d : ∀ i j x, x ∈ A i → x ∈ A j → i = j) :
    Mix c (∑ i ∈ S, N i) {x | ∃ i ∈ S, x ∈ A i} (∑ i ∈ S, e i) (∑ i ∈ S, ρ i) := by
  classical
  induction S using Finset.induction_on with
  --> ⊢ Mix c (∑ i ∈ ∅, N i) {x | ∃ i ∈ ∅, x ∈ A i} (∑ i ∈ ∅, e i) (∑ i ∈ ∅, ρ i)
  | empty => exact Mix.zero
  | insert a s ha ih =>
    --> a : κ;  s : Finset κ;  ha : a ∉ s
    --> ih : Mix c (∑ i ∈ s, N i) {x | ∃ i ∈ s, x ∈ A i} (∑ i ∈ s, e i) (∑ i ∈ s, ρ i)
    --> ⊢ Mix c (∑ i ∈ insert a s, N i) {x | ∃ i ∈ insert a s, x ∈ A i} (∑ i ∈ insert a s, e i) (∑ i ∈ insert a s, ρ i)
    simp only [sum_insert ha]
    --> ⊢ Mix c (N a + ∑ i ∈ s, N i) {x | ∃ i ∈ insert a s, x ∈ A i} (e a + ∑ i ∈ s, e i) (ρ a + ∑ i ∈ s, ρ i)
    refine ((h a).add ih (Set.disjoint_left.2 ?_)).mono rfl (by intro x; simp) le_rfl rfl
    --> ⊢ ∀ ⦃a_1 : Space⦄, a_1 ∈ A a → a_1 ∉ {x | ∃ i ∈ s, x ∈ A i}
    rintro x hx ⟨i, hi, k⟩; /-> x : Space;  hx : x ∈ A a;  i : κ;  hi : i ∈ s;  k : x ∈ A i  ⊢ False -/ exact ha (d _ _ _ k hx ▸ hi)

lemma Pure.aff (h : Pure c N A e ρ) (a : Space) {s : ℝ} (hs : s ≠ 0) (sub : ∀ x, s⁻¹ • (x - a) ∈ A → x ∈ B) :
    Pure (c * |s|) N B (e / |s|) (aff a s ρ) := by
  obtain ⟨φ, t, w, h, ha, hu, he⟩ := h
  --> φ : (Fin N → Space) → ℝ;  t w : ℝ;  h : WF φ t w ρ;  ha : Anti φ
  --> hu : ∀ (x : Fin N → Space), φ x ≠ 0 → ∀ (i : Fin N), x i ∈ A;  he : c * t + w - ‖ρ‖ ^ 2 / 2 ≤ e
  obtain ⟨d, k⟩ := h.aff a hs
  --> d : ℝ;  k : WF (fun x => d * φ (s⁻¹ • (x - fun x => a))) (t / s ^ 2) (w / |s|) ((Gas.aff a s) ρ)
  refine ⟨_, _, _, k, fun σ x => ?_, fun x hx i => sub _ (hu _ (right_ne_zero_of_mul hx) i), ?_⟩
  --> σ : Equiv.Perm (Fin N);  x : Fin N → Space
  --> ⊢ (fun x => d * φ (s⁻¹ • (x - fun x => a))) (x ∘ ⇑σ) = sg σ * (fun x => d * φ (s⁻¹ • (x - fun x => a))) x
  · rw [mul_left_comm, ← ha]; /-> ⊢ (fun x => d * φ (s⁻¹ • (x - fun x => a))) (x ∘ ⇑σ) = d * φ ((s⁻¹ • (x - fun x => a)) ∘ ⇑σ) -/ rfl
  --> ⊢ c * |s| * (t / s ^ 2) + w / |s| - ‖(Gas.aff a s) ρ‖ ^ 2 / 2 ≤ e / |s|
  · refine le_trans (le_of_eq ?_) (div_le_div_of_nonneg_right he (abs_nonneg s))
    --> ⊢ c * |s| * (t / s ^ 2) + w / |s| - ‖(Gas.aff a s) ρ‖ ^ 2 / 2 = (c * t + w - ‖ρ‖ ^ 2 / 2) / |s|
    rw [normsq_aff a hs, ← sq_abs s]; /-> ⊢ c * |s| * (t / |s| ^ 2) + w / |s| - ‖ρ‖ ^ 2 / |s| / 2 = (c * t + w - ‖ρ‖ ^ 2 / 2) / |s| -/ field_simp

lemma Mix.aff (h : Mix c N A e ρ) (a : Space) {s : ℝ} (hs : s ≠ 0) (sub : ∀ x, s⁻¹ • (x - a) ∈ A → x ∈ B) :
    Mix (c * |s|) N B (e / |s|) (aff a s ρ) := by
  refine ⟨by rw [mass_aff a hs, h.mass], fun x hx => sub _ (h.supp _ (right_ne_zero_of_mul hx)), fun f => ?_⟩
  --> f : Ch
  --> ⊢ ∃ e' ρ', Pure (c * |s|) N B e' ρ' ∧ e' + ‖ρ' - f‖ ^ 2 / 2 ≤ e / |s| + ‖(Gas.aff a s) ρ - f‖ ^ 2 / 2
  obtain ⟨f, rfl⟩ := aff_surj a hs f
  --> ⊢ ∃ e' ρ', Pure (c * |s|) N B e' ρ' ∧ e' + ‖ρ' - (Gas.aff a s) f‖ ^ 2 / 2 ≤ e / |s| + ‖(Gas.aff a s) ρ - (Gas.aff a s) f‖ ^ 2 / 2
  obtain ⟨e', ρ', p, l⟩ := h.ex f
  --> e' : ℝ;  ρ' : Ch;  p : Pure c N A e' ρ';  l : e' + ‖ρ' - f‖ ^ 2 / 2 ≤ e + ‖ρ - f‖ ^ 2 / 2
  refine ⟨_, _, p.aff a hs sub, ?_⟩
  --> ⊢ e' / |s| + ‖(Gas.aff a s) ρ' - (Gas.aff a s) f‖ ^ 2 / 2 ≤ …
  simp only [← map_sub, normsq_aff a hs]
  --> ⊢ e' / |s| + ‖ρ' - f‖ ^ 2 / |s| / 2 ≤ e / |s| + ‖ρ - f‖ ^ 2 / |s| / 2
  linear_combination div_le_div_of_nonneg_right l (abs_nonneg s)

lemma Mix.tr {L} (h : Mix c N (cube 0 L) e ρ) (a : Space) : Mix c N (cube a L) e (tr a ρ) := by
  simpa using h.aff (B := cube a L) a one_ne_zero (by simp [sub_mem_cube])

lemma smul_mem_cube {s L : ℝ} (hs : 0 < s) {x : Space} : s⁻¹ • (x - 0) ∈ cube 0 L ↔ x ∈ cube 0 (s * L) := by
  simp [cube, inv_mul_lt_iff₀ hs, hs]

lemma open_supp {ψ : (Fin N → Space) → ℝ} (h : Continuous ψ) {L : ℝ} (s : ∀ x, ψ x ≠ 0 → ∀ i k, x i k ∈ Set.Icc 0 L) :
    ∀ x, ψ x ≠ 0 → ∀ i, x i ∈ cube 0 L := fun x hx i k => by
  --> ⊢ WithLp.ofLp 0 k ≤ (x i).ofLp k ∧ (x i).ofLp k < WithLp.ofLp 0 k + L
  have : ∀ᶠ t : ℝ in nhds 0, ψ (x + t • dir i k) ≠ 0 := (Continuous.continuousAt (by fun_prop)).eventually_ne (by simpa)
  obtain ⟨t, a, b⟩ := this.exists_gt
  --> t : ℝ;  a : 0 < t;  b : ψ (x + t • dir i k) ≠ 0
  have := (s _ b i k).2
  --> this : ((x + t • dir i k) i).ofLp k ≤ L
  simp [dir] at this
  --> this : (x i).ofLp k + t ≤ L
  exact ⟨(s x hx i k).1, by simp; /-> ⊢ (x i).ofLp k < L -/ linarith⟩

def dg (a : ℝ) : Space := WithLp.toLp 2 fun _ => a
@[simp] lemma dg_apply (a k) : dg a k = a := rfl

lemma Mix.avg {κ : Type*} [Fintype κ] [Nonempty κ] (b : Ch) {ρ : κ → Ch} (h : ∀ i, Mix c N A (e - ‖ρ i - b‖ ^ 2 / 2) (ρ i)) :
    Mix c N A e ((Fintype.card κ : ℝ)⁻¹ • ∑ i, (ρ i - b) + b) := by
  have n0 : (Fintype.card κ : ℝ) ≠ 0 := by simp
  set m := (Fintype.card κ : ℝ)⁻¹ • ∑ i, (ρ i - b)
  --> ⊢ Mix c N A e (m + b)
  have eq : m + b = (Fintype.card κ : ℝ)⁻¹ • ∑ i, ρ i := by ext; simp only [m, Ch.add_apply, Ch.smul_apply, Ch.sum_apply]; /-> x✝ : Space  ⊢ (↑(Fintype.card κ))⁻¹ * ∑ i, ↑(ρ i - b) x✝ + ↑b x✝ = (↑(Fintype.card κ))⁻¹ * ∑ i, ↑(ρ i) x✝ -/ simp [mul_sub]
  refine ⟨by simp [eq, (h _).mass], fun x hx => ?_, fun f => ?_⟩
  --> x : Space;  hx : ↑(m + b) x ≠ 0  ⊢ x ∈ A
  · rw [eq, Ch.smul_apply, Ch.sum_apply] at hx
    --> hx : (↑(Fintype.card κ))⁻¹ * ∑ i, ↑(ρ i) x ≠ 0
    obtain ⟨i, -, hi⟩ := exists_ne_zero_of_sum_ne_zero (right_ne_zero_of_mul hx)
    --> i : κ;  hi : ↑(ρ i) x ≠ 0
    exact (h i).supp x hi
  --> f : Ch  ⊢ ∃ e' ρ', Pure c N A e' ρ' ∧ e' + ‖ρ' - f‖ ^ 2 / 2 ≤ e + ‖m + b - f‖ ^ 2 / 2
  obtain ⟨i, -, hi⟩ := exists_le_of_sum_le univ_nonempty (f := fun i => ⟪ρ i - b, b - f⟫) (g := fun _ => ⟪m, b - f⟫)
    (by rw [sum_const, real_inner_smul_left, sum_inner]; /-> ⊢ ∑ i, ⟪ρ i - b, b - f⟫ ≤ #univ • ((↑(Fintype.card κ))⁻¹ * ∑ i, ⟪ρ i - b, b - f⟫) -/ simp)
  --> i : κ;  hi : ⟪ρ i - b, b - f⟫ ≤ ⟪m, b - f⟫
  obtain ⟨e', ρ', p, l⟩ := (h i).ex f
  --> e' : ℝ;  ρ' : Ch;  p : Pure c N A e' ρ'
  --> l : e' + ‖ρ' - f‖ ^ 2 / 2 ≤ e - ‖ρ i - b‖ ^ 2 / 2 + ‖ρ i - f‖ ^ 2 / 2
  refine ⟨e', ρ', p, l.trans ?_⟩
  --> ⊢ e - ‖ρ i - b‖ ^ 2 / 2 + ‖ρ i - f‖ ^ 2 / 2 ≤ e + ‖m + b - f‖ ^ 2 / 2
  rw [← sub_add_sub_cancel (ρ i) b f, add_sub_assoc, norm_add_sq_real, norm_add_sq_real]
  --> ⊢ e - ‖ρ i - b‖ ^ 2 / 2 + (‖ρ i - b‖ ^ 2 + 2 * ⟪ρ i - b, b - f⟫ + ‖b - f‖ ^ 2) / 2 ≤ e + (‖m‖ ^ 2 + 2 * ⟪m, b - f⟫ + ‖b - f‖ ^ 2) / 2
  linarith [sq_nonneg ‖m‖]

lemma Mix.maurey (b : Ch) {D d : ℝ} (d0 : 0 < d)
    (h : ∀ f, ∃ ρ, Mix c N A (e - ‖ρ - b‖ ^ 2 / 2) ρ ∧ ‖ρ - b‖ ^ 2 ≤ D ∧ ⟪f, ρ - b⟫ ≤ d * ‖f‖) :
    ∃ ρ, Mix c N A e ρ ∧ ‖ρ - b‖ ≤ 3 * d := by
  obtain ⟨m, hm⟩ := exists_nat_ge (D / d ^ 2)
  --> m : ℕ;  hm : D / d ^ 2 ≤ ↑m
  rw [div_le_iff₀ (by positivity)] at hm
  --> hm : D ≤ ↑m * d ^ 2
  have key (n : ℕ) : ∃ ρ : Fin n → Ch, (∀ i, Mix c N A (e - ‖ρ i - b‖ ^ 2 / 2) (ρ i)) ∧ ‖∑ i, (ρ i - b)‖ ≤ (2 * n + m) * d := by
    induction n with
    --> ⊢ ∃ ρ, (∀ (i : Fin 0), Mix c N A (e - ‖ρ i - b‖ ^ 2 / 2) (ρ i)) ∧ ‖∑ i, (ρ i - b)‖ ≤ (2 * ↑0 + ↑m) * d
    | zero => exact ⟨Fin.elim0, by simp, by simp; /-> ⊢ 0 ≤ ↑m * d -/ positivity⟩
    | succ n ih =>
      --> ih : ∃ ρ, (∀ (i : Fin n), Mix c N A (e - ‖ρ i - b‖ ^ 2 / 2) (ρ i)) ∧ ‖∑ i, (ρ i - b)‖ ≤ (2 * ↑n + ↑m) * d
      --> ⊢ ∃ ρ, (∀ (i : Fin (n + 1)), …) ∧ ‖∑ i, (ρ i - b)‖ ≤ (2 * ↑(n + 1) + ↑m) * d
      obtain ⟨ρ, p, l⟩ := ih
      --> ρ : Fin n → Ch;  p : ∀ (i : Fin n), Mix c N A (e - ‖ρ i - b‖ ^ 2 / 2) (ρ i)
      --> l : ‖∑ i, (ρ i - b)‖ ≤ (2 * ↑n + ↑m) * d
      obtain ⟨r, q, l1, l2⟩ := h (∑ i, (ρ i - b))
      --> r : Ch;  q : Mix c N A (e - ‖r - b‖ ^ 2 / 2) r;  l1 : ‖r - b‖ ^ 2 ≤ D
      --> l2 : ⟪∑ i, (ρ i - b), r - b⟫ ≤ d * ‖∑ i, (ρ i - b)‖
      refine ⟨Fin.cons r ρ, Fin.cases q p, le_of_sq_le_sq ?_ (by positivity)⟩
      --> ⊢ ‖∑ i, (Fin.cons r ρ i - b)‖ ^ 2 ≤ ((2 * ↑(n + 1) + ↑m) * d) ^ 2
      simp only [Fin.sum_univ_succ, Fin.cons_zero, Fin.cons_succ]
      --> ⊢ ‖r - b + ∑ x, (ρ x - b)‖ ^ 2 ≤ ((2 * ↑(n + 1) + ↑m) * d) ^ 2
      rw [add_comm, norm_add_sq_real]; push_cast
      --> ⊢ ‖∑ x, (ρ x - b)‖ ^ 2 + 2 * ⟪∑ x, (ρ x - b), r - b⟫ + ‖r - b‖ ^ 2 ≤ ((2 * (↑n + 1) + ↑m) * d) ^ 2
      have : 0 ≤ n * d ^ 2 := by positivity
      have : 0 ≤ m * d ^ 2 := by positivity
      nlinarith [pow_le_pow_left₀ (norm_nonneg _) l 2, mul_le_mul_of_nonneg_left l d0.le]
  obtain ⟨ρ, p, l⟩ := key (m + 1)
  --> ρ : Fin (m + 1) → Ch;  p : ∀ (i : Fin (m + 1)), Mix c N A (e - ‖ρ i - b‖ ^ 2 / 2) (ρ i)
  --> l : ‖∑ i, (ρ i - b)‖ ≤ (2 * ↑(m + 1) + ↑m) * d
  refine ⟨_, Mix.avg b p, ?_⟩
  --> ⊢ ‖(↑(Fintype.card (Fin (m + 1))))⁻¹ • ∑ i, (ρ i - b) + b - b‖ ≤ 3 * d
  rw [add_sub_cancel_right, norm_smul, norm_of_nonneg (by positivity), Fintype.card_fin, inv_mul_le_iff₀ (by positivity)]
  --> ⊢ ‖∑ i, (ρ i - b)‖ ≤ ↑(m + 1) * (3 * d)
  push_cast at *; /-> l : ‖∑ i, (ρ i - b)‖ ≤ (2 * (↑m + 1) + ↑m) * d  ⊢ ‖∑ i, (ρ i - b)‖ ≤ (↑m + 1) * (3 * d) -/ linarith

lemma atom (c : ℝ) : ∃ e ρ, Mix c 1 (cube 0 1) e ρ := by
  let b : ContDiffBump (fun _ : Fin 1 => dg (1 / 2)) := ⟨1 / 4, 1 / 2, by norm_num, by norm_num⟩
  have p : 0 < ∫ x, b x * b x := (b.continuous.mul b.continuous).integral_pos_of_hasCompactSupport_nonneg_nonzero (x := fun _ => dg (1 / 2))
    b.hasCompactSupport.mul_left (fun x => mul_self_nonneg _) (by simp [-one_div, b.one_of_mem_closedBall (Metric.mem_closedBall_self b.rIn_pos.le)])
  have s : St fun x => (√(∫ x, b x * b x))⁻¹ * b x := ⟨contDiff_const.mul b.contDiff, b.hasCompactSupport.mul_left, by
    --> ⊢ ∫ (x : Fin 1 → Space), ((√(∫ (x : Fin 1 → Space), ↑b x * ↑b x))⁻¹ * ↑b x) ^ 2 = 1
    simp only [mul_pow, integral_const_mul, inv_pow, sq_sqrt p.le]; /-> ⊢ (∫ (x : Fin 1 → Space), ↑b x * ↑b x)⁻¹ * ∫ (a : Fin 1 → Space), ↑b a ^ 2 = 1 -/ simpa only [sq] using inv_mul_cancel₀ p.ne'⟩
  obtain ⟨t, w, ρ, -, -, h⟩ := s.mix (A := cube 0 1) (fun σ x => by simp [Subsingleton.elim σ 1, sg]) fun x hx i k => by
    --> x : Fin 1 → Space;  hx : (√(∫ (x : Fin 1 → Space), ↑b x * ↑b x))⁻¹ * ↑b x ≠ 0;  i : Fin 1;  k : Fin 3
    --> ⊢ WithLp.ofLp 0 k ≤ (x i).ofLp k ∧ (x i).ofLp k < WithLp.ofLp 0 k + 1
    have : x ∈ Function.support b := right_ne_zero_of_mul hx
    rw [b.support_eq, mem_ball_iff_norm] at this
    --> this : ‖x - fun x => dg (1 / 2)‖ < b.rOut
    have := abs_lt.1 (((coord_le _ k).trans (norm_le_pi_norm (x - fun _ => dg (1 / 2)) i)).trans_lt this)
    --> this : -b.rOut < ((x - fun x => dg (1 / 2)) i).ofLp k ∧ ((x - fun x => dg (1 / 2)) i).ofLp k < b.rOut
    simp [b] at this ⊢; /-> this : 0 < (x i).ofLp k ∧ (x i).ofLp k - 2⁻¹ < 2⁻¹  ⊢ 0 ≤ (x i).ofLp k ∧ (x i).ofLp k < 1 -/ constructor <;> linarith
  --> t w : ℝ;  ρ : Ch;  h : ∀ (c : ℝ), Mix c 1 (cube 0 1) (c * t + w - ‖ρ‖ ^ 2 / 2) ρ
  exact ⟨_, _, h c⟩

lemma clump (n : ℕ) (c : ℝ) : ∃ e ρ, Mix c n (cube 0 1) e ρ := by
  induction n generalizing c with
  --> ⊢ ∃ e ρ, Mix c 0 (cube 0 1) e ρ
  | zero => exact ⟨_, _, Mix.zero⟩
  | succ n ih =>
    --> ih : ∀ (c : ℝ), ∃ e ρ, Mix c n (cube 0 1) e ρ  ⊢ ∃ e ρ, Mix c (n + 1) (cube 0 1) e ρ
    obtain ⟨e, ρ, h⟩ := ih (c * 2); obtain ⟨e', ρ', k⟩ := atom (c * 2)
    --> e : ℝ;  ρ : Ch;  h : Mix (c * 2) n (cube 0 1) e ρ;  e' : ℝ;  ρ' : Ch
    --> k : Mix (c * 2) 1 (cube 0 1) e' ρ'
    have := (h.add (k.tr (dg 1)) (Set.disjoint_left.2 fun x a b => by have := a 0; have := b 0; simp at *; linarith)).aff (B := cube 0 1) 0 (s := 2⁻¹) (by simp) (by
      --> ⊢ ∀ (x : Space), 2⁻¹⁻¹ • (x - 0) ∈ cube 0 1 ∪ cube (dg 1) 1 → x ∈ cube 0 1
      rintro x (a | a) k <;> have := a k <;> simp at this ⊢ <;> constructor <;> linarith)
    --> this : Mix (c * 2 * |2⁻¹|) (n + 1) (cube 0 1) ((e + e') / |2⁻¹|) ((aff 0 2⁻¹) (ρ + (tr (dg 1)) ρ'))
    rw [show c * 2 * |2⁻¹| = c by simp] at this
    --> this : Mix c (n + 1) (cube 0 1) ((e + e') / |2⁻¹|) ((aff 0 2⁻¹) (ρ + (tr (dg 1)) ρ'))
    exact ⟨_, _, this⟩

lemma normsq_add_le (f g : Ch) : ‖f + g‖ ^ 2 ≤ 2 * ‖f‖ ^ 2 + 2 * ‖g‖ ^ 2 := by
  linarith [norm_add_sq_real f g, norm_sub_sq_real f g, sq_nonneg ‖f - g‖]

/-- Fractional occupations with a whole sum can be rounded with little field energy. -/
lemma rounding {κ : Type*} [Fintype κ] (v : κ → Ch) {C : ℝ} (hv : ∀ i, ‖v i‖ ^ 2 = C) (p : κ → ℝ) (p0 : ∀ i, 0 ≤ p i) (hN : ∑ i, p i = N) :
    ∃ n : κ → ℕ, ∑ i, n i = N ∧ (∀ i, n i ≤ p i + 1) ∧ ‖∑ i, (n i - p i) • v i‖ ^ 2 ≤ Fintype.card κ * (2 * C) := by
  classical
  have f1 (i) := Nat.floor_le (p0 i)
  --> f1 : ∀ (i : κ), ↑⌊p i⌋₊ ≤ p i
  have f2 (i) := (Nat.lt_floor_add_one (p i)).le
  --> f2 : ∀ (i : κ), p i ≤ ↑⌊p i⌋₊ + 1
  obtain ⟨m, rfl⟩ : ∃ m, N = ∑ i, ⌊p i⌋₊ + m := Nat.exists_eq_add_of_le (by rify; /-> ⊢ ∑ x, ↑⌊p x⌋₊ ≤ ↑N -/ exact hN ▸ sum_le_sum fun i _ => f1 i)
  --> ⊢ ∃ n, ∑ i, n i = ∑ i, ⌊p i⌋₊ + m ∧ …
  have ml : m ≤ (univ : Finset κ).card := by
    have := sum_le_sum (s := univ) fun i _ => f2 i
    --> this : ∑ i, p i ≤ ∑ i, (↑⌊p i⌋₊ + 1)
    simpa [hN, sum_add_distrib] using this
  set n := fun (T : Finset κ) i => ⌊p i⌋₊ + if i ∈ T then 1 else 0
  set R := fun T => ∑ i, (n T i - p i) • v i
  obtain ⟨T, hT, mn⟩ := exists_min_image (powersetCard m univ) (fun T => ‖R T‖ ^ 2) (powersetCard_nonempty.2 ml)
  --> T : Finset κ;  hT : T ∈ powersetCard m univ;  mn : ∀ x' ∈ powersetCard m univ, ‖R T‖ ^ 2 ≤ ‖R x'‖ ^ 2
  simp only [mem_powersetCard_univ] at hT mn
  --> hT : #T = m;  mn : ∀ (x' : Finset κ), #x' = m → ‖R T‖ ^ 2 ≤ ‖R x'‖ ^ 2
  have sn : ∑ i, n T i = ∑ i, ⌊p i⌋₊ + m := by simp [n, sum_add_distrib, hT]
  refine ⟨n T, sn, fun i => by simp only [n]; split_ifs <;> push_cast <;> linarith [f1 i], ?_⟩
  --> ⊢ ‖∑ i, (↑(n T i) - p i) • v i‖ ^ 2 ≤ ↑(Fintype.card κ) * (2 * C)
  have sw (i) (hi : i ∈ T) (j) (hj : j ∉ T) : ⟪R T, v i⟫ ≤ ⟪R T, v j⟫ + 2 * C := by
    have := mn (insert j (T.erase i)) (by rw [card_insert_of_notMem (by simp [hj]), card_erase_add_one hi, hT])
    --> this : ‖R T‖ ^ 2 ≤ ‖R (insert j (T.erase i))‖ ^ 2
    have e : R (insert j (T.erase i)) = R T + (v j + -v i) := by
      rw [← Fintype.sum_ite_eq' j v, ← Fintype.sum_ite_eq' i v]
      --> ⊢ R (insert j (T.erase i)) = R T + ((∑ j_1, if j_1 = j then v j_1 else 0) + -∑ j, if j = i then v j else 0)
      simp only [R, ← sum_neg_distrib, ← sum_add_distrib]
      --> ⊢ ∑ i_1, (↑(n (insert j (T.erase i)) i_1) - p i_1) • v i_1 = ∑ x, ((↑(n T x) - p x) • v x + ((if x = j then v x else 0) + -if x = i then v x else 0))
      refine sum_congr rfl fun k _ => ?_
      --> k : κ;  x✝ : k ∈ univ
      --> ⊢ (↑(n (insert j (T.erase i)) k) - p k) • v k = (↑(n T k) - p k) • v k + ((if k = j then v k else 0) + -if k = i then v k else 0)
      have : i ≠ j := by rintro rfl; /-> hj : i ∉ T;  this : ‖R T‖ ^ 2 ≤ ‖R (insert i (T.erase i))‖ ^ 2  ⊢ False -/ exact hj hi
      by_cases a : k = i
      --> a : k = i
      · simp [n, a, this, hi]; /-> ⊢ (↑⌊p i⌋₊ - p i) • v i = (↑⌊p i⌋₊ + 1 - p i) • v i + -v i -/ module
      --> a : ¬k = i
      by_cases b : k = j
      --> b : k = j
      · simp [n, b, this.symm, hj]; /-> ⊢ (↑⌊p j⌋₊ + 1 - p j) • v j = (↑⌊p j⌋₊ - p j) • v j + v j -/ module
      --> b : ¬k = j
      simp [n, a, b]
    have l := normsq_add_le (v j) (-v i)
    --> l : ‖v j + -v i‖ ^ 2 ≤ 2 * ‖v j‖ ^ 2 + 2 * ‖-v i‖ ^ 2
    rw [e, norm_add_sq_real, inner_add_right, inner_neg_right] at this
    --> this : ‖R T‖ ^ 2 ≤ ‖R T‖ ^ 2 + 2 * (⟪R T, v j⟫ + -⟪R T, v i⟫) + ‖v j + -v i‖ ^ 2
    rw [norm_neg, hv, hv] at l; /-> l : ‖v j + -v i‖ ^ 2 ≤ 2 * C + 2 * C -/ linarith
  obtain ⟨θ, t1, t2⟩ : ∃ θ, (∀ i ∈ T, ⟪R T, v i⟫ ≤ θ + 2 * C) ∧ ∀ j ∉ T, θ ≤ ⟪R T, v j⟫ := by
    obtain h | h := Tᶜ.eq_empty_or_nonempty
    --> h : Tᶜ = ∅
    · obtain ⟨θ, k⟩ := Finite.exists_le fun i => ⟪R T, v i⟫
      --> θ : ℝ;  k : ∀ (i : κ), ⟪R T, v i⟫ ≤ θ
      exact ⟨θ - 2 * C, by simp [k], by simp [(compl_eq_empty_iff T).1 h]⟩
    --> h : Tᶜ.Nonempty
    · obtain ⟨j, a, b⟩ := exists_min_image _ (fun j => ⟪R T, v j⟫) h
      --> j : κ;  a : j ∈ Tᶜ;  b : ∀ x' ∈ Tᶜ, ⟪R T, v j⟫ ≤ ⟪R T, v x'⟫
      exact ⟨_, fun i hi => sw i hi j (by simpa using a), by simpa using b⟩
  have e : ‖R T‖ ^ 2 = ∑ i, (n T i - p i) * (⟪R T, v i⟫ - θ) := by
    simp only [mul_sub, sum_sub_distrib, ← sum_mul, ← Nat.cast_sum, sn, hN, ← real_inner_smul_right, ← inner_sum]
    --> ⊢ ‖R T‖ ^ 2 = ⟪R T, ∑ i, (↑(n T i) - p i) • v i⟫ - (↑(∑ i, ⌊p i⌋₊ + m) - ↑(∑ i, ⌊p i⌋₊ + m)) * θ
    simp [R]
  refine e.trans_le ((sum_le_card_nsmul _ _ (2 * C) fun i _ => ?_).trans_eq (by simp))
  --> i : κ;  x✝ : i ∈ univ  ⊢ (↑(n T i) - p i) * (⟪R T, v i⟫ - θ) ≤ 2 * C
  have C0 : 0 ≤ C := hv i ▸ sq_nonneg _
  by_cases h : i ∈ T <;> simp only [n, h] <;> push_cast
  --> h : i ∈ T  ⊢ (↑⌊p i⌋₊ + 1 - p i) * (⟪R T, v i⟫ - θ) ≤ 2 * C
  · nlinarith [t1 i h, f1 i, f2 i]
  --> h : i ∉ T  ⊢ (↑⌊p i⌋₊ + 0 - p i) * (⟪R T, v i⟫ - θ) ≤ 2 * C
  · nlinarith [t2 i h, f1 i, f2 i]

end Gas
end

/-! The P, Q and G conditions on finitely many modes, and the sum of squares that they give. -/
noncomputable section
namespace Gas
open Finset

def NN {κ : Type} [Fintype κ] (M : κ → κ → ℝ) : Prop := ∀ x : κ → ℝ, 0 ≤ ∑ i, ∑ j, x i * M i j * x j
/-- `T` has a nonnegative pairing with every nonnegative form. -/
def Gram {κ : Type} [Fintype κ] (T : κ → κ → ℝ) : Prop := ∀ M, NN M → 0 ≤ ∑ i, ∑ j, M i j * T i j

variable {ι : Type} [Fintype ι] [DecidableEq ι]
abbrev Ten (ι : Type) (n : ℕ) := (Fin n → ι) → ℝ
def an {n} (k : ι) : Ten ι (n + 1) →ₗ[ℝ] Ten ι n := LinearMap.funLeft ℝ ℝ (Matrix.vecCons k)
def dl (a b : ι) : ℝ := if a = b then 1 else 0
def cr (k : ι) : {n : ℕ} → Ten ι n →ₗ[ℝ] Ten ι (n + 1)
  | 0 => .pi fun m => dl (m 0) k • .proj (Matrix.vecTail m)
  | _ + 1 => .pi fun m => .proj (Matrix.vecTail m) ∘ₗ (dl (m 0) k • .id - cr k ∘ₗ an (m 0))
lemma an_cr0 (l k : ι) (f : Ten ι 0) : an l (cr k f) = dl l k • f := by ext; /-> x✝ : Fin 0 → ι  ⊢ (an l) ((cr k) f) x✝ = (dl l k • f) x✝ -/ simp [an, cr]
lemma an_cr {n} (l k : ι) (f : Ten ι (n + 1)) : an l (cr k f) = dl l k • f - cr k (an l f) := by
  ext m; change cr k f (Matrix.vecCons l m) = _; rw [cr]; /-> m : Fin (n + 1) → ι  ⊢ (LinearMap.pi fun m => LinearMap.proj (Matrix.vecTail m) ∘ₗ (dl (m 0) k • LinearMap.id - cr k ∘ₗ an (m 0))) f (Matrix.vecCons l m) = (dl l k • f - (cr k) ((an l) f)) m -/ simp
def AS : {n : ℕ} → Ten ι n → Prop
  | 0, _ => True
  | 1, _ => True
  | _ + 2, f => (∀ a b, an a (an b f) = -an b (an a f)) ∧ ∀ a, AS (an a f)
lemma AS.an {n} {f : Ten ι (n + 1)} (h : AS f) (a) : AS (an a f) := by cases n; trivial; /-> f : Ten ι (n✝ + 1 + 1) -/ exact h.2 a
lemma AS.lin {n} {f g : Ten ι n} (h : AS f) (k : AS g) (c : ℝ) : AS (c • f - g) := by
  induction n using Nat.twoStepInduction with
  | zero | one => trivial
  --> a✝ : ∀ {f g : Ten ι n}, AS f → AS g → AS (c • f - g)
  --> ih : ∀ {f g : Ten ι (n + 1)}, AS f → AS g → AS (c • f - g);  f g : Ten ι (n + 2)
  | more n _ ih => exact ⟨fun a b => by simp only [map_sub, map_smul, h.1 a b, k.1 a b]; module, fun a => by simpa using ih (h.2 a) (k.2 a)⟩
lemma AS.cr {n} {f : Ten ι n} (h : AS f) (k) : AS (cr k f) := by
  induction n with
  --> f : Ten ι 0
  | zero => trivial
  | succ n ih =>
    --> ih : ∀ {f : Ten ι n}, AS f → AS ((Gas.cr k) f);  f : Ten ι (n + 1)
    refine ⟨fun a b => ?_, fun a => by rw [an_cr]; /-> a : ι  ⊢ AS (dl a k • f - (Gas.cr k) ((Gas.an a) f)) -/ exact h.lin (ih (h.an a)) _⟩
    --> a b : ι  ⊢ (Gas.an a) ((Gas.an b) ((Gas.cr k) f)) = -(Gas.an b) ((Gas.an a) ((Gas.cr k) f))
    cases n
    --> ih : ∀ {f : Ten ι 0}, AS f → AS ((Gas.cr k) f);  f : Ten ι (0 + 1)
    · simp only [an_cr, map_sub, map_smul, an_cr0]; /-> ⊢ dl b k • (Gas.an a) f - dl a k • (Gas.an b) f = -(dl a k • (Gas.an b) f - dl b k • (Gas.an a) f) -/ module
    --> ih : ∀ {f : Ten ι (n✝ + 1)}, AS f → AS ((Gas.cr k) f);  f : Ten ι (n✝ + 1 + 1)
    · simp only [an_cr, map_sub, map_smul, h.1 a b, map_neg]; /-> ⊢ dl b k • (Gas.an a) f - (dl a k • (Gas.an b) f - -(Gas.cr k) ((Gas.an b) ((Gas.an a) f))) = -(dl a k • (Gas.an b) f - (dl b k • (Gas.an a) f - (Gas.cr k) ((Gas.an b) ((Gas.an a) f)))) -/ module
def ip {n} (f g : Ten ι n) : ℝ := (∑ m, f m * g m) / n.factorial
lemma ip_comm {n} (f g : Ten ι n) : ip f g = ip g f := by simp only [ip, mul_comm]
lemma ip_sub {n} (f g h : Ten ι n) : ip f (g - h) = ip f g - ip f h := by simp [ip, mul_sub, sub_div]
lemma ip_neg {n} (f g : Ten ι n) : ip f (-g) = -ip f g := by simp [ip, neg_div]
lemma ip_smul {n} (f g : Ten ι n) (c : ℝ) : ip f (c • g) = c * ip f g := by simp [ip, mul_left_comm _ c, ← mul_sum, mul_div_assoc]
lemma sum_cons' {n} (F : Ten ι (n + 1)) : ∑ m, F m = ∑ a, ∑ m, F (Matrix.vecCons a m) := by
  rw [← (Fin.consEquiv fun _ => ι).sum_comp, Fintype.sum_prod_type]; /-> ⊢ ∑ x, ∑ y, F ((Fin.consEquiv fun x => ι) (x, y)) = ∑ a, ∑ m, F (Matrix.vecCons a m) -/ rfl
lemma ip_an {n} (f g : Ten ι (n + 1)) : ∑ a, ip (an a f) (an a g) = (n + 1) * ip f g := by
  simp only [ip, ← sum_div, sum_cons' (n := n), Nat.factorial_succ, an, LinearMap.funLeft_apply]; push_cast; /-> ⊢ (∑ i, ∑ m, f (Matrix.vecCons i m) * g (Matrix.vecCons i m)) / ↑n.factorial = (↑n + 1) * ((∑ i, ∑ m, f (Matrix.vecCons i m) * g (Matrix.vecCons i m)) / ((↑n + 1) * ↑n.factorial)) -/ field_simp
lemma ip_cr {n} {f : Ten ι (n + 1)} (h : AS f) (k) (g : Ten ι n) : ip f (cr k g) = ip (an k f) g := by
  induction n with
  --> f : Ten ι (0 + 1);  g : Ten ι 0
  | zero => have := ip_an f (cr k g); simp only [an_cr0, ip_smul] at this; /-> this : ∑ x, dl x k * ip ((an x) f) g = (↑0 + 1) * ip f ((cr k) g) -/ simpa [dl] using this.symm
  | succ n ih =>
    --> ih : ∀ {f : Ten ι (n + 1)}, AS f → ∀ (g : Ten ι n), ip f ((cr k) g) = ip ((an k) f) g
    --> f : Ten ι (n + 1 + 1);  g : Ten ι (n + 1)
    have := ip_an f (cr k g)
    --> this : ∑ a, ip ((an a) f) ((an a) ((cr k) g)) = (↑(n + 1) + 1) * ip f ((cr k) g)
    simp only [an_cr, ip_sub, ip_smul, ih (h.an _), h.1 k, ip_comm (-_), ip_neg, sum_sub_distrib, sum_neg_distrib, ip_an, ip_comm g] at this
    --> this : ∑ x, dl x k * ip ((an x) f) g - -((↑n + 1) * ip ((an k) f) g) = (↑(n + 1) + 1) * ip f ((cr k) g)
    simp [dl] at this
    --> this : ip ((an k) f) g + (↑n + 1) * ip ((an k) f) g = (↑n + 1 + 1) * ip f ((cr k) g)
    exact mul_left_cancel₀ (a := (n + 2 : ℝ)) (by positivity) (by linarith)
lemma ip_gram {κ : Type} [Fintype κ] {n} (v : κ → Ten ι n) : Gram fun i j => ip (v i) (v j) := fun M h => by
  --> ⊢ 0 ≤ ∑ i, ∑ j, M i j * (fun i j => ip (v i) (v j)) i j
  simp only [ip, ← mul_div_assoc, ← sum_div, mul_sum, sum_comm (γ := κ) (α := Fin n → ι)]
  --> ⊢ 0 ≤ (∑ y, ∑ x, ∑ x_1, M x x_1 * (v x y * v x_1 y)) / ↑n.factorial
  exact div_nonneg (sum_nonneg fun m _ => (h (v · m)).trans_eq (by congr! 2; ring)) (by positivity)
lemma ip_nonneg {n} (f : Ten ι n) : 0 ≤ ip f f := by simp only [ip, ← sq]; /-> ⊢ 0 ≤ (∑ x, f x ^ 2) / ↑n.factorial -/ positivity

/-- The conditions on the norm `Z` and on the one- and two-body density matrices. -/
structure RDM (Z : ℝ) (γ : ι → ι → ℝ) (Γ : ι → ι → ι → ι → ℝ) : Prop where
  z0 : 0 ≤ Z
  n0 : ∀ a, 0 ≤ γ a a
  n1 : ∀ a, γ a a ≤ Z
  a1 : ∀ a b c d, Γ b a c d = -Γ a b c d
  a2 : ∀ a b c d, Γ a b d c = -Γ a b c d
  P : Gram fun i j : ι × ι => Γ i.1 i.2 j.1 j.2
  Q : Gram fun i j : ι × ι => Γ i.1 i.2 j.1 j.2 + (dl i.1 j.1 * (dl i.2 j.2 * Z - γ i.2 j.2) - dl i.1 j.2 * (dl i.2 j.1 * Z - γ i.2 j.1)
    - dl i.2 j.2 * γ i.1 j.1 + dl i.2 j.1 * γ i.1 j.2)
  G : Gram fun i j : ι × ι => Γ i.2 j.1 i.1 j.2 + dl j.1 i.1 * γ i.2 j.2

lemma AS.rdm {n} {f : Ten ι (n + 2)} (h : AS f) :
    RDM (ip f f) (fun a b => ip (Gas.an a f) (Gas.an b f)) fun a b c d => ip (Gas.an b (Gas.an a f)) (Gas.an d (Gas.an c f)) := by
  have two {n} {f g : Ten ι (n + 1)} (h : AS f) (k : AS g) (a b) : ip (Gas.cr a f) (Gas.cr b g) = dl b a * ip f g - ip (Gas.an b f) (Gas.an a g) := by
    rw [ip_cr (h.cr a), an_cr, ip_comm, ip_sub, ip_smul, ip_cr k, ip_comm g, ip_comm (Gas.an a g)]
  have dc (a b : ι) : dl a b = dl b a := by simp [dl, eq_comm]
  refine ⟨ip_nonneg _, fun a => ip_nonneg _, fun a => by simpa [two h h, dl] using ip_nonneg (Gas.cr a f), fun a b c d => by rw [h.1 a b, ip_comm, ip_neg, ip_comm],
    fun a b c d => by rw [h.1 c d, ip_neg], ip_gram _, ?_, ?_⟩
  --> ⊢ Gram fun i j => ip ((Gas.an i.2) ((Gas.an i.1) f)) ((Gas.an j.2) ((Gas.an j.1) f)) + (dl i.1 j.1 * (dl i.2 j.2 * ip f f - ip ((Gas.an i.2) f) ((Gas.an j.2) f)) - dl i.1 j.2 * (dl i.2 j.1 * ip f f - ip ((Gas.an i.2) f) ((Gas.an j.1) f)) - dl i.2 j.2 * ip ((Gas.an i.1) f) ((Gas.an j.1) f) + dl i.2 j.1 * ip ((Gas.an i.1) f) ((Gas.an j.2) f))
  · convert ip_gram fun i : ι × ι => Gas.cr i.1 (Gas.cr i.2 f) using 3 with i j
    --> i j : ι × ι  ⊢ … = ip ((Gas.cr i.1) ((Gas.cr i.2) f)) ((Gas.cr j.1) ((Gas.cr j.2) f))
    obtain ⟨a, b⟩ := i; obtain ⟨c, d⟩ := j; dsimp only
    --> a b c d : ι
    --> ⊢ ip ((Gas.an b) ((Gas.an a) f)) ((Gas.an d) ((Gas.an c) f)) + (dl a c * (dl b d * ip f f - ip ((Gas.an b) f) ((Gas.an d) f)) - dl a d * (dl b c * ip f f - ip ((Gas.an b) f) ((Gas.an c) f)) - dl b d * ip ((Gas.an a) f) ((Gas.an c) f) + dl b c * ip ((Gas.an a) f) ((Gas.an d) f)) = ip ((Gas.cr a) ((Gas.cr b) f)) ((Gas.cr c) ((Gas.cr d) f))
    rw [two (h.cr _) (h.cr _), two h h, an_cr, an_cr, ip_sub, ip_smul, ip_comm (_ - _), ip_comm (_ - _)]
    --> ⊢ … = dl c a * (dl d b * ip f f - ip ((Gas.an d) f) ((Gas.an b) f)) - (dl a d * ip f (dl c b • f - (Gas.cr b) ((Gas.an c) f)) - ip ((Gas.cr d) ((Gas.an a) f)) (dl c b • f - (Gas.cr b) ((Gas.an c) f)))
    simp only [ip_sub, ip_smul, two (h.an _) (h.an _), ip_comm (Gas.cr _ _) f, ip_cr h]
    --> ⊢ … = … - (dl a d * (dl c b * ip f f - ip ((Gas.an b) f) ((Gas.an c) f)) - (dl c b * ip ((Gas.an d) f) ((Gas.an a) f) - (dl b d * ip ((Gas.an a) f) ((Gas.an c) f) - ip ((Gas.an b) ((Gas.an a) f)) ((Gas.an d) ((Gas.an c) f)))))
    rw [dc c a, dc d b, dc c b, ip_comm (Gas.an d f) (Gas.an b f), ip_comm (Gas.an d f) (Gas.an a f)]; /-> ⊢ … = dl a c * (dl b d * ip f f - ip ((Gas.an b) f) ((Gas.an d) f)) - (dl a d * (dl b c * ip f f - ip ((Gas.an b) f) ((Gas.an c) f)) - (dl b c * ip ((Gas.an a) f) ((Gas.an d) f) - …)) -/ ring
  --> ⊢ Gram fun i j => ip ((Gas.an j.1) ((Gas.an i.2) f)) ((Gas.an j.2) ((Gas.an i.1) f)) + dl j.1 i.1 * ip ((Gas.an i.2) f) ((Gas.an j.2) f)
  · convert ip_gram fun i : ι × ι => Gas.cr i.1 (Gas.an i.2 f) using 3 with i j
    --> i j : ι × ι  ⊢ … = ip ((Gas.cr i.1) ((Gas.an i.2) f)) ((Gas.cr j.1) ((Gas.an j.2) f))
    rw [two (h.an _) (h.an _), h.1 i.1, ip_neg]; /-> ⊢ … = dl j.1 i.1 * ip ((Gas.an i.2) f) ((Gas.an j.2) f) - -ip ((Gas.an j.1) ((Gas.an i.2) f)) ((Gas.an j.2) ((Gas.an i.1) f)) -/ ring

lemma AS.of_swap {n} {f : Ten ι n} (h : ∀ i j, i ≠ j → ∀ m, f (m ∘ Equiv.swap i j) = -f m) : AS f := by
  induction n using Nat.twoStepInduction with
  | zero | one => trivial
  | more n _ ih =>
    --> a✝ : ∀ {f : Ten ι n}, (∀ (i j : Fin n), i ≠ j → ∀ (m : Fin n → ι), f (m ∘ ⇑(Equiv.swap i j)) = -f m) → AS f
    --> ih : ∀ {f : Ten ι (n + 1)}, (∀ (i j : Fin (n + 1)), i ≠ j → ∀ (m : Fin (n + 1) → ι), f (m ∘ ⇑(Equiv.swap i j)) = -f m) → AS f
    --> f : Ten ι (n + 2)
    --> h : ∀ (i j : Fin (n + 2)), i ≠ j → ∀ (m : Fin (n + 2) → ι), f (m ∘ ⇑(Equiv.swap i j)) = -f m
    refine ⟨fun a b => funext fun m => ?_, fun a => ih fun i j ne m => ?_⟩
    --> a b : ι;  m : Fin n → ι  ⊢ (Gas.an a) ((Gas.an b) f) m = (-(Gas.an b) ((Gas.an a) f)) m
    · simpa [Gas.an] using h 0 1 (by simp) (Matrix.vecCons a (Matrix.vecCons b m))
    --> a : ι;  i j : Fin (n + 1);  ne : i ≠ j;  m : Fin (n + 1) → ι
    --> ⊢ (Gas.an a) f (m ∘ ⇑(Equiv.swap i j)) = -(Gas.an a) f m
    · simpa [Gas.an, Matrix.cons_swap] using h i.succ j.succ (by simpa) (Matrix.vecCons a m)

variable {A : Type} [AddCommGroup A] [DecidableEq A] (p : ι → A)
/-- The sum over the quadruples that conserve momentum. -/
def CS (F : ι → ι → ι → ι → ℝ) : ℝ := ∑ a, ∑ b, ∑ c, ∑ d, if p a + p b = p c + p d then F a b c d else 0
lemma CS_add (F G : ι → ι → ι → ι → ℝ) : CS p (fun a b c d => F a b c d + G a b c d) = CS p F + CS p G := by
  simp only [CS, ite_add_zero, sum_add_distrib]
lemma CS_congr {F G : ι → ι → ι → ι → ℝ} (h : ∀ a b c d, p a + p b = p c + p d → F a b c d = G a b c d) : CS p F = CS p G := by
  unfold CS; congr! 5; /-> x✝³ : ι;  a✝⁴ : x✝³ ∈ univ;  x✝² : ι;  a✝³ : x✝² ∈ univ;  x✝¹ : ι;  a✝² : x✝¹ ∈ univ;  x✝ : ι;  a✝¹ : x✝ ∈ univ;  a✝ : p x✝³ + p x✝² = p x✝¹ + p x✝  ⊢ F x✝³ x✝² x✝¹ x✝ = G x✝³ x✝² x✝¹ x✝ -/ exact h _ _ _ _ ‹_›
lemma CS_swap1 (F : ι → ι → ι → ι → ℝ) : CS p (fun a b c d => F b a c d) = CS p F := by
  unfold CS; rw [sum_comm]; /-> ⊢ (∑ y, ∑ x, ∑ c, ∑ d, if p x + p y = p c + p d then (fun a b c d => F b a c d) x y c d else 0) = ∑ a, ∑ b, ∑ c, ∑ d, if p a + p b = p c + p d then F a b c d else 0 -/ simp only [add_comm]
lemma CS_swap2 (F : ι → ι → ι → ι → ℝ) : CS p (fun a b c d => F a b d c) = CS p F := by
  unfold CS; refine sum_congr rfl fun _ _ => sum_congr rfl fun _ _ => ?_; rw [sum_comm]; /-> x✝³ : ι;  x✝² : x✝³ ∈ univ;  x✝¹ : ι;  x✝ : x✝¹ ∈ univ  ⊢ (∑ y, ∑ x, if p x✝³ + p x✝¹ = p x + p y then (fun a b c d => F a b d c) x✝³ x✝¹ x y else 0) = ∑ c, ∑ d, if p x✝³ + p x✝¹ = p c + p d then F x✝³ x✝¹ c d else 0 -/ simp only [add_comm]
lemma NN.block {κ : Type} [Fintype κ] (q : κ → A) {M : A → κ → κ → ℝ} (h : ∀ s, NN (M s)) : NN fun i j => if q i = q j then M (q i) i j else 0 := fun x => by
  --> ⊢ 0 ≤ ∑ i, ∑ j, x i * (fun i j => if q i = q j then M (q i) i j else 0) i j * x j
  refine (sum_nonneg (s := univ.image q) fun s _ => h s fun i => if q i = s then x i else 0).trans_eq ?_
  --> ⊢ (∑ i ∈ image q univ, ∑ i_1, ∑ j, (if q i_1 = i then x i_1 else 0) * M i i_1 j * if q j = i then x j else 0) = …
  rw [sum_comm]; refine sum_congr rfl fun i _ => ?_
  --> i : κ;  x✝ : i ∈ univ
  --> ⊢ (∑ x_1 ∈ image q univ, ∑ j, (if q i = x_1 then x i else 0) * M x_1 i j * if q j = x_1 then x j else 0) = …
  rw [sum_eq_single_of_mem (q i) (by simp) fun s _ n => by simp [n.symm]]; /-> ⊢ (∑ j, (if q i = q i then x i else 0) * M (q i) i j * if q j = q i then x j else 0) = … -/ simp [eq_comm]

theorem RDM.sos {Z γ Γ} (h : RDM (ι := ι) Z γ Γ) (inj : Function.Injective p) {G : A → ι → ι → ι → ι → ℝ} {K Q S : ι → ι → ι → ι → ℝ} {W : A → ℝ}
    (hG : ∀ q, NN fun i j : ι × ι => G q i.1 i.2 j.1 j.2 + W q) (hQ : NN fun i j : ι × ι => Q i.1 i.2 j.1 j.2)
    (hP : NN fun i j : ι × ι => S i.1 i.2 j.1 j.2 + S i.2 i.1 j.1 j.2 - K j.1 i.1 i.2 j.2 - Q i.1 i.2 j.1 j.2)
    (odd : ∀ q a b c d, G q c a b d + G (-q) d b a c = K c a b d + K d b a c) :
    0 ≤ CS p (fun a b c d => W (p c - p a) * Γ a b c d) + ∑ a, ∑ c, (γ a a * (G (p c - p a) c a c a + W (p c - p a)
      - (Q a c a c - Q a c c a) - (Q c a c a - Q c a a c)) + Z * (Q a c a c - Q a c c a)) := by
  have l1 : 0 ≤ CS p fun a b c d => (S a b c d + S b a c d - K c a b d - Q a b c d) * Γ a b c d := by
    simpa only [CS, Fintype.sum_prod_type, ite_mul, zero_mul] using h.P _ (NN.block (fun i : ι × ι => p i.1 + p i.2) fun _ => hP)
  have l2 : 0 ≤ CS p (fun a b c d => Q a b c d * Γ a b c d) + ∑ a, ∑ c, (Q a c a c - Q a c c a) * (Z - γ a a - γ c c) := by
    refine (h.Q _ (NN.block (fun i : ι × ι => p i.1 + p i.2) fun _ => hQ)).trans_eq ?_
    --> ⊢ ∑ i, ∑ j, (if p i.1 + p i.2 = p j.1 + p j.2 then Q i.1 i.2 j.1 j.2 else 0) * (fun i j => Γ i.1 i.2 j.1 j.2 + (dl i.1 j.1 * (dl i.2 j.2 * Z - γ i.2 j.2) - dl i.1 j.2 * (dl i.2 j.1 * Z - γ i.2 j.1) - dl i.2 j.2 * γ i.1 j.1 + dl i.2 j.1 * γ i.1 j.2)) i j = …
    simp only [Fintype.sum_prod_type, mul_add _ (Γ _ _ _ _), sum_add_distrib]; congr 1
    --> ⊢ ∑ x, ∑ x_1, ∑ x_2, ∑ x_3, (if p x + p x_1 = p x_2 + p x_3 then Q x x_1 x_2 x_3 else 0) * Γ x x_1 x_2 x_3 = CS p …
    · simp only [CS, ite_mul, zero_mul]
    --> ⊢ ∑ x, ∑ x_1, ∑ x_2, ∑ x_3, (if p x + p x_1 = p x_2 + p x_3 then Q x x_1 x_2 x_3 else 0) * (dl x x_2 * (dl x_1 x_3 * Z - γ x_1 x_3) - dl x x_3 * (dl x_1 x_2 * Z - γ x_1 x_2) - dl x_1 x_3 * γ x x_2 + dl x_1 x_2 * γ x x_3) = …
    refine sum_congr rfl fun a _ => sum_congr rfl fun b _ => ?_
    --> a : ι;  x✝¹ : a ∈ univ;  b : ι;  x✝ : b ∈ univ
    --> ⊢ ∑ x, ∑ x_1, (if p a + p b = p x + p x_1 then Q a b x x_1 else 0) * (dl a x * (dl b x_1 * Z - γ b x_1) - dl a x_1 * (dl b x * Z - γ b x) - dl b x_1 * γ a x + dl b x * γ a x_1) = (Q a b a b - Q a b b a) * (Z - γ a a - γ b b)
    simp only [mul_add, mul_sub (ite _ _ _), sum_add_distrib, sum_sub_distrib, mul_left_comm (ite _ _ _) (dl _ _)]
    have s (a : ι) (F : ι → ℝ) : ∑ c, dl a c * F c = F a := by simp [dl]
    have e1 (c) : p a + p b = p c + p a ↔ b = c := by rw [add_comm]; /-> ⊢ p b + p a = p c + p a ↔ b = c -/ simp [inj.eq_iff]
    have e2 (c) : p a + p b = p b + p c ↔ a = c := by rw [add_comm]; /-> ⊢ p b + p a = p b + p c ↔ a = c -/ simp [inj.eq_iff]
    simp only [← mul_sum, s]; simp [inj.eq_iff, e1, e2, dl]; /-> ⊢ Q a b a b * Z - Q a b a b * γ b b - (Q a b b a * Z - Q a b b a * γ b b) - Q a b a b * γ a a + Q a b b a * γ a a = … -/ ring
  have l3 : 0 ≤ CS p (fun a b c d => (G (p c - p a) c a b d + W (p c - p a)) * Γ a b c d) + ∑ a, ∑ c, γ a a * (G (p c - p a) c a c a + W (p c - p a)) := by
    refine (h.G _ (NN.block (fun i : ι × ι => p i.1 - p i.2) hG)).trans_eq ?_
    --> ⊢ ∑ i, ∑ j, (if p i.1 - p i.2 = p j.1 - p j.2 then G (p i.1 - p i.2) i.1 i.2 j.1 j.2 + W (p i.1 - p i.2) else 0) * (fun i j => Γ i.2 j.1 i.1 j.2 + dl j.1 i.1 * γ i.2 j.2) i j = …
    simp only [Fintype.sum_prod_type, mul_add _ (Γ _ _ _ _), sum_add_distrib]; congr 1 <;> rw [sum_comm] <;> refine sum_congr rfl fun a _ => ?_
    --> a : ι;  x✝ : a ∈ univ
    --> ⊢ ∑ x, ∑ x_1, ∑ x_2, (if p x - p a = p x_1 - p x_2 then G (p x - p a) x a x_1 x_2 + W (p x - p a) else 0) * Γ a x_1 x x_2 = ∑ b, ∑ c, ∑ d, if p a + p b = p c + p d then (fun a b c d => …) a b c d else 0
    · rw [sum_comm]; simp only [ite_mul, zero_mul]; congr! 4; /-> a✝² : x✝² ∈ univ;  a✝¹ : x✝¹ ∈ univ;  a✝ : x✝ ∈ univ  ⊢ p x✝¹ - p a = p x✝² - p x✝ ↔ p a + p x✝² = p x✝¹ + p x✝ -/ grind
    --> a : ι;  x✝ : a ∈ univ
    --> ⊢ ∑ x, ∑ x_1, ∑ x_2, (if p x - p a = p x_1 - p x_2 then G (p x - p a) x a x_1 x_2 + W (p x - p a) else 0) * (dl x_1 x * γ a x_2) = …
    · simp only [mul_left_comm (ite _ _ _) (dl _ _), ← mul_sum _ _ (dl _ _)]; /-> ⊢ ∑ x, ∑ x_1, dl x_1 x * ∑ i, (if p x - p a = p x_1 - p i then G (p x - p a) x a x_1 i + W (p x - p a) else 0) * γ a i = … -/ simp [dl, inj.eq_iff, mul_comm]
  have z1 := CS_add p (fun a b c d => (G (p c - p a) c a b d - K c a b d) * Γ a b c d) fun a b c d => (G (p d - p b) d b a c - K d b a c) * Γ b a d c
  --> z1 : (CS p fun a b c d => (G (p c - p a) c a b d - K c a b d) * Γ a b c d + (G (p d - p b) d b a c - K d b a c) * Γ b a d c) = (CS p fun a b c d => (G (p c - p a) c a b d - K c a b d) * Γ a b c d) + CS p fun a b c d => (G (p d - p b) d b a c - K d b a c) * Γ b a d c
  rw [CS_swap1 p fun a b c d => (G (p d - p a) d a b c - K d a b c) * Γ a b d c, CS_swap2 p fun a b c d => (G (p c - p a) c a b d - K c a b d) * Γ a b c d,
    CS_congr p (G := fun _ _ _ _ => 0) fun a b c d e => by
      --> z1 : … = … + CS p fun a b c d => (G (p c - p a) c a b d - K c a b d) * Γ a b c d;  a b c d : ι
      --> e : p a + p b = p c + p d
      --> ⊢ (G (p c - p a) c a b d - K c a b d) * Γ a b c d + (G (p d - p b) d b a c - K d b a c) * Γ b a d c = 0
      rw [h.a1 a b, h.a2 a b c d, show p d - p b = -(p c - p a) by grind]; linear_combination Γ a b c d * odd (p c - p a) a b c d] at z1
  --> z1 : (CS p fun x x_1 x_2 x_3 => 0) = … + CS p fun a b c d => (G (p c - p a) c a b d - K c a b d) * Γ a b c d
  have z2 := CS_swap1 p fun a b c d => S a b c d * Γ a b c d
  --> z2 : (CS p fun a b c d => S b a c d * Γ b a c d) = CS p fun a b c d => S a b c d * Γ a b c d
  have z3 := CS_congr p (F := fun a b c d => (S a b c d + S b a c d - K c a b d - Q a b c d) * Γ a b c d + Q a b c d * Γ a b c d + (G (p c - p a) c a b d + W (p c - p a)) * Γ a b c d + S b a c d * Γ b a c d)
    (G := fun a b c d => W (p c - p a) * Γ a b c d + (G (p c - p a) c a b d - K c a b d) * Γ a b c d + S a b c d * Γ a b c d) fun a b c d _ => by rw [h.a1 a b]; /-> a b c d : ι;  x✝ : p a + p b = p c + p d  ⊢ (S a b c d + S b a c d - K c a b d - Q a b c d) * Γ a b c d + Q a b c d * Γ a b c d + (G (p c - p a) c a b d + W (p c - p a)) * Γ a b c d + S b a c d * -Γ a b c d = W (p c - p a) * Γ a b c d + (G (p c - p a) c a b d - K c a b d) * Γ a b c d + S a b c d * Γ a b c d -/ ring
  --> z3 : (CS p fun a b c d => (S a b c d + S b a c d - K c a b d - Q a b c d) * Γ a b c d + Q a b c d * Γ a b c d + (G (p c - p a) c a b d + W (p c - p a)) * Γ a b c d + S b a c d * Γ b a c d) = CS p fun a b c d => W (p c - p a) * Γ a b c d + (G (p c - p a) c a b d - K c a b d) * Γ a b c d + S a b c d * Γ a b c d
  simp only [CS_add] at z3
  --> z3 : ((((CS p fun a b c d => …) + CS p fun a b c d => Q a b c d * Γ a b c d) + CS p fun a b c d => …) + CS p fun a b c d => S b a c d * Γ b a c d) = ((CS p fun a b c d => W (p c - p a) * Γ a b c d) + CS p fun a b c d => …) + CS p fun a b c d => S a b c d * Γ a b c d
  have z4 : CS p (fun _ _ _ _ => 0) = 0 := by simp [CS]
  --> z4 : (CS p fun x x_1 x_2 x_3 => 0) = 0
  have z5 := sum_comm (s := univ) (t := univ) (f := fun a c => (Q a c a c - Q a c c a) * γ c c)
  --> z5 : ∑ x, ∑ y, (Q x y x y - Q x y y x) * γ y y = ∑ y, ∑ x, (Q x y x y - Q x y y x) * γ y y
  have z6 (a c) : γ a a * (G (p c - p a) c a c a + W (p c - p a) - (Q a c a c - Q a c c a) - (Q c a c a - Q c a a c)) + Z * (Q a c a c - Q a c c a) =
    (Q a c a c - Q a c c a) * (Z - γ a a - γ c c) + γ a a * (G (p c - p a) c a c a + W (p c - p a)) + (Q a c a c - Q a c c a) * γ c c - (Q c a c a - Q c a a c) * γ a a := by ring
  simp only [z6]; simp only [sum_add_distrib, sum_sub_distrib]; /-> ⊢ 0 ≤ … + (∑ x, ∑ x_1, (Q x x_1 x x_1 - Q x x_1 x_1 x) * (Z - γ x x - γ x_1 x_1) + ∑ x, ∑ x_1, γ x x * (G (p x_1 - p x) x_1 x x_1 x + W (p x_1 - p x)) + ∑ x, ∑ x_1, (Q x x_1 x x_1 - Q x x_1 x_1 x) * γ x_1 x_1 - ∑ x, ∑ x_1, (Q x_1 x x_1 x - Q x_1 x x x_1) * γ x x) -/ linarith

end Gas
end

/-! From a wavefunction in a cube to density matrices on finitely many plane waves. -/
noncomputable section
namespace Gas
open MeasureTheory Real Filter Finset
open scoped RealInnerProductSpace ComplexConjugate

abbrev Z3 := Fin 3 → ℤ
def zp : Z3 →+ Space := .mk' (fun m => WithLp.toLp 2 fun k => (m k : ℝ)) fun a b => by ext; simp
@[simp] lemma zp_apply (m k) : zp m k = m k := rfl

section
attribute [local instance] instMeasureSpaceUnitAddCircle instIsProbabilityMeasureUnitAddCircleVolume
open UnitAddTorus in
lemma parseval0 {d : Type} [Fintype d] (F : Bool → (d → ℝ) → ℂ) (c : ∀ b, Continuous (F b)) (s : ∀ b x, F b x ≠ 0 → x ∈ Set.Icc 0 1) :
    HasSum (fun m : d → ℤ => conj (∫ x, Complex.exp ((-(2 * π) * ∑ i, (m i : ℝ) * x i : ℝ) * Complex.I) * F false x) *
      ∫ x, Complex.exp ((-(2 * π) * ∑ i, (m i : ℝ) * x i : ℝ) * Complex.I) * F true x) (∫ x, conj (F false x) * F true x) := by
  set E := measurableEquivPiIoc (fun _ : d => (0 : ℝ))
  have lp (b) : MemLp (fun t => F b (E t).1) 2 volume := by
    obtain ⟨B, h⟩ := (c b).bounded_above_of_compact_support (.of_support_subset_isCompact isCompact_Icc (s b))
    --> B : ℝ;  h : ∀ (x : d → ℝ), ‖F b x‖ ≤ B
    exact .of_bound ((c b).measurable.comp (measurable_subtype_coe.comp E.measurable)).aestronglyMeasurable B (ae_of_all _ fun _ => h _)
  have cv (G : (d → ℝ) → ℂ) (s : ∀ x, G x ≠ 0 → x ∈ Set.Icc 0 1) : ∫ x, G x = ∫ t, G (E t).1 := by
    rw [integral_preimage _ fun _ => 0, ← setIntegral_eq_integral_of_forall_compl_eq_zero fun x => not_imp_comm.1 (s x),
      ← setIntegral_congr_set (μ := volume) Measure.univ_pi_Ioc_ae_eq_Icc, eq_comm, setIntegral_congr_fun (g := G) (f := fun x => G (E fun i => x i).1) (s := {x | ∀ i, x i ∈ Set.Ioc (0 : ℝ) (0 + 1)}) (by measurability) fun x hx => congr_arg (fun z => G z.1) (E.apply_symm_apply ⟨x, hx⟩)]
    --> ⊢ ∫ (x : d → ℝ) in {x | ∀ (i : d), x i ∈ Set.Ioc 0 (0 + 1)}, G x = ∫ (x : d → ℝ) in Set.univ.pi fun i => Set.Ioc (0 i) (1 i), G x
    congr 2; ext; /-> x✝ : d → ℝ  ⊢ x✝ ∈ {x | ∀ (i : d), x i ∈ Set.Ioc 0 (0 + 1)} ↔ x✝ ∈ Set.univ.pi fun i => Set.Ioc (0 i) (1 i) -/ simp
  have co (b m) : ∫ x, Complex.exp ((-(2 * π) * ∑ i, ((m i : ℤ) : ℝ) * x i : ℝ) * Complex.I) * F b x = mFourierCoeff (lp b).toLp m := by
    rw [cv _ fun x h => s b x (right_ne_zero_of_mul h)]
    --> ⊢ ∫ (t : UnitAddTorus d), Complex.exp (↑(-(2 * π) * ∑ i, ↑(m i) * ↑(E t) i) * Complex.I) * F b ↑(E t) = …
    refine integral_congr_ae ((lp b).coeFn_toLp.mono fun t h => ?_)
    --> t : UnitAddTorus d;  h : ↑↑(MemLp.toLp (fun t => F b ↑(E t)) ⋯) t = (fun t => F b ↑(E t)) t
    --> ⊢ (fun t => …) t = (fun t => (mFourier (-m)) t • ↑… t) t
    obtain ⟨x, rfl⟩ := E.symm.surjective t
    --> x : { x // ∀ (i : d), x i ∈ Set.Ioc 0 (0 + 1) }
    --> h : ↑↑(MemLp.toLp (fun t => F b ↑(E t)) ⋯) (E.symm x) = (fun t => F b ↑(E t)) (E.symm x)
    --> ⊢ … (E.symm x) = … (E.symm x)
    simp only [h, E.apply_symm_apply, smul_eq_mul]; congr 1
    --> ⊢ Complex.exp (↑(-(2 * π) * ∑ x_1, ↑(m x_1) * ↑x x_1) * Complex.I) = (mFourier (-m)) (E.symm x)
    change _ = ∏ i, fourier (-m i) (x.1 i : UnitAddCircle)
    --> ⊢ Complex.exp (↑(-(2 * π) * ∑ x_1, ↑(m x_1) * ↑x x_1) * Complex.I) = ∏ i, (fourier (-m i)) ↑(↑x i)
    simp only [fourier_coe_apply, ← Complex.exp_sum]; push_cast; simp only [mul_sum, sum_mul]; congr! 2; /-> x✝ : d;  a✝ : x✝ ∈ univ  ⊢ -(2 * ↑π) * (↑(m x✝) * ↑(↑x x✝)) * Complex.I = 2 * ↑π * Complex.I * -↑(m x✝) * ↑(↑x x✝) / 1 -/ ring
  simp only [co]
  --> ⊢ HasSum (fun m => (starRingEnd ℂ) (mFourierCoeff (↑↑(MemLp.toLp (fun t => F false ↑(E t)) ⋯)) m) * mFourierCoeff (↑↑(MemLp.toLp (fun t => F true ↑(E t)) ⋯)) m) …
  convert hasSum_prod_mFourierCoeff (lp false).toLp (lp true).toLp using 1
  --> ⊢ ∫ (x : d → ℝ), … = ∫ (t : UnitAddTorus d), (starRingEnd ℂ) (↑↑(MemLp.toLp (fun t => F false ↑(E t)) ⋯) t) * ↑↑(MemLp.toLp (fun t => F true ↑(E t)) ⋯) t
  rw [cv _ fun x h => s _ x (right_ne_zero_of_mul h)]
  --> ⊢ ∫ (t : UnitAddTorus d), (starRingEnd ℂ) (F false ↑(E t)) * F true ↑(E t) = …
  exact integral_congr_ae (by filter_upwards [(lp false).coeFn_toLp, (lp true).coeFn_toLp] with t a b; /-> t : UnitAddTorus d;  a : ↑↑(MemLp.toLp (fun t => F false ↑(E t)) ⋯) t = F false ↑(E t);  b : ↑↑(MemLp.toLp (fun t => F true ↑(E t)) ⋯) t = F true ↑(E t)  ⊢ (starRingEnd ℂ) (F false ↑(E t)) * F true ↑(E t) = (starRingEnd ℂ) (↑↑(MemLp.toLp (fun t => F false ↑(E t)) ⋯) t) * ↑↑(MemLp.toLp (fun t => F true ↑(E t)) ⋯) t -/ rw [a, b])
end

variable {N : ℕ}
def ph (m : Fin N → Z3) : (Fin N → Space) →L[ℝ] ℝ := ∑ i, (innerSL ℝ ((2 * π) • zp (m i))).comp (.proj i)
lemma ph_apply (m : Fin N → Z3) (x) : ph m x = ∑ i, ⟪(2 * π) • zp (m i), x i⟫ := by simp [ph, inner_smul_left]
def wv (m : Fin N → Z3) (x : Fin N → Space) : ℂ := Complex.exp ((-ph m x : ℝ) * Complex.I)
@[fun_prop] lemma wv_cont (m : Fin N → Z3) : Continuous (wv m) := by unfold wv; /-> ⊢ Continuous fun x => Complex.exp (↑(-(ph m) x) * Complex.I) -/ fun_prop
def cf (F : (Fin N → Space) → ℂ) (m : Fin N → Z3) : ℂ := ∫ x, wv m x * F x
def InCell (F : (Fin N → Space) → ℂ) : Prop := Continuous F ∧ ∀ x, F x ≠ 0 → ∀ i k, x i k ∈ Set.Icc 0 1

lemma parseval {F G : (Fin N → Space) → ℂ} (f : InCell F) (g : InCell G) : HasSum (fun m => conj (cf F m) * cf G m) (∫ x, conj (F x) * G x) := by
  let e : (Fin N × Fin 3 → ℝ) ≃ᵐ (Fin N → Space) := (MeasurableEquiv.curry _ _ _).trans (.piCongrRight fun _ => .toLp 2 _)
  have m1 : MeasurePreserving (MeasurableEquiv.curry (Fin N) (Fin 3) ℝ).symm := ⟨by fun_prop, (Measure.pi_eq fun s _ => by
    --> s : Fin N × Fin 3 → Set ℝ;  x✝ : ∀ (i : Fin N × Fin 3), MeasurableSet (s i)
    --> ⊢ (Measure.map (⇑(MeasurableEquiv.curry (Fin N) (Fin 3) ℝ).symm) volume) (Set.univ.pi s) = ∏ i, volume (s i)
    rw [MeasurableEquiv.map_apply, show (MeasurableEquiv.curry (Fin N) (Fin 3) ℝ).symm ⁻¹' Set.univ.pi s = Set.univ.pi fun i => Set.univ.pi fun k => s (i, k) by ext; /-> x✝ : Fin N → Fin 3 → ℝ  ⊢ x✝ ∈ … ↔ x✝ ∈ … -/ simp [MeasurableEquiv.coe_curry_symm]]
    --> ⊢ volume (Set.univ.pi fun i => Set.univ.pi fun k => s (i, k)) = ∏ i, volume (s i)
    simp only [volume_pi_pi, Fintype.prod_prod_type]).symm⟩
  have mp : MeasurePreserving e := (volume_preserving_pi fun _ => PiLp.volume_preserving_toLp (Fin 3)).comp m1.symm
  have ea (x) : e x = fun i => WithLp.toLp 2 fun k => x (i, k) := rfl
  have ec : Continuous e := by rw [funext ea]; /-> ⊢ Continuous fun x i => WithLp.toLp 2 fun k => x (i, k) -/ fun_prop
  have := parseval0 (fun b x => cond b G F (e x)) (by rintro (_ | _); exacts [f.1.comp ec, g.1.comp ec]) fun b x h => by
    --> b : Bool;  x : Fin N × Fin 3 → ℝ;  h : (bif b then G else F) (e x) ≠ 0  ⊢ x ∈ Set.Icc 0 1
    have : ∀ i k, e x i k ∈ Set.Icc 0 1 := by cases b; /-> h : (bif false then G else F) (e x) ≠ 0 -/ exacts [f.2 _ h, g.2 _ h]
    exact ⟨fun i => (this i.1 i.2).1, fun i => (this i.1 i.2).2⟩
  --> this : HasSum (fun m => (starRingEnd ℂ) (∫ (x : Fin N × Fin 3 → ℝ), Complex.exp (↑(-(2 * π) * ∑ i, ↑(m i) * x i) * Complex.I) * (bif false then G else F) (e x)) * ∫ (x : Fin N × Fin 3 → ℝ), Complex.exp (↑(-(2 * π) * ∑ i, ↑(m i) * x i) * Complex.I) * (bif true then G else F) (e x)) (∫ (x : Fin N × Fin 3 → ℝ), (starRingEnd ℂ) ((bif false then G else F) (e x)) * (bif true then G else F) (e x))
  have w (m x) : wv (Equiv.curry _ _ _ m) (e x) = Complex.exp ((-(2 * π) * ∑ i, ((m i : ℤ) : ℝ) * x i : ℝ) * Complex.I) := by
    rw [wv, ph_apply]; congr 3
    --> ⊢ -∑ i, ⟪(2 * π) • zp ((Equiv.curry (Fin N) (Fin 3) ℤ) m i), e x i⟫ = -(2 * π) * ∑ i, ↑(m i) * x i
    simp only [real_inner_smul_left, ← mul_sum, neg_mul, Fintype.sum_prod_type]; /-> ⊢ -(2 * π * ∑ i, ⟪…, e x i⟫) = -(2 * π * ∑ x_1, ∑ y, ↑(m (x_1, y)) * x (x_1, y)) -/ simp [PiLp.inner_apply, ea, mul_comm]
  --> w : ∀ (m : Fin N × Fin 3 → ℤ) (x : Fin N × Fin 3 → ℝ), wv ((Equiv.curry (Fin N) (Fin 3) ℤ) m) (e x) = Complex.exp (↑(-(2 * π) * ∑ i, ↑(m i) * x i) * Complex.I)
  rw [← (Equiv.curry (Fin N) (Fin 3) ℤ).hasSum_iff]
  --> ⊢ HasSum (… ∘ ⇑(Equiv.curry (Fin N) (Fin 3) ℤ)) …
  simp only [Function.comp_def, cf, ← mp.integral_comp', w]; /-> ⊢ HasSum (fun x => (starRingEnd ℂ) (∫ (x_1 : Fin N × Fin 3 → ℝ), Complex.exp (↑(-(2 * π) * ∑ i, ↑(x i) * x_1 i) * Complex.I) * F (e x_1) ∂volume) * ∫ (x_1 : Fin N × Fin 3 → ℝ), Complex.exp (↑(-(2 * π) * ∑ i, ↑(x i) * x_1 i) * Complex.I) * G (e x_1) ∂volume) (∫ (x : Fin N × Fin 3 → ℝ), (starRingEnd ℂ) (F (e x)) * G (e x) ∂volume) -/ exact this

variable {ψ : (Fin N → Space) → ℝ}
lemma cf_anti (h : Anti ψ) (σ : Equiv.Perm (Fin N)) (m) : cf (ψ ·) (m ∘ σ) = sg σ * cf (ψ ·) m := by
  rw [cf, cf, ← integral_perm σ, ← integral_const_mul]; refine integral_congr_ae (ae_of_all _ fun x => ?_)
  --> x : Fin N → Space
  --> ⊢ (fun x => wv (m ∘ ⇑σ) (x ∘ ⇑σ) * ↑(ψ (x ∘ ⇑σ))) x = (fun a => ↑(sg σ) * (wv m a * ↑(ψ a))) x
  simp only [h σ x, wv, ph_apply, Function.comp_apply, Equiv.sum_comp σ fun i => ⟪(2 * π) • zp (m i), x i⟫]; push_cast; /-> ⊢ Complex.exp ((-∑ i, ↑⟪(2 * π) • zp (m i), x i⟫) * Complex.I) * (↑(sg σ) * ↑(ψ x)) = ↑(sg σ) * (Complex.exp ((-∑ i, ↑⟪(2 * π) • zp (m i), x i⟫) * Complex.I) * ↑(ψ x)) -/ ring

lemma cf_deriv (h : St ψ) (v m) : cf (fderiv ℝ ψ · v) m = ph m v * Complex.I * cf (ψ ·) m := by
  have d1 (x) : HasFDerivAt (wv m) _ x := ((Complex.ofRealCLM.hasFDerivAt.comp x (ph m).hasFDerivAt.neg).mul_const Complex.I).cexp
  --> d1 : ∀ (x : Fin N → Space), HasFDerivAt (wv m) (Complex.exp ((⇑Complex.ofRealCLM ∘ (-⇑(ph m))) x * Complex.I) • Complex.I • Complex.ofRealCLM ∘SL (-ph m)) x
  have d2 (x) : HasFDerivAt (fun x => (ψ x : ℂ)) _ x := Complex.ofRealCLM.hasFDerivAt.comp x (h.diff x).hasFDerivAt
  --> d2 : ∀ (x : Fin N → Space), HasFDerivAt (fun x => ↑(ψ x)) (Complex.ofRealCLM ∘SL fderiv ℝ ψ x) x
  have e1 (x) : fderiv ℝ (wv m) x v = -(ph m v * Complex.I) * wv m x := by rw [(d1 x).fderiv]; simp [wv]; /-> ⊢ Complex.exp (-(↑((ph m) x) * Complex.I)) * (Complex.I * ↑((ph m) v)) = ↑((ph m) v) * Complex.I * Complex.exp (-(↑((ph m) x) * Complex.I)) -/ ring
  have e2 (x) : fderiv ℝ (fun x => (ψ x : ℂ)) x v = fderiv ℝ ψ x v := by rw [(d2 x).fderiv]; /-> ⊢ (Complex.ofRealCLM ∘SL fderiv ℝ ψ x) v = ↑((fderiv ℝ ψ x) v) -/ rfl
  have i {f : (Fin N → Space) → ℝ} (c : Continuous f) (s : HasCompactSupport f) : Integrable fun x => wv m x * f x :=
    Continuous.integrable_of_hasCompactSupport (by fun_prop) (s.comp_left Complex.ofReal_zero).mul_left
  have := integral_mul_fderiv_eq_neg_fderiv_mul_of_integrable (μ := volume) (f := wv m) (g := fun x => (ψ x : ℂ)) (v := v)
    (by simpa only [e1, mul_assoc] using (i h.cont h.cpt).const_mul (-(ph m v * Complex.I))) (by simpa only [e2] using i (h.dcont v) (h.cpt.fderiv_apply ℝ v)) (i h.cont h.cpt)
    (fun x _ => (d1 x).differentiableAt) fun x _ => (d2 x).differentiableAt
  --> this : ∫ (x : Fin N → Space), wv m x * (fderiv ℝ (fun x => ↑(ψ x)) x) v = -∫ (x : Fin N → Space), (fderiv ℝ (wv m) x) v * ↑(ψ x)
  simpa [e1, e2, cf, mul_assoc, integral_const_mul, integral_neg] using this

lemma trunc_lim {F : (Fin N → Z3) → (Fin N → Z3) → ℝ} {s a} (h : HasSum (fun m => F m (m + s)) a) :
    Tendsto (fun Λ : Finset Z3 => ∑ m : Fin N → Λ, ∑ n : Fin N → Λ, if Subtype.val ∘ n = Subtype.val ∘ m + s then F (Subtype.val ∘ m) (Subtype.val ∘ n) else 0) atTop (nhds a) := by
  have e (Λ : Finset Z3) (G : (Fin N → Z3) → ℝ) : ∑ m : Fin N → Λ, G (Subtype.val ∘ m) = ∑ m ∈ Fintype.piFinset fun _ => Λ, G m :=
    sum_bij (fun m _ => Subtype.val ∘ m) (by simp) (fun _ _ _ _ h => Subtype.val_injective.comp_left h)
      (fun m h => ⟨fun i => ⟨m i, Fintype.mem_piFinset.1 h i⟩, by simp, rfl⟩) (by simp)
  --> e : ∀ (Λ : Finset Z3) (G : (Fin N → Z3) → ℝ), ∑ m, G (Subtype.val ∘ m) = ∑ m ∈ Fintype.piFinset fun x => Λ, G m
  refine (h.comp (f := fun Λ : Finset Z3 => (Fintype.piFinset fun _ => Λ).filter fun m => m + s ∈ Fintype.piFinset fun _ => Λ) (x := atTop) (tendsto_atTop.2 fun S => ?_)).congr fun Λ => ?_
  --> S : Finset (Fin N → Z3)
  --> ⊢ ∀ᶠ (a : Finset Z3) in atTop, S ⊆ {m ∈ Fintype.piFinset fun x => a | m + s ∈ Fintype.piFinset fun x => a}
  · have k (a : Z3) : ∀ᶠ Λ : Finset Z3 in atTop, a ∈ Λ := (eventually_ge_atTop {a}).mono (by simp)
    exact (eventually_all_finset S).2 fun m _ => by
      --> m : Fin N → Z3;  x✝ : m ∈ S
      --> ⊢ ∀ᶠ (x : Finset Z3) in atTop, m ∈ {m ∈ Fintype.piFinset fun x_1 => x | m + s ∈ Fintype.piFinset fun x_1 => x}
      simp only [mem_filter, Fintype.mem_piFinset]; /-> ⊢ ∀ᶠ (x : Finset Z3) in atTop, (∀ (a : Fin N), m a ∈ x) ∧ ∀ (a : Fin N), (m + s) a ∈ x -/ exact (eventually_all.2 fun _ => k _).and (eventually_all.2 fun _ => k _)
  --> Λ : Finset Z3
  --> ⊢ ((fun s_1 => ∑ b ∈ s_1, (fun m => F m (m + s)) b) ∘ fun Λ => {m ∈ Fintype.piFinset fun x => Λ | m + s ∈ Fintype.piFinset fun x => Λ}) Λ = …
  · simp only [Function.comp_apply, sum_filter]; rw [← e]
    --> ⊢ (∑ m, if Subtype.val ∘ m + s ∈ Fintype.piFinset fun x => Λ then F (Subtype.val ∘ m) (Subtype.val ∘ m + s) else 0) = …
    exact sum_congr rfl fun m _ => by rw [e Λ fun n => if n = _ then F _ n else 0, sum_ite_eq']

/-- The structure factor without its self term, times the number of electrons. -/
def SF (ψ : (Fin N → Space) → ℝ) (q : Space) : ℝ := ∑ i, ∑ j ∈ univ.erase i, ∫ x, ψ x ^ 2 * cos ⟪q, x i - x j⟫

lemma SF_eq {ψ : (Fin (N + 2) → Space) → ℝ} (h : Anti ψ) (q) : SF ψ q = (N + 2) * (N + 1) * ∫ x, ψ x ^ 2 * cos ⟪q, x 0 - x 1⟫ := by
  rw [SF, sum_congr rfl fun i _ => sum_congr (g := fun _ => ∫ x, ψ x ^ 2 * cos ⟪q, x 0 - x 1⟫) rfl fun j hj => ?_]
  --> ⊢ ∑ i, ∑ x ∈ univ.erase i, … = (↑N + 2) * (↑N + 1) * ∫ (x : Fin (N + 2) → Space), ψ x ^ 2 * cos ⟪q, x 0 - x 1⟫
  · simp [mul_assoc]
  --> i : Fin (N + 2);  x✝ : i ∈ univ;  j : Fin (N + 2);  hj : j ∈ univ.erase i
  --> ⊢ ∫ (x : Fin (N + 2) → Space), ψ x ^ 2 * cos ⟪q, x i - x j⟫ = …
  obtain ⟨σ, rfl, rfl⟩ : ∃ σ : Equiv.Perm (Fin (N + 2)), σ 0 = i ∧ σ 1 = j :=
    ⟨Equiv.swap 0 i * Equiv.swap 1 (Equiv.swap 0 i j), by
      --> ⊢ (Equiv.swap 0 i * Equiv.swap 1 ((Equiv.swap 0 i) j)) 0 = i
      rw [Equiv.Perm.mul_apply, Equiv.swap_apply_of_ne_of_ne (x := 0) (by simp) (by rw [Ne, eq_comm, Equiv.swap_apply_eq_iff]; simpa using hj)]; simp, by simp⟩
  --> ⊢ ∫ (x : Fin (N + 2) → Space), ψ x ^ 2 * cos ⟪q, x (σ 0) - x (σ 1)⟫ = …
  rw [← integral_perm σ fun x => ψ x ^ 2 * cos ⟪q, x 0 - x 1⟫]; /-> ⊢ … = ∫ (x : Fin (N + 2) → Space), ψ (x ∘ ⇑σ) ^ 2 * cos ⟪q, (x ∘ ⇑σ) 0 - (x ∘ ⇑σ) 1⟫ -/ simp [h σ, mul_pow, sg_sq]

theorem torus1 {ψ : (Fin (N + 2) → Space) → ℝ} {T w ρ} (h : WF ψ T w ρ) (ha : Anti ψ) (hs : ∀ x, ψ x ≠ 0 → ∀ i, x i ∈ cube 0 1)
    {W : Z3 → ℝ} {S : Finset Z3} {B u v : ℝ}
    (H : ∀ᶠ Λ : Finset Z3 in atTop, ∀ Z γ Γ, RDM (ι := Λ) Z γ Γ → B * Z ≤ ∑ a : Λ, (u * ‖(2 * π) • zp a‖ ^ 2 + v) * γ a a +
      CS Subtype.val fun a b c d : Λ => (if c.1 - a.1 ∈ S then W (c.1 - a.1) else 0) * Γ a b c d) :
    B ≤ u * (2 * T) + v * (N + 2) + ∑ q ∈ S, W q * SF ψ ((2 * π) • zp q) := by
  have sup : tsupport ψ ⊆ {x | ∀ i k, x i k ∈ Set.Icc (0 : ℝ) 1} := closure_minimal (fun x hx i k => ⟨(hs x hx i k).1, by simpa using (hs x hx i k).2.le⟩)
    (by simp only [Set.setOf_forall]; /-> ⊢ IsClosed (⋂ i, ⋂ i_1, {x | (x i).ofLp i_1 ∈ Set.Icc 0 1}) -/ exact isClosed_iInter fun i => isClosed_iInter fun k => isClosed_Icc.preimage (by fun_prop))
  have hc := h.cont
  --> hc : Continuous ψ
  have c0 : InCell fun x => (ψ x : ℂ) := ⟨by fun_prop, fun x hx => sup (subset_tsupport _ (by simpa using hx))⟩
  have sq' {f : (Fin (N + 2) → Space) → ℝ} (c : InCell fun x => (f x : ℂ)) : HasSum (fun m => ‖cf (f ·) m‖ ^ 2) (∫ x, f x ^ 2) := by
    have := parseval c c
    --> this : HasSum (fun m => (starRingEnd ℂ) (cf (fun x => ↑(f x)) m) * cf (fun x => ↑(f x)) m) (∫ (x : Fin (N + 2) → Space), (starRingEnd ℂ) ↑(f x) * ↑(f x))
    simp only [Complex.conj_mul', ← Complex.ofReal_pow, integral_complex_ofReal, Complex.hasSum_ofReal] at this; /-> this : HasSum (fun x => ‖cf (fun x => ↑(f x)) x‖ ^ 2) (∫ (x : Fin (N + 2) → Space), ‖↑(f x)‖ ^ 2) -/ simpa using this
  have ca := cf_anti ha
  --> ca : ∀ (σ : Equiv.Perm (Fin (N + 2))) (m : Fin (N + 2) → Z3), cf (fun x => ↑(ψ x)) (m ∘ ⇑σ) = ↑(sg σ) * cf (fun x => ↑(ψ x)) m
  have cd := cf_deriv h.toSt
  --> cd : ∀ (v : Fin (N + 2) → Space) (m : Fin (N + 2) → Z3), cf (fun x => ↑((fderiv ℝ ψ x) v)) m = ↑((ph m) v) * Complex.I * cf (fun x => ↑(ψ x)) m
  have s0 := h.one ▸ sq' c0
  --> s0 : HasSum (fun m => ‖cf (fun x => ↑(ψ x)) m‖ ^ 2) 1
  set c := cf (ψ ·)
  have s1 (i) : HasSum (fun m => ‖(2 * π) • zp (m 0)‖ ^ 2 * ‖c m‖ ^ 2) (∑ k, ∫ x, fderiv ℝ ψ x (dir i k) ^ 2) := by
    have := hasSum_sum (s := univ) fun k _ => sq' (f := (fderiv ℝ ψ · (dir i k))) ⟨Complex.continuous_ofReal.comp (h.dcont _), fun x hx => sup (by
      --> k : Fin 3;  x✝ : k ∈ univ;  x : Fin (N + 2) → Space
      --> hx : (fun x => ↑((fderiv ℝ ψ x) (dir i k))) x ≠ 0  ⊢ x ∈ tsupport ψ
      contrapose! hx; /-> hx : x ∉ tsupport ψ  ⊢ ↑((fderiv ℝ ψ x) (dir i k)) = 0 -/ simp [fderiv_of_notMem_tsupport ℝ hx])⟩
    --> this : HasSum (fun b => ∑ i_1, ‖cf (fun x => ↑((fderiv ℝ ψ x) (dir i i_1))) b‖ ^ 2) (∑ i_1, ∫ (x : Fin (N + 2) → Space), (fderiv ℝ ψ x) (dir i i_1) ^ 2)
    rw [← ((Equiv.swap 0 i).arrowCongr (Equiv.refl Z3)).hasSum_iff]
    --> ⊢ HasSum (… ∘ ⇑(Equiv.arrowCongr (Equiv.swap 0 i) (Equiv.refl Z3))) …
    convert this using 2 with m
    --> m : Fin (N + 2) → Z3  ⊢ … m = ∑ i_1, ‖cf (fun x => ↑((fderiv ℝ ψ x) (dir i i_1))) m‖ ^ 2
    change ‖(2 * π) • zp (m (Equiv.swap 0 i 0))‖ ^ 2 * ‖c (m ∘ Equiv.swap 0 i)‖ ^ 2 = _
    --> ⊢ ‖(2 * π) • zp (m ((Equiv.swap 0 i) 0))‖ ^ 2 * ‖c (m ∘ ⇑(Equiv.swap 0 i))‖ ^ 2 = …
    have p (k) : ph m (dir i k) = ((2 * π) • zp (m i)) k := by
      rw [ph_apply, Fintype.sum_eq_single i fun j n => by simp [dir, n]]; /-> ⊢ ⟪(2 * π) • zp (m i), dir i k i⟫ = ((2 * π) • zp (m i)).ofLp k -/ simp [dir, EuclideanSpace.inner_single_right]
    simp only [ca, cd, p, norm_mul, mul_pow, Complex.norm_real, Real.norm_eq_abs, sq_abs, sg_sq, Complex.norm_I, mul_one, one_mul, Equiv.swap_apply_left, EuclideanSpace.real_norm_sq_eq, sum_mul]
  have eT : (N + 2) * ∑ k, ∫ x, fderiv ℝ ψ x (dir 0 k) ^ 2 = 2 * T := by
    rw [← h.kin]; unfold grad2
    --> ⊢ … = ∫ (x : Fin (N + 2) → Space), ∑ i, ∑ k, (fderiv ℝ ψ x) (dir i k) ^ 2
    rw [integral_finset_sum _ fun i _ => integrable_finset_sum _ fun k _ => h.dint _,
      sum_congr rfl fun i _ => (integral_finset_sum _ fun k _ => h.dint _).trans ((s1 i).unique (s1 0))]; /-> ⊢ … = ∑ i, ∑ k, ∫ (x : Fin (N + 2) → Space), (fderiv ℝ ψ x) (dir 0 k) ^ 2 -/ simp
  set sh := fun q : Z3 => Matrix.vecCons q (Matrix.vecCons (-q) (0 : Fin N → Z3))
  set R := fun m n => (c m).re * (c n).re + (c m).im * (c n).im
  have s2 (q) : HasSum (fun m => R m (m + sh q)) (∫ x, ψ x ^ 2 * cos ⟪(2 * π) • zp q, x 0 - x 1⟫) := by
    convert Complex.hasSum_re (parseval c0 (G := fun x => wv (sh q) x * ψ x) ⟨by fun_prop, fun x hx => c0.2 x (right_ne_zero_of_mul hx)⟩) using 1
    --> ⊢ (fun m => R m (m + sh q)) = fun x => ((starRingEnd ℂ) (cf (fun x => ↑(ψ x)) x) * cf (fun x => wv (sh q) x * ↑(ψ x)) x).re
    · ext m
      --> m : Fin (N + 2) → Z3
      --> ⊢ R m (m + sh q) = ((starRingEnd ℂ) (cf (fun x => ↑(ψ x)) m) * cf (fun x => wv (sh q) x * ↑(ψ x)) m).re
      have : cf (fun x => wv (sh q) x * ψ x) m = c (m + sh q) := by
        simp only [c, cf, ← mul_assoc, wv, ← Complex.exp_add, ph_apply, Pi.add_apply, map_add, smul_add, inner_add_left, sum_add_distrib, neg_add, Complex.ofReal_add, add_mul]
      simp [this, R, c]
    --> ⊢ ∫ (x : Fin (N + 2) → Space), … = (∫ (x : Fin N.succ.succ → Space), (starRingEnd ℂ) ↑(ψ x) * (wv (sh q) x * ↑(ψ x))).re
    · refine Eq.trans ?_ (integral_re (f := fun x => conj (ψ x : ℂ) * (wv (sh q) x * ψ x)) (Continuous.integrable_of_hasCompactSupport (by fun_prop) (h.cpt.comp_left Complex.ofReal_zero).mul_left.mul_left))
      --> ⊢ … = ∫ (x : Fin (N + 2) → Space), RCLike.re ((starRingEnd ℂ) ↑(ψ x) * (wv (sh q) x * ↑(ψ x))) ∂volume
      refine integral_congr_ae (ae_of_all _ fun x => ?_)
      --> x : Fin (N + 2) → Space  ⊢ (fun x => …) x = (fun x => …) x
      have : ph (sh q) x = ⟪(2 * π) • zp q, x 0 - x 1⟫ := by simp [ph_apply, Fin.sum_univ_succ, sh, sub_eq_add_neg, inner_add_right]
      simp only [wv, this, Complex.conj_ofReal, RCLike.re_to_complex, Complex.re_ofReal_mul, Complex.re_mul_ofReal, Complex.exp_ofReal_mul_I_re, cos_neg]; /-> ⊢ ψ x ^ 2 * cos ⟪(2 * π) • zp q, x 0 - x 1⟫ = ψ x * (cos ⟪(2 * π) • zp q, x 0 - x 1⟫ * ψ x) -/ ring
  have t1 := trunc_lim (s := 0) (F := fun m n => ((N + 2) * (u * ‖(2 * π) • zp (m 0)‖ ^ 2 + v) - B) * R m n) (a := u * (2 * T) + v * (N + 2) - B) (by
    --> ⊢ HasSum (fun m => ((↑N + 2) * (u * ‖(2 * π) • zp (m 0)‖ ^ 2 + v) - B) * R m (m + 0)) (u * (2 * T) + v * (↑N + 2) - B)
    convert! ((s1 0).mul_left ((N + 2) * u)).add (s0.mul_left (v * (N + 2) - B)) using 1
    --> ⊢ … = fun b => (↑N + 2) * u * (‖(2 * π) • zp (b 0)‖ ^ 2 * ‖c b‖ ^ 2) + (v * (↑N + 2) - B) * ‖c b‖ ^ 2
    · ext m; simp only [add_zero, Complex.sq_norm, Complex.normSq_apply, R]; /-> m : Fin (N + 2) → Z3  ⊢ … * ((c m).re * (c m).re + (c m).im * (c m).im) = (↑N + 2) * u * (‖(2 * π) • zp (m 0)‖ ^ 2 * ((c m).re * (c m).re + (c m).im * (c m).im)) + (v * (↑N + 2) - B) * ((c m).re * (c m).re + (c m).im * (c m).im) -/ ring
    --> ⊢ u * (2 * T) + v * (↑N + 2) - B = ((↑N + 2) * u * ∑ k, ∫ (x : Fin (N + 2) → Space), (fderiv ℝ ψ x) (dir 0 k) ^ 2) + (v * (↑N + 2) - B) * 1
    · rw [← eT]; /-> ⊢ u * ((↑N + 2) * …) + v * (↑N + 2) - B = ((↑N + 2) * u * ∑ k, ∫ (x : Fin (N + 2) → Space), (fderiv ℝ ψ x) (dir 0 k) ^ 2) + (v * (↑N + 2) - B) * 1 -/ ring)
  --> t1 : Tendsto (fun Λ => ∑ m, ∑ n, if Subtype.val ∘ n = Subtype.val ∘ m + 0 then ((↑N + 2) * (u * ‖(2 * π) • zp ((Subtype.val ∘ m) 0)‖ ^ 2 + v) - B) * R (Subtype.val ∘ m) (Subtype.val ∘ n) else 0) atTop (nhds (u * (2 * T) + v * (↑N + 2) - B))
  have t2 := t1.add (tendsto_finset_sum S fun q _ => ((trunc_lim (s2 q)).const_mul ((N + 2 : ℝ) * (N + 1))).const_mul (W q))
  simp only [← SF_eq ha] at t2
  refine le_of_sub_nonneg ((ge_of_tendsto t2 (H.mono fun Λ H => ?_)).trans_eq (by ring))
  --> Λ : Finset Z3
  --> H : ∀ (Z : ℝ) (γ : ↥Λ → ↥Λ → ℝ) (Γ : ↥Λ → ↥Λ → ↥Λ → ↥Λ → ℝ), RDM Z γ Γ → B * Z ≤ ∑ a, (u * ‖(2 * π) • zp ↑a‖ ^ 2 + v) * γ a a + CS Subtype.val fun a b c d => (if ↑c - ↑a ∈ S then W (↑c - ↑a) else 0) * Γ a b c d
  --> ⊢ 0 ≤ (∑ m, ∑ n, if Subtype.val ∘ n = Subtype.val ∘ m + 0 then ((↑N + 2) * (u * ‖(2 * π) • zp ((Subtype.val ∘ m) 0)‖ ^ 2 + v) - B) * R (Subtype.val ∘ m) (Subtype.val ∘ n) else 0) + ∑ c ∈ S, W c * ((↑N + 2) * (↑N + 1) * ∑ m, ∑ n, if Subtype.val ∘ n = Subtype.val ∘ m + sh c then R (Subtype.val ∘ m) (Subtype.val ∘ n) else 0)
  have one (f : (Fin (N + 2) → Z3) → ℝ) (hf : ∀ σ : Equiv.Perm _, ∀ m, f (m ∘ σ) = sg σ * f m) :
      0 ≤ ∑ m : Fin (N + 2) → Λ, ((N + 2) * (u * ‖(2 * π) • zp (m 0)‖ ^ 2 + v) - B) * (f (Subtype.val ∘ m) * f (Subtype.val ∘ m)) +
        ∑ q ∈ S, W q * ((N + 2) * (N + 1) * ∑ m : Fin (N + 2) → Λ, ∑ n : Fin (N + 2) → Λ, if Subtype.val ∘ n = Subtype.val ∘ m + sh q then f (Subtype.val ∘ m) * f (Subtype.val ∘ n) else 0) := by
    obtain ⟨g, hg⟩ : ∃ g : Ten Λ (N + 2), ∀ m, f (Subtype.val ∘ m) = g m := ⟨_, fun _ => rfl⟩
    have := H _ _ _ (AS.of_swap (f := g) fun i j n m => by simpa [sg, n, ← hg, Function.comp_assoc] using hf (Equiv.swap i j) (Subtype.val ∘ m)).rdm
    --> this : B * ip g g ≤ ∑ a, (u * ‖(2 * π) • zp ↑a‖ ^ 2 + v) * ip ((an a) g) ((an a) g) + CS Subtype.val fun a b c d => (if ↑c - ↑a ∈ S then W (↑c - ↑a) else 0) * ip ((an b) ((an a) g)) ((an d) ((an c) g))
    simp only [hg]
    --> ⊢ 0 ≤ ∑ x, ((↑N + 2) * (u * ‖(2 * π) • zp ↑(x 0)‖ ^ 2 + v) - B) * (g x * g x) + ∑ x ∈ S, W x * ((↑N + 2) * (↑N + 1) * ∑ x_1, ∑ x_2, if Subtype.val ∘ x_2 = Subtype.val ∘ x_1 + sh x then g x_1 * g x_2 else 0)
    have e1 (E : Λ → ℝ) : ∑ a, E a * ip (an a g) (an a g) = (∑ m, E (m 0) * (g m * g m)) / (N + 1).factorial := by
      rw [sum_cons']; /-> ⊢ ∑ a, E a * ip ((an a) g) ((an a) g) = (∑ a, ∑ m, E (Matrix.vecCons a m 0) * (g (Matrix.vecCons a m) * g (Matrix.vecCons a m))) / ↑(N + 1).factorial -/ simp [ip, an, ← mul_sum, sum_div, mul_div_assoc]
    have e2 : (CS Subtype.val fun a b c d : Λ => (if c.1 - a.1 ∈ S then W (c.1 - a.1) else 0) * ip (an b (an a g)) (an d (an c g))) =
        (∑ q ∈ S, W q * ∑ m, ∑ n, if Subtype.val ∘ n = Subtype.val ∘ m + sh q then g m * g n else 0) / N.factorial := by
      have k (a b c d : Λ) (m n : Fin N → Λ) (q) : Subtype.val ∘ Matrix.vecCons c (Matrix.vecCons d n) = Subtype.val ∘ Matrix.vecCons a (Matrix.vecCons b m) + sh q ↔
          n = m ∧ a.1 + b.1 = c.1 + d.1 ∧ q = c.1 - a.1 := by
        rw [funext_iff, funext_iff (f := n)]; simp [Fin.forall_fin_succ, sh]; /-> ⊢ (↑c = ↑a + q ∧ ↑d = ↑b + -q ∧ ∀ (i : Fin N), n i = m i) ↔ (∀ (i : Fin N), n i = m i) ∧ ↑a + ↑b = ↑c + ↑d ∧ q = ↑c - ↑a -/ grind
      simp only [mul_sum, sum_comm (s := S), sum_cons' (n := N + 1), sum_cons' (n := N), k, CS, sum_comm (γ := Fin N → Λ) (α := Λ), sum_div (ι := Λ)]
      --> ⊢ (∑ x, ∑ x_1, ∑ x_2, ∑ x_3, if ↑x + ↑x_1 = ↑x_2 + ↑x_3 then (if ↑x_2 - ↑x ∈ S then W (↑x_2 - ↑x) else 0) * ip ((an x_1) ((an x) g)) ((an x_3) ((an x_2) g)) else 0) = ∑ x, ∑ x_1, ∑ x_2, ∑ i, (∑ x_3, ∑ y, ∑ x_4 ∈ S, W x_4 * if y = x_3 ∧ ↑x + ↑x_1 = ↑x_2 + ↑i ∧ x_4 = ↑x_2 - ↑x then g (Matrix.vecCons x (Matrix.vecCons x_1 x_3)) * g (Matrix.vecCons x_2 (Matrix.vecCons i y)) else 0) / ↑N.factorial
      congr! 4 with a _ b _ c _ d _
      --> ca : ∀ (σ : Equiv.Perm (Fin (N + 2))) (m : Fin (N + 2) → Z3), c✝ (m ∘ ⇑σ) = ↑(sg σ) * c✝ m
      --> cd : ∀ (v : Fin (N + 2) → Space) (m : Fin (N + 2) → Z3), cf (fun x => ↑((fderiv ℝ ψ x) v)) m = ↑((ph m) v) * Complex.I * c✝ m
      --> s0 : HasSum (fun m => ‖c✝ m‖ ^ 2) 1
      --> s1 : ∀ (i : Fin (N + 2)), HasSum (fun m => ‖(2 * π) • zp (m 0)‖ ^ 2 * ‖c✝ m‖ ^ 2) …;  a : ↥Λ
      --> a✝³ : a ∈ univ;  b : ↥Λ;  a✝² : b ∈ univ;  c : ↥Λ;  a✝¹ : c ∈ univ;  d : ↥Λ;  a✝ : d ∈ univ
      --> ⊢ (if ↑a + ↑b = ↑c + ↑d then (if ↑c - ↑a ∈ S then W (↑c - ↑a) else 0) * ip ((an b) ((an a) g)) ((an d) ((an c) g)) else 0) = (∑ x, ∑ y, ∑ x_1 ∈ S, W x_1 * if y = x ∧ ↑a + ↑b = ↑c + ↑d ∧ x_1 = ↑c - ↑a then g (Matrix.vecCons a (Matrix.vecCons b x)) * g (Matrix.vecCons c (Matrix.vecCons d y)) else 0) / ↑N.factorial
      by_cases e : a.1 + b.1 = c.1 + d.1 <;> simp [e, ite_and, ip, an, ← mul_sum, ite_div, mul_div_assoc]
    rw [e1, e2, ip, Nat.factorial_succ, Nat.factorial_succ] at this
    --> this : B * ((∑ m, g m * g m) / ↑((N + 1 + 1) * ((N + 1) * N.factorial))) ≤ (∑ m, (u * ‖(2 * π) • zp ↑(m 0)‖ ^ 2 + v) * (g m * g m)) / ↑((N + 1) * N.factorial) + (∑ q ∈ S, W q * ∑ m, ∑ n, if Subtype.val ∘ n = Subtype.val ∘ m + sh q then g m * g n else 0) / ↑N.factorial
    simp only [sub_mul, sum_sub_distrib, mul_assoc (N + 2 : ℝ), mul_left_comm (W _), ← mul_sum]
    --> ⊢ 0 ≤ (↑N + 2) * ∑ i, (u * ‖(2 * π) • zp ↑(i 0)‖ ^ 2 + v) * (g i * g i) - B * ∑ i, g i * g i + (↑N + 2) * ((↑N + 1) * ∑ i ∈ S, W i * ∑ x, ∑ x_1, if Subtype.val ∘ x_1 = Subtype.val ∘ x + sh i then g x * g x_1 else 0)
    have k {x y z : ℝ} (l : B * (x / ((N + 1 + 1) * ((N + 1) * N.factorial) : ℕ)) ≤ y / ((N + 1) * N.factorial : ℕ) + z / N.factorial) : 0 ≤ (N + 2) * y - B * x + (N + 2) * ((N + 1) * z) := by
      push_cast at l; field_simp at l; /-> l : B * x ≤ (↑N + 1 + 1) * (y + (↑N + 1) * z) -/ linarith
    exact k this
  have := add_nonneg (one (fun m => (c m).re) (by simp [ca])) (one (fun m => (c m).im) (by simp [ca]))
  simp only [add_zero, Subtype.val_injective.comp_left.eq_iff, Fintype.sum_ite_eq', R, mul_add _ (Complex.re _ * _), ite_add_zero, sum_add_distrib, mul_add _ (∑ _, _), mul_add (W _), Function.comp_apply]
  linarith

theorem torus {ψ : (Fin (N + 2) → Space) → ℝ} {T w ρ} (h : WF ψ T w ρ) (ha : Anti ψ) {k : ℝ} (k0 : 0 < k) (hs : ∀ x, ψ x ≠ 0 → ∀ i, x i ∈ cube 0 (2 * π / k))
    {W : Z3 → ℝ} {S : Finset Z3} {B v : ℝ}
    (H : ∀ᶠ Λ : Finset Z3 in atTop, ∀ Z γ Γ, RDM (ι := Λ) Z γ Γ → B * Z ≤ ∑ a : Λ, (‖k • zp a‖ ^ 2 / 2 + v) * γ a a +
      CS Subtype.val fun a b c d : Λ => (if c.1 - a.1 ∈ S then W (c.1 - a.1) else 0) * Γ a b c d) :
    B ≤ T + v * (N + 2) + ∑ q ∈ S, W q * SF ψ (k • zp q) := by
  obtain ⟨s, s0, rfl⟩ : ∃ s > 0, k = s * (2 * π) := ⟨k / (2 * π), by positivity, by field_simp⟩
  --> ⊢ B ≤ T + v * (↑N + 2) + ∑ q ∈ S, W q * SF ψ ((s * (2 * π)) • zp q)
  obtain ⟨c, g⟩ := h.aff 0 s0.ne'
  --> c : ℝ;  g : WF (fun x => c * ψ (s⁻¹ • (x - fun x => 0))) (T / s ^ 2) (w / |s|) ((aff 0 s) ρ)
  simp only [← Pi.zero_def, sub_zero] at g
  --> g : WF (fun x => c * ψ (s⁻¹ • x)) (T / s ^ 2) (w / |s|) ((aff 0 s) ρ)
  have cv (F : (Fin (N + 2) → Space) → ℝ) : ∫ x, (c * ψ (s⁻¹ • x)) ^ 2 * F (s⁻¹ • x) = c ^ 2 * |s ^ Module.finrank ℝ (Fin (N + 2) → Space)| * ∫ x, ψ x ^ 2 * F x := by
    simp only [mul_pow, mul_assoc, integral_const_mul]; rw [Measure.integral_comp_inv_smul volume fun x => ψ x ^ 2 * F x]; /-> ⊢ c ^ 2 * … • … = c ^ 2 * (|s ^ Module.finrank ℝ (Fin (N + 2) → Space)| * ∫ (x : Fin (N + 2) → Space), ψ x ^ 2 * F x) -/ rfl
  have c1 := cv fun _ => 1
  --> c1 : ∫ (x : Fin (N + 2) → Space), (c * ψ (s⁻¹ • x)) ^ 2 * 1 = c ^ 2 * |s ^ Module.finrank ℝ (Fin (N + 2) → Space)| * ∫ (x : Fin (N + 2) → Space), ψ x ^ 2 * 1
  simp only [mul_one, g.one, h.one] at c1
  --> c1 : 1 = c ^ 2 * |s ^ Module.finrank ℝ (Fin (N + 2) → Space)|
  have := torus1 g (fun σ x => by rw [mul_left_comm, ← ha]; rfl) (fun x hx i => by
    --> x : Fin (N + 2) → Space;  hx : c * ψ (s⁻¹ • x) ≠ 0;  i : Fin (N + 2)  ⊢ x i ∈ cube 0 1
    convert (smul_mem_cube s0 (x := x i)).1 (by rw [sub_zero]; exact hs _ (right_ne_zero_of_mul hx) i); field_simp) (u := s ^ 2 / 2) (v := v) (W := W) (S := S) (B := B)
    (H.mono fun Λ H Z γ Γ r => (H Z γ Γ r).trans_eq (by congr! 4; rw [mul_smul, norm_smul, norm_of_nonneg s0.le]; /-> Λ : Finset Z3;  H : ∀ (Z : ℝ) (γ : ↥Λ → ↥Λ → ℝ) (Γ : ↥Λ → ↥Λ → ↥Λ → ↥Λ → ℝ), RDM Z γ Γ → B * Z ≤ ∑ a, (‖(s * (2 * π)) • zp ↑a‖ ^ 2 / 2 + v) * γ a a + CS Subtype.val fun a b c d => (if ↑c - ↑a ∈ S then W (↑c - ↑a) else 0) * Γ a b c d;  Z : ℝ;  γ : ↥Λ → ↥Λ → ℝ;  Γ : ↥Λ → ↥Λ → ↥Λ → ↥Λ → ℝ;  r : RDM Z γ Γ;  x✝ : ↥Λ;  a✝ : x✝ ∈ univ  ⊢ (s * ‖(2 * π) • zp ↑x✝‖) ^ 2 / 2 = s ^ 2 / 2 * ‖(2 * π) • zp ↑x✝‖ ^ 2 -/ ring))
  --> this : B ≤ s ^ 2 / 2 * (2 * (T / s ^ 2)) + v * (↑N + 2) + ∑ q ∈ S, W q * SF (fun x => c * ψ (s⁻¹ • x)) ((2 * π) • zp q)
  refine this.trans_eq ?_
  --> ⊢ s ^ 2 / 2 * (2 * (T / s ^ 2)) + v * (↑N + 2) + ∑ q ∈ S, W q * SF (fun x => c * ψ (s⁻¹ • x)) ((2 * π) • zp q) = …
  unfold SF; congr! 5 with q _ i _ j _
  --> ⊢ s ^ 2 / 2 * (2 * (T / s ^ 2)) = T
  · field_simp
  --> q : Z3;  a✝² : q ∈ S;  i : Fin (N + 2);  a✝¹ : i ∈ univ;  j : Fin (N + 2);  a✝ : j ∈ univ.erase i
  --> ⊢ ∫ (x : Fin (N + 2) → Space), (fun x => c * ψ (s⁻¹ • x)) x ^ 2 * cos ⟪(2 * π) • zp q, x i - x j⟫ = ∫ (x : Fin (N + 2) → Space), ψ x ^ 2 * cos ⟪(s * (2 * π)) • zp q, x i - x j⟫
  rw [← one_mul (∫ x, ψ x ^ 2 * _), c1, ← cv]; congr! 4
  --> x✝ : Fin (N + 2) → Space
  --> ⊢ ⟪(2 * π) • zp q, x✝ i - x✝ j⟫ = ⟪(s * (2 * π)) • zp q, (s⁻¹ • x✝) i - (s⁻¹ • x✝) j⟫
  simp only [Pi.smul_apply, ← smul_sub, real_inner_smul_left, real_inner_smul_right]; /-> ⊢ 2 * π * ⟪zp q, x✝ i - x✝ j⟫ = s⁻¹ * (s * (2 * π) * ⟪zp q, x✝ i - x✝ j⟫) -/ field_simp

end Gas
end

/-! An array of copies of a neutral charge has at most a constant times their own field energy. -/
noncomputable section
namespace Gas
open MeasureTheory Real Filter Finset
open scoped RealInnerProductSpace FourierTransform ComplexConjugate SchwartzMap

/-- A decaying weight. -/
def dw (u : Space) : ℝ := (1 + ‖u‖)⁻¹
lemma dw_pos (u) : 0 < dw u := by unfold dw; /-> ⊢ 0 < (1 + ‖u‖)⁻¹ -/ positivity
lemma dw_le (u) : dw u ≤ 1 := inv_le_one_of_one_le₀ (by simp)
@[fun_prop] lemma dw_meas : Measurable dw := by unfold dw; /-> ⊢ Measurable fun u => (1 + ‖u‖)⁻¹ -/ fun_prop
lemma dw_bm (n : ℕ) : BM fun u => dw u ^ n :=
  ⟨by fun_prop, 1, fun u => by rw [abs_of_pos (pow_pos (dw_pos u) n)]; /-> ⊢ dw u ^ n ≤ 1 -/ exact pow_le_one₀ (dw_pos u).le (dw_le u)⟩
lemma dw_int : Integrable fun u => dw u ^ 4 := by
  refine (integrable_one_add_norm (E := Space) (μ := volume) (r := 4) (by simp; norm_num)).congr (ae_of_all _ fun u => ?_)
  --> u : Space  ⊢ (fun x => (1 + ‖x‖) ^ (-4)) u = (fun u => dw u ^ 4) u
  simp [dw]
lemma dw_near {u v : Space} {r : ℝ} (h : ‖u - v‖ ≤ r) : dw u ≤ (1 + r) * dw v := by
  rw [dw, dw, ← div_eq_mul_inv, inv_eq_one_div, div_le_div_iff₀ (by positivity) (by positivity)]
  --> ⊢ 1 * (1 + ‖v‖) ≤ (1 + r) * (1 + ‖u‖)
  nlinarith [norm_sub_norm_le v u, norm_sub_rev u v, norm_nonneg u, norm_nonneg (u - v)]

lemma cutoff : ∃ (w : Space → ℂ) (C : ℝ), Integrable w ∧ 0 ≤ C ∧ (∀ x, ‖x‖ ≤ 2 → ∫ u, w u * ew u x = 1) ∧
    ∀ q p, ‖w (q - p) - (if ‖q‖ ≤ 1 then 1 else 0) * w (0 - p)‖ * ‖p‖ ≤ C * ‖q‖ * dw (q - p) ^ 4 := by
  let b : ContDiffBump (0 : Space) := ⟨2, 3, by norm_num, by norm_num⟩
  let c : 𝓢(Space, ℂ) := (b.hasCompactSupport.comp_left (g := Complex.ofReal) rfl).toSchwartzMap (Complex.ofRealCLM.contDiff.comp b.contDiff)
  obtain ⟨w, hw⟩ : ∃ w : 𝓢(Space, ℂ), 𝓕⁻ w = c := ⟨𝓕 c, by simp⟩
  obtain ⟨C, hC⟩ : ∃ C, ∀ n ≤ 1, ∀ u, ‖iteratedFDeriv ℝ n w u‖ ≤ C * dw u ^ 5 :=
    ⟨_, fun n hn u => by
      --> n : ℕ;  hn : n ≤ 1;  u : Space  ⊢ ‖iteratedFDeriv ℝ n (⇑w) u‖ ≤ ?m.282 * dw u ^ 5
      rw [dw, inv_pow, le_mul_inv_iff₀' (by positivity)]
      --> ⊢ (1 + ‖u‖) ^ 5 * ‖iteratedFDeriv ℝ n (⇑w) u‖ ≤ ?m.316
      exact SchwartzMap.one_add_le_sup_seminorm_apply (𝕜 := ℝ) (m := (5, 1)) le_rfl hn w u⟩
  have h0 (u) : ‖w u‖ ≤ C * dw u ^ 5 := by simpa using hC 0 (by simp) u
  have h1 (u) : ‖fderiv ℝ w u‖ ≤ C * dw u ^ 5 := by simpa using hC 1 le_rfl u
  have C0 : 0 ≤ C := by simpa [dw] using (norm_nonneg _).trans (h0 0)
  refine ⟨w, 32 * C, w.integrable, by positivity, fun x hx => ?_, fun q p => ?_⟩
  --> x : Space;  hx : ‖x‖ ≤ 2  ⊢ ∫ (u : Space), w u * ew u x = 1
  · have : c ((2 * π)⁻¹ • x) = 1 := by
      change ((b _ : ℝ) : ℂ) = 1
      --> ⊢ ↑(↑b ((2 * π)⁻¹ • x)) = 1
      rw [b.one_of_mem_closedBall]; /-> ⊢ ↑1 = 1 -/ rfl
      --> ⊢ (2 * π)⁻¹ • x ∈ Metric.closedBall 0 b.rIn
      rw [mem_closedBall_zero_iff, norm_smul, norm_of_nonneg (by positivity), inv_mul_le_iff₀ (by positivity)]
      --> ⊢ ‖x‖ ≤ 2 * π * b.rIn
      change _ ≤ _ * (2 : ℝ); /-> ⊢ ‖x‖ ≤ 2 * π * 2 -/ linarith [pi_gt_three]
    rw [← this, ← hw, SchwartzMap.fourierInv_coe, fourierInv_eq']
    --> ⊢ ∫ (u : Space), w u * ew u x = ∫ (v : Space), Complex.exp (↑(2 * π * ⟪v, (2 * π)⁻¹ • x⟫) * Complex.I) • w v
    congr! 2 with u
    --> u : Space  ⊢ w u * ew u x = Complex.exp (↑(2 * π * ⟪u, (2 * π)⁻¹ • x⟫) * Complex.I) • w u
    rw [inner_smul_right, mul_inv_cancel_left₀ (by positivity), mul_comm]; /-> ⊢ ew u x * w u = Complex.exp (↑⟪u, x⟫ * Complex.I) • w u -/ rfl
  --> q p : Space
  --> ⊢ ‖w (q - p) - (if ‖q‖ ≤ 1 then 1 else 0) * w (0 - p)‖ * ‖p‖ ≤ 32 * C * ‖q‖ * dw (q - p) ^ 4
  · have d0 := dw_pos (q - p)
    --> d0 : 0 < dw (q - p)
    have d1 : dw (q - p) * (1 + ‖q - p‖) = 1 := inv_mul_cancel₀ (by positivity)
    have tri : ‖p‖ ≤ ‖q‖ + ‖q - p‖ := by simpa using norm_sub_le q (q - p)
    split_ifs with h
    --> h : ‖q‖ ≤ 1  ⊢ ‖w (q - p) - 1 * w (0 - p)‖ * ‖p‖ ≤ 32 * C * ‖q‖ * dw (q - p) ^ 4
    · have := (convex_closedBall (q - p) 1).norm_image_sub_le_of_norm_fderiv_le (f := w) (𝕜 := ℝ) (C := C * ((1 + 1) * dw (q - p)) ^ 5) (x := 0 - p) (y := q - p)
        (fun _ _ => w.differentiableAt) (fun u hu => (h1 u).trans (by gcongr; exact (dw_pos u).le; /-> u : Space;  hu : u ∈ Metric.closedBall (q - p) 1  ⊢ dw u ≤ (1 + 1) * dw (q - p) -/ exact dw_near (mem_closedBall_iff_norm.1 hu)))
        (by rwa [mem_closedBall_iff_norm', sub_sub_sub_cancel_right, sub_zero]) (by simp)
      --> this : ‖w (q - p) - w (0 - p)‖ ≤ C * ((1 + 1) * dw (q - p)) ^ 5 * ‖q - p - (0 - p)‖
      rw [sub_sub_sub_cancel_right, sub_zero] at this
      --> this : ‖w (q - p) - w (0 - p)‖ ≤ C * ((1 + 1) * dw (q - p)) ^ 5 * ‖q‖
      rw [one_mul]
      --> ⊢ ‖w (q - p) - w (0 - p)‖ * ‖p‖ ≤ 32 * C * ‖q‖ * dw (q - p) ^ 4
      refine (mul_le_mul this (show ‖p‖ ≤ 1 + ‖q - p‖ by linarith) (norm_nonneg _) (by positivity)).trans_eq ?_
      --> ⊢ C * ((1 + 1) * dw (q - p)) ^ 5 * ‖q‖ * (1 + ‖q - p‖) = 32 * C * ‖q‖ * dw (q - p) ^ 4
      linear_combination 32 * C * ‖q‖ * dw (q - p) ^ 4 * d1
    --> h : ¬‖q‖ ≤ 1  ⊢ ‖w (q - p) - 0 * w (0 - p)‖ * ‖p‖ ≤ 32 * C * ‖q‖ * dw (q - p) ^ 4
    · rw [zero_mul, sub_zero]
      --> ⊢ ‖w (q - p)‖ * ‖p‖ ≤ 32 * C * ‖q‖ * dw (q - p) ^ 4
      refine (mul_le_mul (h0 _) (show ‖p‖ ≤ 32 * ‖q‖ * (1 + ‖q - p‖) by nlinarith [norm_nonneg (q - p)]) (norm_nonneg _) (by positivity)).trans_eq ?_
      --> ⊢ C * dw (q - p) ^ 5 * (32 * ‖q‖ * (1 + ‖q - p‖)) = 32 * C * ‖q‖ * dw (q - p) ^ 4
      linear_combination 32 * C * ‖q‖ * dw (q - p) ^ 4 * d1

/-- Cauchy–Schwarz with a weight. -/
lemma cs_int {α : Type*} [MeasurableSpace α] {μ : Measure α} {w f : α → ℝ} (w0 : ∀ x, 0 ≤ w x) (hw : Integrable w μ)
    (hf : Measurable f) (h2 : Integrable (fun x => w x * f x ^ 2) μ) :
    Integrable (fun x => w x * f x) μ ∧ (∫ x, w x * f x ∂μ) ^ 2 ≤ (∫ x, w x ∂μ) * ∫ x, w x * f x ^ 2 ∂μ := by
  have i : Integrable (fun x => w x * f x) μ := (hw.add h2).mono' (hw.1.mul hf.aestronglyMeasurable) (ae_of_all _ fun x => by
    --> x : α  ⊢ ‖w x * f x‖ ≤ (w + fun x => w x * f x ^ 2) x
    rw [Real.norm_eq_abs, abs_le, Pi.add_apply]
    --> ⊢ -(w x + w x * f x ^ 2) ≤ w x * f x ∧ w x * f x ≤ w x + w x * f x ^ 2
    constructor <;> nlinarith [mul_nonneg (w0 x) (sq_nonneg (f x + 1)), mul_nonneg (w0 x) (sq_nonneg (f x - 1))])
  have := discrim_le_zero (a := ∫ x, w x ∂μ) (b := -2 * ∫ x, w x * f x ∂μ) (c := ∫ x, w x * f x ^ 2 ∂μ) fun t => by
    --> t : ℝ
    --> ⊢ 0 ≤ (∫ (x : α), w x ∂μ) * (t * t) + (-2 * ∫ (x : α), w x * f x ∂μ) * t + ∫ (x : α), w x * f x ^ 2 ∂μ
    have := integral_mono (i.const_mul (2 * t)) ((hw.const_mul (t * t)).add h2) fun x => by
      --> x : α  ⊢ 2 * t * (w x * f x) ≤ ((fun x => t * t * w x) + fun x => w x * f x ^ 2) x
      simp only [Pi.add_apply]; /-> ⊢ 2 * t * (w x * f x) ≤ t * t * w x + w x * f x ^ 2 -/ nlinarith [mul_nonneg (w0 x) (sq_nonneg (f x - t))]
    --> this : ∫ (x : α), 2 * t * (w x * f x) ∂μ ≤ ∫ (x : α), ((fun x => t * t * w x) + fun x => w x * f x ^ 2) x ∂μ
    rw [integral_add' (hw.const_mul _) h2, integral_const_mul, integral_const_mul] at this; /-> this : 2 * t * ∫ (a : α), w a * f a ∂μ ≤ t * t * ∫ (a : α), w a ∂μ + ∫ (a : α), w a * f a ^ 2 ∂μ -/ linarith
  --> this : discrim (∫ (x : α), w x ∂μ) (-2 * ∫ (x : α), w x * f x ∂μ) (∫ (x : α), w x * f x ^ 2 ∂μ) ≤ 0
  exact ⟨i, by rw [discrim] at this; /-> this : (-2 * ∫ (x : α), w x * f x ∂μ) ^ 2 - (4 * ∫ (x : α), w x ∂μ) * ∫ (x : α), w x * f x ^ 2 ∂μ ≤ 0  ⊢ (∫ (x : α), w x * f x ∂μ) ^ 2 ≤ (∫ (x : α), w x ∂μ) * ∫ (x : α), w x * f x ^ 2 ∂μ -/ linarith⟩

lemma fe_local : ∃ C, 0 ≤ C ∧ ∀ f : Ch, mass f = 0 → (∀ x, f x ≠ 0 → ‖x‖ ≤ 2) → ∀ q u, ‖q - u‖ ≤ 14 →
    fe f q ≤ C * ∫ p, fe f p * dw (u - p) ^ 4 := by
  obtain ⟨w, C, hw, C0, h1, hb⟩ := cutoff
  --> w : Space → ℂ;  C : ℝ;  hw : Integrable w volume;  C0 : 0 ≤ C
  --> h1 : ∀ (x : Space), ‖x‖ ≤ 2 → ∫ (u : Space), w u * ew u x = 1
  --> hb : ∀ (q p : Space), ‖w (q - p) - (if ‖q‖ ≤ 1 then 1 else 0) * w (0 - p)‖ * ‖p‖ ≤ C * ‖q‖ * dw (q - p) ^ 4
  have I0 : 0 ≤ ∫ u, dw u ^ 4 := integral_nonneg fun u => by positivity
  refine ⟨C ^ 2 * (∫ u, dw u ^ 4) * 15 ^ 4, by positivity, fun f m s q u hu => ?_⟩
  --> f : Ch;  m : mass f = 0;  s : ∀ (x : Space), ↑f x ≠ 0 → ‖x‖ ≤ 2;  q u : Space;  hu : ‖q - u‖ ≤ 14
  --> ⊢ fe f q ≤ (C ^ 2 * ∫ (u : Space), dw u ^ 4) * 15 ^ 4 * ∫ (p : Space), fe f p * dw (u - p) ^ 4
  have rep (q) : Integrable (fun p => w (q - p) * ft p f) ∧ ∫ p, w (q - p) * ft p f = ft q f := by
    have i : Integrable (fun z : Space × Space => w (q - z.1) * f z.2 * ew z.1 z.2) (volume.prod volume) :=
      ((hw.comp_sub_left q).mul_prod f.int.ofReal).mul_bdd (c := 1) ew_cont.aestronglyMeasurable (by simp)
    simp only [ft_eq, ← integral_const_mul, ← mul_assoc]
    --> ⊢ Integrable (fun p => ∫ (a : Space), w (q - p) * ↑(↑f a) * ew p a) volume ∧ ∫ (p : Space) (a : Space), w (q - p) * ↑(↑f a) * ew p a = ∫ (x : Space), ↑(↑f x) * ew q x
    refine ⟨i.integral_prod_left, ?_⟩
    --> ⊢ ∫ (p : Space) (a : Space), w (q - p) * ↑(↑f a) * ew p a = ∫ (x : Space), ↑(↑f x) * ew q x
    rw [integral_integral_swap (f := fun p x => w (q - p) * f x * ew p x) i]
    --> ⊢ ∫ (y : Space) (x : Space), w (q - x) * ↑(↑f y) * ew x y = ∫ (x : Space), ↑(↑f x) * ew q x
    congr! 2 with x
    --> x : Space  ⊢ ∫ (x_1 : Space), w (q - x_1) * ↑(↑f x) * ew x_1 x = ↑(↑f x) * ew q x
    by_cases h : f x = 0
    --> h : ↑f x = 0
    · simp [h]
    --> h : ¬↑f x = 0
    rw [← mul_one (f x * ew q x), ← h1 (-x) (by simpa using s x h), ← integral_const_mul, ← integral_sub_left_eq_self _ volume q]
    --> ⊢ ∫ (x_1 : Space), w (q - (q - x_1)) * ↑(↑f x) * ew (q - x_1) x = ∫ (a : Space), ↑(↑f x) * ew q x * (w a * ew a (-x))
    congr! 2 with p
    --> ⊢ w (q - (q - x✝)) * ↑(↑f x) * ew (q - x✝) x = ↑(↑f x) * ew q x * (w x✝ * ew x✝ (-x))
    simp [ew, inner_add_left, sub_eq_add_neg, add_mul, Complex.exp_add]; /-> ⊢ w x✝ * ↑(↑f x) * (Complex.exp (↑⟪q, x⟫ * Complex.I) * Complex.exp (-(↑⟪x✝, x⟫ * Complex.I))) = ↑(↑f x) * Complex.exp (↑⟪q, x⟫ * Complex.I) * (w x✝ * Complex.exp (-(↑⟪x✝, x⟫ * Complex.I))) -/ ring
  have iw (u) : Integrable fun p => fe f p * dw (u - p) ^ 4 := ((dw_bm 4).comp (by fun_prop)).int (fe_int f).1
  have mf := (ft_cont f).measurable
  --> mf : Measurable fun q => (ft q) f
  have cs := cs_int (w := fun p => dw (q - p) ^ 4) (f := fun p => ‖ft p f‖ / ‖p‖) (fun _ => by positivity) (dw_int.comp_sub_left q) (by fun_prop)
    (by simpa only [fe, div_pow, mul_comm] using iw q)
  --> cs : Integrable (fun x => dw (q - x) ^ 4 * (‖(ft x) f‖ / ‖x‖)) volume ∧ (∫ (x : Space), dw (q - x) ^ 4 * (‖(ft x) f‖ / ‖x‖) ∂volume) ^ 2 ≤ (∫ (x : Space), dw (q - x) ^ 4 ∂volume) * ∫ (x : Space), dw (q - x) ^ 4 * (‖(ft x) f‖ / ‖x‖) ^ 2 ∂volume
  have b1 : ‖ft q f‖ ≤ ∫ p, C * ‖q‖ * (dw (q - p) ^ 4 * (‖ft p f‖ / ‖p‖)) := by
    have z : ft 0 f = 0 := by simpa [ft_eq, ew, integral_complex_ofReal, mass_eq] using m
    have : ft q f = ∫ p, (w (q - p) - (if ‖q‖ ≤ 1 then 1 else 0) * w (0 - p)) * ft p f := by
      simp only [sub_mul, mul_assoc]
      --> ⊢ (ft q) f = ∫ (p : Space), w (q - p) * (ft p) f - (if ‖q‖ ≤ 1 then 1 else 0) * (w (0 - p) * (ft p) f)
      rw [integral_sub (rep q).1 ((rep 0).1.const_mul _), integral_const_mul, (rep q).2, (rep 0).2, z]; /-> ⊢ (ft q) f = (ft q) f - (if ‖q‖ ≤ 1 then 1 else 0) * 0 -/ simp
    rw [this]
    --> ⊢ ‖∫ (p : Space), (w (q - p) - (if ‖q‖ ≤ 1 then 1 else 0) * w (0 - p)) * (ft p) f‖ ≤ …
    refine norm_integral_le_of_norm_le (cs.1.const_mul _) ((Measure.ae_ne volume 0).mono fun p hp => ?_)
    --> p : Space;  hp : p ≠ 0
    --> ⊢ ‖(w (q - p) - (if ‖q‖ ≤ 1 then 1 else 0) * w (0 - p)) * (ft p) f‖ ≤ C * ‖q‖ * (dw (q - p) ^ 4 * (‖(ft p) f‖ / ‖p‖))
    rw [norm_mul]
    --> ⊢ ‖w (q - p) - …‖ * ‖(ft p) f‖ ≤ …
    exact (mul_le_mul_of_nonneg_right ((le_div_iff₀ (norm_pos_iff.2 hp)).2 (hb q p)) (norm_nonneg _)).trans_eq (by ring)
  have b2 : ∫ p, dw (q - p) ^ 4 * (‖ft p f‖ / ‖p‖) ^ 2 ≤ ∫ p, 15 ^ 4 * (fe f p * dw (u - p) ^ 4) := by
    refine integral_mono_of_nonneg (ae_of_all _ fun p => by positivity) ((iw u).const_mul _) (ae_of_all _ fun p => ?_)
    --> p : Space
    --> ⊢ (fun p => dw (q - p) ^ 4 * (‖(ft p) f‖ / ‖p‖) ^ 2) p ≤ (fun p => 15 ^ 4 * (fe f p * dw (u - p) ^ 4)) p
    have := pow_le_pow_left₀ (dw_pos _).le (dw_near (u := q - p) (v := u - p) (r := 14) (by simpa)) 4
    --> this : dw (q - p) ^ 4 ≤ ((1 + 14) * dw (u - p)) ^ 4
    exact (mul_le_mul_of_nonneg_right this (sq_nonneg _)).trans_eq (by unfold fe; /-> ⊢ ((1 + 14) * dw (u - p)) ^ 4 * (‖(ft p) f‖ / ‖p‖) ^ 2 = (fun p => 15 ^ 4 * (‖(ft p) f‖ ^ 2 / ‖p‖ ^ 2 * dw (u - p) ^ 4)) p -/ ring)
  rw [integral_const_mul] at b1 b2
  --> b1 : ‖(ft q) f‖ ≤ C * ‖q‖ * ∫ (a : Space), dw (q - a) ^ 4 * (‖(ft a) f‖ / ‖a‖)
  --> b2 : ∫ (p : Space), dw (q - p) ^ 4 * (‖(ft p) f‖ / ‖p‖) ^ 2 ≤ 15 ^ 4 * ∫ (a : Space), fe f a * dw (u - a) ^ 4
  have cs2 := cs.2
  --> cs2 : (∫ (x : Space), dw (q - x) ^ 4 * (‖(ft x) f‖ / ‖x‖) ∂volume) ^ 2 ≤ (∫ (x : Space), dw (q - x) ^ 4 ∂volume) * ∫ (x : Space), dw (q - x) ^ 4 * (‖(ft x) f‖ / ‖x‖) ^ 2 ∂volume
  rw [integral_sub_left_eq_self (fun u => dw u ^ 4)] at cs2
  --> cs2 : … ≤ (∫ (x : Space), dw x ^ 4 ∂volume) * …
  have b3 : ‖ft q f‖ / ‖q‖ ≤ C * ∫ p, dw (q - p) ^ 4 * (‖ft p f‖ / ‖p‖) :=
    div_le_of_le_mul₀ (norm_nonneg _) (by positivity) (by linarith)
  rw [fe, ← div_pow]
  --> ⊢ (‖(ft q) f‖ / ‖q‖) ^ 2 ≤ (C ^ 2 * ∫ (u : Space), dw u ^ 4) * 15 ^ 4 * ∫ (p : Space), fe f p * dw (u - p) ^ 4
  refine (pow_le_pow_left₀ (by positivity) b3 2).trans ?_
  --> ⊢ (C * ∫ (p : Space), dw (q - p) ^ 4 * (‖(ft p) f‖ / ‖p‖)) ^ 2 ≤ …
  rw [mul_pow, mul_assoc, mul_assoc]
  --> ⊢ C ^ 2 * (∫ (p : Space), dw (q - p) ^ 4 * (‖(ft p) f‖ / ‖p‖)) ^ 2 ≤ C ^ 2 * ((∫ (u : Space), dw u ^ 4) * (15 ^ 4 * …))
  exact mul_le_mul_of_nonneg_left (cs2.trans (mul_le_mul_of_nonneg_left b2 I0)) (sq_nonneg C)

def pt {J : ℕ} (j : Fin 3 → Fin J) : Space := WithLp.toLp 2 fun k => (j k : ℝ)
@[simp] lemma pt_apply {J : ℕ} (j : Fin 3 → Fin J) (k) : pt j k = j k := rfl

lemma wave_integral (n : ℤ) (u : ℝ) : ∫ t in Set.Ico u (u + 2 * π), Complex.exp (n * Complex.I * t) = if n = 0 then 2 * (π : ℂ) else 0 := by
  rw [integral_Ico_eq_integral_Ioc, ← intervalIntegral.integral_of_le (by linarith [pi_pos])]
  --> ⊢ ∫ (x : ℝ) in u..u + 2 * π, Complex.exp (↑n * Complex.I * ↑x) = if n = 0 then 2 * ↑π else 0
  split_ifs with h
  --> h : n = 0  ⊢ ∫ (x : ℝ) in u..u + 2 * π, Complex.exp (↑n * Complex.I * ↑x) = 2 * ↑π
  · simp [h]
  --> h : ¬n = 0  ⊢ ∫ (x : ℝ) in u..u + 2 * π, Complex.exp (↑n * Complex.I * ↑x) = 0
  rw [integral_exp_mul_complex (by simpa)]
  --> ⊢ (Complex.exp (↑n * Complex.I * ↑(u + 2 * π)) - Complex.exp (↑n * Complex.I * ↑u)) / (↑n * Complex.I) = 0
  push_cast
  --> ⊢ (Complex.exp (↑n * Complex.I * (↑u + 2 * ↑π)) - Complex.exp (↑n * Complex.I * ↑u)) / (↑n * Complex.I) = 0
  rw [mul_add, Complex.exp_add, show n * Complex.I * (2 * π) = n * (2 * π * Complex.I) by ring, Complex.exp_int_mul_two_pi_mul_I]; /-> ⊢ (Complex.exp (↑n * Complex.I * ↑u) * 1 - Complex.exp (↑n * Complex.I * ↑u)) / (↑n * Complex.I) = 0 -/ simp

lemma theta_integral (J : ℕ) (u : Space) : ∫ q, box u (2 * π) q * ‖∑ j : Fin 3 → Fin J, ew q (pt j)‖ ^ 2 = (2 * π) ^ 3 * J ^ 3 := by
  have e (q) : ‖∑ j : Fin 3 → Fin J, ew q (pt j)‖ ^ 2 = ∑ i : Fin 3 → Fin J, ∑ j : Fin 3 → Fin J, cos ⟪q, pt i - pt j⟫ := by
    simpa [UK, DK, pot] using (UK_cos q (pt (J := J)) 0).symm
  have o (i j : Fin 3 → Fin J) : ∫ q, box u (2 * π) q * cos ⟪q, pt i - pt j⟫ = if i = j then (2 * π) ^ 3 else 0 := by
    have h1 := integral_re ((box u (2 * π)).intw (pt i - pt j))
    --> h1 : ∫ (x : Space), RCLike.re (↑(↑(box u (2 * π)) x) * ew (pt i - pt j) x) = RCLike.re (∫ (x : Space), ↑(↑(box u (2 * π)) x) * ew (pt i - pt j) x)
    have h2 := integral_prod3 fun k => (Set.Ico (u k) (u k + 2 * π)).indicator fun t : ℝ => Complex.exp (((i k : ℕ) - (j k : ℕ) : ℤ) * Complex.I * t)
    --> h2 : ∫ (x : Space), ∏ k, (Set.Ico (u.ofLp k) (u.ofLp k + 2 * π)).indicator (fun t => Complex.exp (↑(↑↑(i k) - ↑↑(j k)) * Complex.I * ↑t)) (x.ofLp k) = ∏ k, ∫ (t : ℝ), (Set.Ico (u.ofLp k) (u.ofLp k + 2 * π)).indicator (fun t => Complex.exp (↑(↑↑(i k) - ↑↑(j k)) * Complex.I * ↑t)) t
    simp only [integral_indicator measurableSet_Ico, wave_integral] at h2
    --> h2 : ∫ (x : Space), ∏ x_1, (Set.Ico (u.ofLp x_1) (u.ofLp x_1 + 2 * π)).indicator (fun t => Complex.exp (↑(↑↑(i x_1) - ↑↑(j x_1)) * Complex.I * ↑t)) (x.ofLp x_1) = ∏ x, if ↑↑(i x) - ↑↑(j x) = 0 then 2 * ↑π else 0
    have h3 : ∫ q, box u (2 * π) q * ew (pt i - pt j) q = (if i = j then (2 * π) ^ 3 else 0 : ℝ) := by
      convert h2 using 1
      --> ⊢ … = ∫ (x : Space), ∏ x_1, (Set.Ico (u.ofLp x_1) (u.ofLp x_1 + 2 * π)).indicator (fun t => Complex.exp (↑(↑↑(i x_1) - ↑↑(j x_1)) * Complex.I * ↑t)) (x.ofLp x_1)
      · congr! 2 with q
        --> ⊢ ↑(↑(box u (2 * π)) x✝) * ew (pt i - pt j) x✝ = ∏ x, (Set.Ico (u.ofLp x) (u.ofLp x + 2 * π)).indicator (fun t => Complex.exp (↑(↑↑(i x) - ↑↑(j x)) * Complex.I * ↑t)) (x✝.ofLp x)
        simp only [Set.indicator_apply, prod_ite_zero, box_apply, cube, Set.mem_setOf, Set.mem_Ico, mem_univ, true_imp_iff]
        --> ⊢ ↑(if ∀ (k : Fin 3), u.ofLp k ≤ x✝.ofLp k ∧ x✝.ofLp k < u.ofLp k + 2 * π then 1 else 0) * ew (pt i - pt j) x✝ = if ∀ (i : Fin 3), u.ofLp i ≤ x✝.ofLp i ∧ x✝.ofLp i < u.ofLp i + 2 * π then ∏ i_1, Complex.exp (↑(↑↑(i i_1) - ↑↑(j i_1)) * Complex.I * ↑(x✝.ofLp i_1)) else 0
        split_ifs <;> simp [ew, ← Complex.exp_sum, PiLp.inner_apply, sum_mul]
        --> h✝ : ∀ (k : Fin 3), u.ofLp k ≤ x✝.ofLp k ∧ x✝.ofLp k < u.ofLp k + 2 * π
        --> ⊢ Complex.exp (∑ i_1, ↑(x✝.ofLp i_1) * (↑↑(i i_1) - ↑↑(j i_1)) * Complex.I) = Complex.exp (∑ x, (↑↑(i x) - ↑↑(j x)) * Complex.I * ↑(x✝.ofLp x))
        congr! 2; /-> h✝ : ∀ (k : Fin 3), u.ofLp k ≤ x✝¹.ofLp k ∧ x✝¹.ofLp k < u.ofLp k + 2 * π;  x✝ : Fin 3;  a✝ : x✝ ∈ univ  ⊢ ↑(x✝¹.ofLp x✝) * (↑↑(i x✝) - ↑↑(j x✝)) * Complex.I = (↑↑(i x✝) - ↑↑(j x✝)) * Complex.I * ↑(x✝¹.ofLp x✝) -/ ring
      --> ⊢ ↑(if i = j then (2 * π) ^ 3 else 0) = ∏ x, if ↑↑(i x) - ↑↑(j x) = 0 then 2 * ↑π else 0
      · simp only [prod_ite_zero, sub_eq_zero, Nat.cast_inj, Fin.val_inj, funext_iff, mem_univ, true_imp_iff]
        --> ⊢ ↑(if ∀ (x : Fin 3), i x = j x then (2 * π) ^ 3 else 0) = if ∀ (x : Fin 3), i x = j x then ∏ i, 2 * ↑π else 0
        split_ifs <;> simp
    rw [h3] at h1
    --> h1 : … = RCLike.re ↑(if i = j then (2 * π) ^ 3 else 0)
    simpa only [ew, RCLike.re_to_complex, Complex.re_ofReal_mul, Complex.exp_ofReal_mul_I_re, Complex.ofReal_re, real_inner_comm] using h1
  simp only [e, mul_sum]
  --> ⊢ ∫ (q : Space), ∑ x, ∑ i, ↑(box u (2 * π)) q * cos ⟪q, pt x - pt i⟫ = (2 * π) ^ 3 * ↑J ^ 3
  rw [integral_finset_sum _ fun i _ => integrable_finset_sum _ fun j _ => Ch.intc _ (by fun_prop),
    sum_congr rfl fun i _ => integral_finset_sum _ fun j _ => Ch.intc _ (by fun_prop)]
  --> ⊢ ∑ i, ∑ i_1, ∫ (a : Space), ↑(box u (2 * π)) a * cos ⟪a, pt i - pt i_1⟫ ∂volume = (2 * π) ^ 3 * ↑J ^ 3
  simp [o]; /-> ⊢ ↑J ^ 3 * (2 * π) ^ 3 = (2 * π) ^ 3 * ↑J ^ 3 -/ ring

lemma ft_tr (q a) (f : Ch) : ft q (tr a f) = ew q a * ft q f := by
  rw [ft_eq, ft_eq, ← integral_add_left_eq_self _ a, ← integral_const_mul]
  --> ⊢ ∫ (x : Space), ↑(↑((tr a) f) (a + x)) * ew q (a + x) ∂volume = ∫ (a_1 : Space), ew q a * (↑(↑f a_1) * ew q a_1)
  simp [ew_add, mul_left_comm]

lemma sieve1 : ∃ C, 0 ≤ C ∧ ∀ (f : Ch) (J : ℕ), mass f = 0 → (∀ x, f x ≠ 0 → ‖x‖ ≤ 2) →
    ‖∑ j : Fin 3 → Fin J, tr (pt j) f‖ ^ 2 ≤ C * J ^ 3 * ‖f‖ ^ 2 := by
  obtain ⟨C, C0, h⟩ := fe_local
  --> C : ℝ;  C0 : 0 ≤ C
  --> h : ∀ (f : Ch), mass f = 0 → (∀ (x : Space), ↑f x ≠ 0 → ‖x‖ ≤ 2) → ∀ (q u : Space), ‖q - u‖ ≤ 14 → fe f q ≤ C * ∫ (p : Space), fe f p * dw (u - p) ^ 4
  have I0 : 0 ≤ ∫ u, dw u ^ 4 := integral_nonneg fun u => by positivity
  refine ⟨C * ∫ u, dw u ^ 4, by positivity, fun f J m s => ?_⟩
  --> f : Ch;  J : ℕ;  m : mass f = 0;  s : ∀ (x : Space), ↑f x ≠ 0 → ‖x‖ ≤ 2
  --> ⊢ ‖∑ j, (tr (pt j)) f‖ ^ 2 ≤ (C * ∫ (u : Space), dw u ^ 4) * ↑J ^ 3 * ‖f‖ ^ 2
  set g := ∑ j : Fin 3 → Fin J, tr (pt j) f
  --> ⊢ ‖g‖ ^ 2 ≤ (C * ∫ (u : Space), dw u ^ 4) * ↑J ^ 3 * ‖f‖ ^ 2
  have e (q) : fe g q = fe f q * ‖∑ j : Fin 3 → Fin J, ew q (pt j)‖ ^ 2 := by
    simp only [fe, g, map_sum, ft_tr, ← sum_mul, norm_mul]; /-> ⊢ (‖∑ i, ew q (pt i)‖ * ‖(ft q) f‖) ^ 2 / ‖q‖ ^ 2 = ‖(ft q) f‖ ^ 2 / ‖q‖ ^ 2 * ‖∑ i, ew q (pt i)‖ ^ 2 -/ ring
  have c1 := integral_convolution (ContinuousLinearMap.mul ℝ ℝ) (fe_int g).1 (box 0 (2 * π)).int.comp_neg
  --> c1 : ∫ (x : Space), MeasureTheory.convolution (fe g) (fun t => ↑(box 0 (2 * π)) (-t)) (ContinuousLinearMap.mul ℝ ℝ) volume x = ((ContinuousLinearMap.mul ℝ ℝ) (∫ (x : Space), fe g x)) (∫ (x : Space), ↑(box 0 (2 * π)) (-x))
  have c2 := integral_convolution (ContinuousLinearMap.mul ℝ ℝ) (fe_int f).1 dw_int
  --> c2 : ∫ (x : Space), MeasureTheory.convolution (fe f) (fun u => dw u ^ 4) (ContinuousLinearMap.mul ℝ ℝ) volume x = ((ContinuousLinearMap.mul ℝ ℝ) (∫ (x : Space), fe f x)) (∫ (x : Space), dw x ^ 4)
  have i2 : Integrable fun u => ∫ p, fe f p * dw (u - p) ^ 4 := (fe_int f).1.integrable_convolution (ContinuousLinearMap.mul ℝ ℝ) dw_int
  simp only [convolution_def, ContinuousLinearMap.mul_apply', neg_sub, ← tr_apply, tr_box, add_zero] at c1 c2
  --> c2 : ∫ (x : Space) (t : Space), fe f t * dw (x - t) ^ 4 = (∫ (x : Space), fe f x) * ∫ (u : Space), dw u ^ 4
  --> c1 : ∫ (x : Space) (t : Space), fe g t * ↑(box x (2 * π)) t = (∫ (x : Space), fe g x) * ∫ (t : Space), ↑(box 0 (2 * π)) (-t)
  have le := integral_mono_of_nonneg (f := fun u => ∫ q, fe g q * box u (2 * π) q)
    (ae_of_all _ fun u => integral_nonneg fun q => mul_nonneg (fe_nonneg _ _) (box_nonneg _ _ _)) ((i2.const_mul C).mul_const ((2 * π) ^ 3 * J ^ 3))
    (ae_of_all _ fun u => by
      --> u : Space
      --> ⊢ (fun u => ∫ (q : Space), fe g q * ↑(box u (2 * π)) q) u ≤ (fun x => (C * ∫ (p : Space), fe f p * dw (x - p) ^ 4) * ((2 * π) ^ 3 * ↑J ^ 3)) u
      simp only
      --> ⊢ … ≤ (C * ∫ (p : Space), fe f p * dw (u - p) ^ 4) * ((2 * π) ^ 3 * ↑J ^ 3)
      rw [← theta_integral J u, ← integral_const_mul (_ * _)]
      --> ⊢ … ≤ ∫ (a : Space), … * (↑(box u (2 * π)) a * ‖∑ j, ew a (pt j)‖ ^ 2)
      refine integral_mono ((box _ _).bm.int (fe_int g).1) ((Ch.intc _ (by fun_prop)).const_mul _) fun q => ?_
      --> q : Space  ⊢ fe g q * ↑(box u (2 * π)) q ≤ … * (↑(box u (2 * π)) q * ‖∑ j, ew q (pt j)‖ ^ 2)
      simp only [box_apply, e]
      --> ⊢ (fe f q * ‖∑ j, ew q (pt j)‖ ^ 2 * if q ∈ cube u (2 * π) then 1 else 0) ≤ … * ((if q ∈ cube u (2 * π) then 1 else 0) * ‖∑ j, ew q (pt j)‖ ^ 2)
      split_ifs with hq
      --> hq : q ∈ cube u (2 * π)  ⊢ fe f q * ‖∑ j, ew q (pt j)‖ ^ 2 * 1 ≤ … * (1 * ‖∑ j, ew q (pt j)‖ ^ 2)
      · rw [mul_one, one_mul]; gcongr; /-> ⊢ fe f q ≤ C * ∫ (p : Space), fe f p * dw (u - p) ^ 4 -/ exact h f m s q u (by linarith [cube_norm hq, pi_lt_d2])
      --> hq : q ∉ cube u (2 * π)  ⊢ fe f q * ‖∑ j, ew q (pt j)‖ ^ 2 * 0 ≤ … * (0 * ‖∑ j, ew q (pt j)‖ ^ 2)
      · simp)
  --> le : ∫ (a : Space) (q : Space), fe g q * ↑(box a (2 * π)) q ≤ ∫ (a : Space), (C * ∫ (p : Space), fe f p * dw (a - p) ^ 4) * ((2 * π) ^ 3 * ↑J ^ 3)
  rw [c1, integral_mul_const, integral_const_mul, c2, integral_neg_eq_self, ← mass_eq, mass_box _ (by positivity), (fe_int f).2, (fe_int g).2] at le
  --> le : 2 * π ^ 2 * ‖g‖ ^ 2 * (2 * π) ^ 3 ≤ C * (2 * π ^ 2 * ‖f‖ ^ 2 * ∫ (u : Space), dw u ^ 4) * ((2 * π) ^ 3 * ↑J ^ 3)
  exact le_of_mul_le_mul_left (a := 2 * π ^ 2 * (2 * π) ^ 3) (by linarith) (by positivity)

def arr (a : ℝ) (J : ℕ) (f : Ch) : Ch := ∑ j : Fin 3 → Fin J, tr (a • pt j) f

lemma sieve : ∃ C, 0 < C ∧ ∀ (f : Ch) (a : ℝ) (J : ℕ), 0 < a → mass f = 0 → (∀ x, f x ≠ 0 → x ∈ cube 0 a) →
    ‖arr a J f‖ ^ 2 ≤ C * J ^ 3 * ‖f‖ ^ 2 := by
  obtain ⟨C, C0, h⟩ := sieve1
  --> C : ℝ;  C0 : 0 ≤ C
  --> h : ∀ (f : Ch) (J : ℕ), mass f = 0 → (∀ (x : Space), ↑f x ≠ 0 → ‖x‖ ≤ 2) → ‖∑ j, (tr (pt j)) f‖ ^ 2 ≤ C * ↑J ^ 3 * ‖f‖ ^ 2
  refine ⟨C + 1, by positivity, fun f a J ha m s => ?_⟩
  --> f : Ch;  a : ℝ;  J : ℕ;  ha : 0 < a;  m : mass f = 0;  s : ∀ (x : Space), ↑f x ≠ 0 → x ∈ cube 0 a
  --> ⊢ ‖arr a J f‖ ^ 2 ≤ (C + 1) * ↑J ^ 3 * ‖f‖ ^ 2
  have a0 : a⁻¹ ≠ 0 := by positivity
  have := h (aff 0 a⁻¹ f) J (by rw [mass_aff _ a0, m]) fun x hx => by
    --> x : Space;  hx : ↑((aff 0 a⁻¹) f) x ≠ 0  ⊢ ‖x‖ ≤ 2
    have := cube_norm (s _ (right_ne_zero_of_mul hx))
    --> this : ‖a⁻¹⁻¹ • (x - 0) - 0‖ ≤ 2 * a
    simp [norm_smul, abs_of_pos ha] at this; /-> this : a * ‖x‖ ≤ 2 * a -/ nlinarith
  --> this : ‖∑ j, (tr (pt j)) ((aff 0 a⁻¹) f)‖ ^ 2 ≤ C * ↑J ^ 3 * ‖(aff 0 a⁻¹) f‖ ^ 2
  have e : ∑ j : Fin 3 → Fin J, tr (pt j) (aff 0 a⁻¹ f) = aff 0 a⁻¹ (arr a J f) := by
    ext; /-> x✝ : Space  ⊢ ↑(∑ j, (tr (pt j)) ((aff 0 a⁻¹) f)) x✝ = ↑((aff 0 a⁻¹) (arr a J f)) x✝ -/ simp [arr, aff_apply, smul_sub]
  rw [e, normsq_aff _ a0, normsq_aff _ a0, ← mul_div_assoc, div_le_div_iff_of_pos_right (by positivity)] at this
  --> this : ‖arr a J f‖ ^ 2 ≤ C * ↑J ^ 3 * ‖f‖ ^ 2
  exact this.trans (by gcongr; /-> ⊢ C ≤ C + 1 -/ simp)

end Gas
end

/-! Stability of jellium, and a bound on the field energy of the mean charge. -/
noncomputable section
namespace Gas
open MeasureTheory Real Filter Finset
open scoped RealInnerProductSpace

/-- `f` is integrable, with integral `a`. -/
def HI {α : Type*} [MeasureSpace α] (f : α → ℝ) (a : ℝ) : Prop := Integrable f ∧ ∫ x, f x = a
section
variable {α β : Type*} [MeasureSpace α] [MeasureSpace β] {f g : α → ℝ} {a b : ℝ}
lemma HI.of (h : Integrable f) : HI f (∫ x, f x) := ⟨h, rfl⟩
lemma HI.add (h : HI f a) (k : HI g b) : HI (fun x => f x + g x) (a + b) := ⟨h.1.add k.1, by rw [integral_add h.1 k.1, h.2, k.2]⟩
lemma HI.sub (h : HI f a) (k : HI g b) : HI (fun x => f x - g x) (a - b) := ⟨h.1.sub k.1, by rw [integral_sub h.1 k.1, h.2, k.2]⟩
lemma HI.mul (h : HI f a) (c : ℝ) : HI (fun x => c * f x) (c * a) := ⟨h.1.const_mul c, by rw [integral_const_mul, h.2]⟩
lemma HI.sum {κ : Type*} (S : Finset κ) {f : κ → α → ℝ} {a : κ → ℝ} (h : ∀ i, HI (f i) (a i)) : HI (fun x => ∑ i ∈ S, f i x) (∑ i ∈ S, a i) :=
  ⟨integrable_finset_sum _ fun i _ => (h i).1, by rw [integral_finset_sum _ fun i _ => (h i).1]; simp only [(h _).2]⟩
lemma HI.le (h : HI f a) (k : HI g b) (l : ∀ x, f x ≤ g x) : a ≤ b := h.2 ▸ k.2 ▸ integral_mono h.1 k.1 l
lemma HI.nonneg (h : HI f a) (l : ∀ x, 0 ≤ f x) : 0 ≤ a := h.2 ▸ integral_nonneg l
lemma HI.congr (h : HI f a) (e : ∀ x, f x = g x) (l : a = b) : HI g b := by rwa [← funext e, ← l]
lemma HI.swap [SFinite (volume : Measure α)] [SFinite (volume : Measure β)] {K : α → β → ℝ} (m : Measurable (Function.uncurry K))
    (p : ∀ x y, 0 ≤ K x y) (k : ∀ x, HI (K x) (f x)) (h : HI f a) : HI (fun y => ∫ x, K x y) a := by
  have i : Integrable (Function.uncurry K) (volume.prod volume) := (integrable_prod_iff m.aestronglyMeasurable).2
    ⟨ae_of_all _ fun x => (k x).1, by simpa only [Function.uncurry, norm_of_nonneg (p _ _), (k _).2] using h.1⟩
  exact ⟨i.integral_prod_right, by rw [← integral_integral_swap i]; /-> ⊢ ∫ (x : α) (y : β), K x y = a -/ simpa only [(k _).2] using h.2⟩
end

lemma gs_hi {t : ℝ} (h : 0 < t) (x : Space) : HI (fun z => gs t (z - x)) ((√π / t) ^ 3) :=
  ⟨(gs_int h).comp_sub_right x, by rw [integral_sub_right_eq_self, gs_integral h]⟩
lemma gs_two {t : ℝ} (h : 0 < t) (x y : Space) : HI (fun z => gs (√2 * t) (z - x) * gs (√2 * t) (z - y)) ((√π / (2 * t)) ^ 3 * gs t (x - y)) :=
  ((gs_hi (t := 2 * t) (by positivity) ((2⁻¹ : ℝ) • (x + y))).mul (gs t (x - y))).congr (fun z => by
    --> ⊢ gs t (x - y) * gs (2 * t) (z - 2⁻¹ • (x + y)) = gs (√2 * t) (z - x) * gs (√2 * t) (z - y)
    simp only [gs, ← exp_add, norm_sq3, mul_pow, sq_sqrt two_pos.le]; congr 1; simp; ring) (mul_comm _ _)
lemma Ker.hi {K} (h : Ker K) (f g : Ch) : HI (fun p : Space × Space => f p.1 * (g p.2 * K (p.1 - p.2))) (DK K f g) := ⟨h.int2 f g, (h.eq f g).symm⟩
lemma DK_mono {K K'} (h : Ker K) (k : Ker K') {f g : Ch} (f0 : ∀ x, 0 ≤ f x) (g0 : ∀ x, 0 ≤ g x) (l : ∀ x, K x ≤ K' x) : DK K f g ≤ DK K' f g :=
  (h.hi f g).le (k.hi f g) fun p => by have := f0 p.1; have := g0 p.2; gcongr; /-> this✝ : 0 ≤ ↑f p.1;  this : 0 ≤ ↑g p.2  ⊢ K (p.1 - p.2) ≤ K' (p.1 - p.2) -/ exact l _
lemma pot_box_le {K : Space → ℝ} (i : Integrable K) (p : ∀ x, 0 ≤ K x) (a L x) : pot K (box a L) x ≤ ∫ y, K y := by
  rw [← integral_sub_left_eq_self K _ x]
  --> ⊢ pot K (box a L) x ≤ ∫ (x_1 : Space), K (x - x_1) ∂volume
  exact integral_mono_of_nonneg (ae_of_all _ fun y => mul_nonneg (box_nonneg _ _ _) (p _)) (i.comp_sub_left x)
    (ae_of_all _ fun y => mul_le_of_le_one_left (p _) (box_le _ _ _))
lemma DK_box_le {t : ℝ} (h : 0 < t) {f : Ch} (f0 : ∀ x, 0 ≤ f x) (L) : DK (gs t) f (box 0 L) ≤ mass f * (8 / t ^ 3) := by
  refine le_trans (integral_mono (((gs_bm t).ker.bm _).int f.int) (f.int.mul_const (8 / t ^ 3)) fun x => mul_le_mul_of_nonneg_left
    ((pot_box_le (gs_int h) (fun x => (gs_pos t x).le) _ _ _).trans ?_) (f0 x)) (integral_mul_const _ _).le
  --> x : Space  ⊢ ∫ (y : Space), gs t y ≤ 8 / t ^ 3
  rw [gs_integral h, div_pow, show (8 : ℝ) = 2 ^ 3 by norm_num]; gcongr
  --> ⊢ √π ≤ 2
  exact sqrt_le_iff.2 ⟨by simp, by linarith [pi_le_four]⟩

variable {N : ℕ} {ψ : (Fin N → Space) → ℝ} {T w : ℝ} {ρ : Ch}
lemma St.shift (h : St ψ) (v) : ∃ a ≤ ∫ x, fderiv ℝ ψ x v ^ 2, HI (fun x => (ψ (x + v) - ψ x) ^ 2) a := by
  have c := h.dcont v
  --> c : Continuous fun x => (fderiv ℝ ψ x) v
  have s := HI.swap (K := fun (s : ℝ) x => (Set.Ioc 0 1).indicator 1 s * fderiv ℝ ψ (x + s • v) v ^ 2) (a := ∫ x, fderiv ℝ ψ x v ^ 2)
    (f := fun s => (Set.Ioc 0 1).indicator 1 s * ∫ x, fderiv ℝ ψ x v ^ 2)
    (((measurable_one.indicator measurableSet_Ioc).comp measurable_fst).mul ((c.measurable.comp (by fun_prop)).pow_const 2))
    (fun _ _ => mul_nonneg (Set.indicator_nonneg (by simp) _) (sq_nonneg _))
    (fun s => HI.mul ⟨(h.dint v).comp_add_right (s • v), integral_add_right_eq_self (fderiv ℝ ψ · v ^ 2) _⟩ _)
    ⟨((integrable_indicator_iff measurableSet_Ioc).2 (integrableOn_const (by simp))).mul_const _, by simp [integral_mul_const, integral_indicator_one measurableSet_Ioc]⟩
  --> s : HI (fun y => ∫ (x : ℝ), (Set.Ioc 0 1).indicator 1 x * (fderiv ℝ ψ (y + x • v)) v ^ 2) (∫ (x : Fin N → Space), (fderiv ℝ ψ x) v ^ 2)
  have le (x) : (ψ (x + v) - ψ x) ^ 2 ≤ ∫ s : ℝ, (Set.Ioc 0 1).indicator 1 s * fderiv ℝ ψ (x + s • v) v ^ 2 := by
    have c' : Continuous fun s : ℝ => fderiv ℝ ψ (x + s • v) v := c.comp (by fun_prop)
    have ftc := intervalIntegral.integral_eq_sub_of_hasDerivAt (f := fun s : ℝ => ψ (x + s • v)) (a := 0) (b := 1)
      (fun s _ => (h.diff _).hasFDerivAt.comp_hasDerivAt s (by simpa using ((hasDerivAt_id s).smul_const v).const_add x)) (c'.intervalIntegrable _ _)
    --> ftc : ∫ (y : ℝ) in 0..1, (fderiv ℝ ψ (x + y • v)) v = ψ (x + 1 • v) - ψ (x + 0 • v)
    have := (cs_int (μ := volume.restrict (Set.Ioc 0 1)) (w := fun _ => 1) (by simp) (by simp) c'.measurable (continuous_const.mul (c'.pow 2)).integrableOn_Ioc).2
    --> this : (∫ (x_1 : ℝ) in Set.Ioc 0 1, 1 * (fderiv ℝ ψ (x + x_1 • v)) v) ^ 2 ≤ (∫ (x : ℝ) in Set.Ioc 0 1, 1) * ∫ (x_1 : ℝ) in Set.Ioc 0 1, 1 * (fderiv ℝ ψ (x + x_1 • v)) v ^ 2
    rw [intervalIntegral.integral_of_le zero_le_one] at ftc
    --> ftc : ∫ (x_1 : ℝ) in Set.Ioc 0 1, (fderiv ℝ ψ (x + x_1 • v)) v ∂volume = ψ (x + 1 • v) - ψ (x + 0 • v)
    simp [ftc] at this
    --> this : (ψ (x + v) - ψ x) ^ 2 ≤ ∫ (x_1 : ℝ) in Set.Ioc 0 1, (fderiv ℝ ψ (x + x_1 • v)) v ^ 2
    rw [← integral_indicator measurableSet_Ioc] at this
    --> this : (ψ (x + v) - ψ x) ^ 2 ≤ ∫ (x_1 : ℝ), (Set.Ioc 0 1).indicator (fun x_2 => (fderiv ℝ ψ (x + x_2 • v)) v ^ 2) x_1
    simpa [Set.indicator] using this
  have hc := h.cont
  --> hc : Continuous ψ
  have i := s.1.mono' (f := fun x => (ψ (x + v) - ψ x) ^ 2) (Continuous.aestronglyMeasurable (by fun_prop)) (ae_of_all _ fun x => by simpa using le x)
  --> i : Integrable (fun x => (ψ (x + v) - ψ x) ^ 2) volume
  exact ⟨_, HI.le ⟨i, rfl⟩ s le, i, rfl⟩

lemma St.shifts (h : St ψ) (u : Space) : ∑ i, ∫ x, fderiv ℝ ψ x (Pi.single i u) ^ 2 ≤ ‖u‖ ^ 2 * ∫ x, grad2 ψ x := by
  refine (HI.sum univ fun i => ⟨h.dint (Pi.single i u), rfl⟩).le (HI.mul ⟨h.gint, rfl⟩ _) fun x => ?_
  --> x : Fin N → Space  ⊢ ∑ i, (fderiv ℝ ψ x) (Pi.single i u) ^ 2 ≤ ‖u‖ ^ 2 * grad2 ψ x
  rw [grad2, mul_sum]; refine sum_le_sum fun i _ => ?_
  --> i : Fin N;  x✝ : i ∈ univ
  --> ⊢ (fderiv ℝ ψ x) (Pi.single i u) ^ 2 ≤ ‖u‖ ^ 2 * ∑ k, (fderiv ℝ ψ x) (dir i k) ^ 2
  have : Pi.single i u = ∑ k, u k • dir i k := by
    ext j l; /-> j : Fin N;  l : Fin 3  ⊢ (Pi.single i u j).ofLp l = ((∑ k, u.ofLp k • dir i k) j).ofLp l -/ by_cases e : j = i <;> simp [dir, e, Pi.single_apply]
  rw [this, EuclideanSpace.real_norm_sq_eq]; /-> ⊢ (fderiv ℝ ψ x) (∑ k, u.ofLp k • dir i k) ^ 2 ≤ (∑ i, u.ofLp i ^ 2) * ∑ k, (fderiv ℝ ψ x) (dir i k) ^ 2 -/ simpa using sum_mul_sq_le_sq_mul_sq univ (u ·) fun k => fderiv ℝ ψ x (dir i k)

lemma pairs_bm {K} (k : BM K) : BM (pairs (ι := Fin N) K) := BM.sum _ fun i => BM.sum _ fun j => k.comp (by fun_prop)
def PP (ψ : (Fin N → Space) → ℝ) (t : ℝ) : ℝ := ∑ i, ∑ j ∈ univ.erase i, ∫ x, ψ x ^ 2 * gs t (x i - x j)
lemma St.gsi (h : St ψ) (t) (i j : Fin N) : Integrable fun x => ψ x ^ 2 * gs t (x i - x j) := ((gs_bm t).comp (by fun_prop)).int h.int
lemma PP_nonneg (t) : 0 ≤ PP ψ t := by unfold PP gs; /-> ⊢ 0 ≤ ∑ i, ∑ j ∈ univ.erase i, ∫ (x : Fin N → Space), ψ x ^ 2 * rexp (-t ^ 2 * ‖x i - x j‖ ^ 2) -/ positivity
lemma ae_apart {i j : Fin N} (n : j ≠ i) : ∀ᵐ x : Fin N → Space, x i - x j ≠ 0 := by
  have := Measure.addHaar_submodule volume (LinearMap.ker (LinearMap.proj (R := ℝ) (φ := fun _ : Fin N => Space) i - LinearMap.proj j)) fun h => by
    --> h : (LinearMap.proj i - LinearMap.proj j).ker = ⊤  ⊢ False
    simpa [dir, n] using Submodule.eq_top_iff'.1 h (dir i 0)
  --> this : volume ↑(LinearMap.proj i - LinearMap.proj j).ker = 0
  exact measure_eq_zero_iff_ae_notMem.1 this
lemma WF.PP_int (h : WF ψ T w ρ) : IntegrableOn (PP ψ) (Set.Ioi 0) ∧ 2 * w = 2 / √π * ∫ t in Set.Ioi 0, PP ψ t := by
  have c := h.cont
  --> c : Continuous ψ
  have s (i j : Fin N) (n : j ∈ univ.erase i) := vc_swap (F := fun x => ψ x ^ 2) (by fun_prop) (by fun_prop) (ae_apart (ne_of_mem_erase n)) (by simpa only [mul_comm] using h.vint i j)
  --> s : ∀ (i j : Fin N), j ∈ univ.erase i → IntegrableOn (fun t => ∫ (y : Fin N → Space), ψ y ^ 2 * gs t (y i - y j) ∂volume) (Set.Ioi 0) volume ∧ ∫ (y : Fin N → Space), ψ y ^ 2 * vc (y i - y j) ∂volume = 2 / √π * ∫ (t : ℝ) in Set.Ioi 0, ∫ (y : Fin N → Space), ψ y ^ 2 * gs t (y i - y j) ∂volume
  have i1 (i) := integrable_finset_sum _ fun j n => (s i j n).1
  --> i1 : ∀ (i : Fin N), Integrable (fun a => ∑ i_1 ∈ univ.erase i, ∫ (y : Fin N → Space), ψ y ^ 2 * gs a (y i - y i_1) ∂volume) (volume.restrict (Set.Ioi 0))
  refine ⟨integrable_finset_sum _ fun i _ => i1 i, ?_⟩
  --> ⊢ 2 * w = 2 / √π * ∫ (t : ℝ) in Set.Ioi 0, PP ψ t
  simp only [← h.rep, pairs, PP, sum_mul]
  --> ⊢ ∫ (x : Fin N → Space), ∑ x_1, ∑ i, vc (x x_1 - x i) * ψ x ^ 2 = 2 / √π * ∫ (t : ℝ) in Set.Ioi 0, ∑ i, ∑ j ∈ univ.erase i, ∫ (x : Fin N → Space), ψ x ^ 2 * gs t (x i - x j)
  rw [(HI.sum univ fun i => HI.sum univ fun j => ⟨h.vint i j, rfl⟩).2, integral_finset_sum _ fun i _ => i1 i, mul_sum]
  --> ⊢ ∑ i, ∑ i_1, ∫ (x : Fin N → Space), vc (x i - x i_1) * ψ x ^ 2 = ∑ i, 2 / √π * ∫ (a : ℝ) in Set.Ioi 0, ∑ i_1 ∈ univ.erase i, ∫ (y : Fin N → Space), ψ y ^ 2 * gs a (y i - y i_1) ∂volume
  refine sum_congr rfl fun i _ => ?_
  --> i : Fin N;  x✝ : i ∈ univ
  --> ⊢ ∑ i_1, ∫ (x : Fin N → Space), vc (x i - x i_1) * ψ x ^ 2 = 2 / √π * ∫ (a : ℝ) in Set.Ioi 0, ∑ i_1 ∈ univ.erase i, ∫ (y : Fin N → Space), ψ y ^ 2 * gs a (y i - y i_1) ∂volume
  rw [integral_finset_sum _ fun j n => (s i j n).1, mul_sum, ← sum_erase (a := i) _ (by simp [vc])]
  --> ⊢ ∑ x ∈ univ.erase i, ∫ (x_1 : Fin N → Space), vc (x_1 i - x_1 x) * ψ x_1 ^ 2 = ∑ i_1 ∈ univ.erase i, 2 / √π * ∫ (a : ℝ) in Set.Ioi 0, …
  exact sum_congr rfl fun j n => by rw [← (s i j n).2]; /-> j : Fin N;  n : j ∈ univ.erase i  ⊢ ∫ (x : Fin N → Space), vc (x i - x j) * ψ x ^ 2 = ∫ (y : Fin N → Space), ψ y ^ 2 * vc (y i - y j) ∂volume -/ simp only [mul_comm]
lemma WF.hi (h : WF ψ T w ρ) {u} (hu : BM u) : HI (fun x => (∑ i, u (x i)) * ψ x ^ 2) (∫ y, ρ y * u y) :=
  ⟨(BM.sum _ fun j => hu.comp (measurable_pi_apply j)).int' h.int, h.dens u hu⟩
lemma WF.variance (h : WF ψ T w ρ) {t : ℝ} (t0 : 0 < t) : DK (gs t) ρ ρ ≤ PP ψ t + N := by
  have := (((HI.sum univ fun i => HI.sum (univ.erase i) fun j => ⟨h.gsi t i j, rfl⟩).sub ((h.hi ((gs_bm t).ker.bm ρ)).mul 2)).add
    (HI.mul ⟨h.int, h.one⟩ (N + DK (gs t) ρ ρ))).nonneg fun x => by
    --> x : Fin N → Space
    --> ⊢ 0 ≤ ∑ i, ∑ i_1 ∈ univ.erase i, ψ x ^ 2 * gs t (x i - x i_1) - 2 * ((∑ i, pot (gs t) ρ (x i)) * ψ x ^ 2) + (↑N + DK (gs t) ρ ρ) * ψ x ^ 2
    have := mul_nonneg (sq_nonneg (ψ x)) (UK_gs_nonneg t0 x ρ)
    --> this : 0 ≤ ψ x ^ 2 * UK (gs t) x ρ
    simp [UK, ← mul_sum] at this ⊢; /-> this : 0 ≤ ψ x ^ 2 * (∑ i, ∑ j, gs t (x i - x j) - 2 * ∑ i, pot (gs t) ρ (x i) + DK (gs t) ρ ρ)  ⊢ 0 ≤ ψ x ^ 2 * (∑ x_1, ∑ i, gs t (x x_1 - x i) - ↑N) - … + (↑N + DK (gs t) ρ ρ) * ψ x ^ 2 -/ linarith
  --> this : 0 ≤ ((∑ i, ∑ i_1 ∈ univ.erase i, ∫ (x : Fin N → Space), ψ x ^ 2 * gs t (x i - x i_1)) - 2 * ∫ (y : Space), ↑ρ y * pot (gs t) ρ y) + (↑N + DK (gs t) ρ ρ) * 1
  unfold PP DK at *; /-> this : 0 ≤ … + (↑N + ∫ (x : Space), ↑ρ x * pot (gs t) ρ x) * 1  ⊢ ∫ (x : Space), ↑ρ x * pot (gs t) ρ x ≤ (∑ i, ∑ j ∈ univ.erase i, ∫ (x : Fin N → Space), ψ x ^ 2 * gs t (x i - x j)) + ↑N -/ linarith

lemma WF.short (h : WF ψ T w ρ) (r0 : ∀ x, 0 ≤ ρ x) {t : ℝ} (t0 : 0 < t) (u : Space) :
    DK (gs t) ρ ρ ≤ 2 * PP ψ t + 2 * DK (fun r => gs t (r + u)) ρ ρ + 24 * ‖u‖ ^ 2 * T := by
  have c := h.cont
  --> c : Continuous ψ
  obtain ⟨κ, hk⟩ : ∃ κ : ℝ, κ = (√π / (2 * t)) ^ 3 := ⟨_, rfl⟩
  let g := gs (√2 * t)
  have two (x y : Space) : HI (fun z => g (z - x) * g (z - y)) (κ * gs t (x - y)) := by rw [hk]; /-> ⊢ HI (fun z => g (z - x) * g (z - y)) ((√π / (2 * t)) ^ 3 * gs t (x - y)) -/ exact gs_two t0 x y
  have gm : Measurable g := (gs_bm (√2 * t)).1
  have g0 (x) : 0 ≤ g x := (gs_pos (√2 * t) x).le
  have gb (z : Space) : BM fun x => g (z - x) := (gs_bm (√2 * t)).comp (measurable_const_sub z)
  have gi (z : Space) (i : Fin N) : BM fun x : Fin N → Space => g (z - x i) := (gs_bm (√2 * t)).comp (p := fun x : Fin N → Space => z - x i) (by fun_prop)
  set n := pot g ρ
  have hn (z : Space) : HI (fun x : Fin N → Space => (∑ i, g (z - x i)) * ψ x ^ 2) (n z) := by have := WF.hi h (gb z); simp only [n, pot]; /-> this : HI (fun x => (∑ i, g (z - x i)) * ψ x ^ 2) (∫ (y : Space), ↑ρ y * g (z - y))  ⊢ HI (fun x => (∑ i, g (z - x i)) * ψ x ^ 2) (∫ (y : Space), ↑ρ y * g (z - y)) -/ exact this
  have A (u : Space) : HI (fun z => n z * n (z + u)) (κ * DK (fun r => gs t (r + u)) ρ ρ) :=
    (HI.swap (f := fun p : Space × Space => κ * (ρ p.1 * (ρ p.2 * gs t (p.1 - p.2 + u)))) (K := fun (p : Space × Space) z => ρ p.1 * g (z - p.1) * (ρ p.2 * g (z + u - p.2))) (by fun_prop)
      (fun _ _ => mul_nonneg (mul_nonneg (r0 _) (g0 _)) (mul_nonneg (r0 _) (g0 _)))
      (fun p => ((two p.1 (p.2 - u)).mul (ρ p.1 * ρ p.2)).congr (fun z => by rw [sub_sub_eq_add_sub]; ring) (by rw [← sub_add]; /-> p : Space × Space  ⊢ ↑ρ p.1 * ↑ρ p.2 * (κ * gs t (p.1 - p.2 + u)) = κ * (↑ρ p.1 * (↑ρ p.2 * gs t (p.1 - p.2 + u))) -/ ring))
      ((((gs_bm t).comp (measurable_add_const u)).ker.hi ρ ρ).mul κ)).congr (fun z => integral_prod_mul (fun y => ρ y * g (z - y)) fun y => ρ y * g (z + u - y)) rfl
  have B := HI.sum univ fun i => HI.sum (univ.erase i) fun j => HI.swap (f := fun x => κ * (ψ x ^ 2 * gs t (x i - x j))) (K := fun x z => ψ x ^ 2 * (g (z - x i) * g (z - x j))) (by fun_prop)
    (fun _ _ => mul_nonneg (sq_nonneg _) (mul_nonneg (g0 _) (g0 _))) (fun x => ((two (x i) (x j)).mul (ψ x ^ 2)).congr (fun _ => rfl) (mul_left_comm _ _ _)) ((HI.of (h.gsi t i j)).mul κ)
  --> B : HI (fun x => ∑ i, ∑ i_1 ∈ univ.erase i, ∫ (x_1 : Fin N → Space), ψ x_1 ^ 2 * (g (x - x_1 i) * g (x - x_1 i_1))) (∑ i, ∑ i_1 ∈ univ.erase i, κ * ∫ (x : Fin N → Space), ψ x ^ 2 * gs t (x i - x i_1))
  have sh (i : Fin N) := St.shift h.toSt (Pi.single i u : Fin N → Space)
  --> sh : ∀ (i : Fin N), ∃ a ≤ ∫ (x : Fin N → Space), (fderiv ℝ ψ x) (Pi.single i u) ^ 2, HI (fun x => (ψ (x + Pi.single i u) - ψ x) ^ 2) a
  choose a al ha using sh
  --> a : Fin N → ℝ;  al : ∀ (i : Fin N), a i ≤ ∫ (x : Fin N → Space), (fderiv ℝ ψ x) (Pi.single i u) ^ 2
  --> ha : ∀ (i : Fin N), HI (fun x => (ψ (x + Pi.single i u) - ψ x) ^ 2) (a i)
  have sm {F : (Fin N → Space) → ℝ} {a : ℝ} (m : Measurable F) (p : ∀ x, 0 ≤ F x) (k : HI F a) (i : Fin N) :
      HI (fun z : Space => ∫ x, F x * g (z - x i)) ((√π / (√2 * t)) ^ 3 * a) :=
    HI.swap (f := fun x => (√π / (√2 * t)) ^ 3 * F x) (K := fun (x : Fin N → Space) (z : Space) => F x * g (z - x i)) (by fun_prop)
    (fun x _ => mul_nonneg (p x) (g0 _)) (fun x => by have := (gs_hi (t := √2 * t) (by positivity) (x i)).mul (F x); rwa [mul_comm (F x) (_ ^ 3)] at this) (k.mul _)
  have ms (v : Fin N → Space) : Continuous fun x => ψ (x + v) - ψ x := (c.comp (continuous_add_const v)).sub c
  have C0 (i : Fin N) : HI (fun z : Space => ∫ x : Fin N → Space, (ψ (x + Pi.single i u) - ψ x) ^ (2 : ℕ) * g (z - x i)) ((√π / (√2 * t)) ^ (3 : ℕ) * a i) := by
    refine sm ?_ ?_ (ha i) i
    --> ⊢ Measurable fun x => (ψ (x + Pi.single i u) - ψ x) ^ 2
    · exact (ms _).measurable.pow_const 2
    --> ⊢ ∀ (x : Fin N → Space), 0 ≤ (ψ (x + Pi.single i u) - ψ x) ^ 2
    · intro x; /-> x : Fin N → Space -/ positivity
  have C := HI.sum univ C0
  --> C : HI (fun x => ∑ i, ∫ (x_1 : Fin N → Space), (ψ (x_1 + Pi.single i u) - ψ x_1) ^ 2 * g (x - x_1 i)) (∑ i, (√π / (√2 * t)) ^ 3 * a i)
  have L := (A 0).le (((B.add (A u)).mul 2).add (C.mul 4)) fun z => by
    --> z : Space
    --> ⊢ n z * n (z + 0) ≤ 2 * ((∑ i, ∑ i_1 ∈ univ.erase i, ∫ (x : Fin N → Space), ψ x ^ 2 * (g (z - x i) * g (z - x i_1))) + n z * n (z + u)) + 4 * ∑ i, ∫ (x : Fin N → Space), (ψ (x + Pi.single i u) - ψ x) ^ 2 * g (z - x i)
    have b := HI.sum univ fun i => HI.sum (univ.erase i) fun j => HI.of (((gi z i).mul (gi z j)).int h.int)
    --> b : HI (fun x => ∑ i, ∑ i_1 ∈ univ.erase i, ψ x ^ 2 * (g (z - x i) * g (z - x i_1))) (∑ i, ∑ i_1 ∈ univ.erase i, ∫ (x : Fin N → Space), ψ x ^ 2 * (g (z - x i) * g (z - x i_1)))
    have c := HI.sum univ fun i => HI.of ((gi z i).int (ha i).1)
    --> c : HI (fun x => ∑ i, (ψ (x + Pi.single i u) - ψ x) ^ 2 * g (z - x i)) (∑ i, ∫ (x : Fin N → Space), (ψ (x + Pi.single i u) - ψ x) ^ 2 * g (z - x i))
    have n0 (z) := (hn z).nonneg fun x => mul_nonneg (sum_nonneg fun _ _ => g0 _) (sq_nonneg _)
    --> n0 : ∀ (z : Space), 0 ≤ n z
    have b0 := b.nonneg fun x => by simp only [g, gs]; /-> x : Fin N → Space  ⊢ 0 ≤ ∑ x_1, ∑ x_2 ∈ univ.erase x_1, ψ x ^ 2 * (rexp (-(√2 * t) ^ 2 * ‖z - x x_1‖ ^ 2) * rexp (-(√2 * t) ^ 2 * ‖z - x x_2‖ ^ 2)) -/ positivity
    --> b0 : 0 ≤ ∑ i, ∑ i_1 ∈ univ.erase i, ∫ (x : Fin N → Space), ψ x ^ 2 * (g (z - x i) * g (z - x i_1))
    have c0 := c.nonneg fun x => by simp only [g, gs]; /-> x : Fin N → Space  ⊢ 0 ≤ ∑ x_1, (ψ (x + Pi.single x_1 u) - ψ x) ^ 2 * rexp (-(√2 * t) ^ 2 * ‖z - x x_1‖ ^ 2) -/ positivity
    --> c0 : 0 ≤ ∑ i, ∫ (x : Fin N → Space), (ψ (x + Pi.single i u) - ψ x) ^ 2 * g (z - x i)
    have l1 := ((hn z).mul (2 * n z - 1)).le (b.add (HI.mul ⟨h.int, h.one⟩ (n z ^ 2))) fun x => by
      --> x : Fin N → Space
      --> ⊢ (2 * n z - 1) * ((∑ i, g (z - x i)) * ψ x ^ 2) ≤ ∑ i, ∑ i_1 ∈ univ.erase i, … + n z ^ 2 * ψ x ^ 2
      have : ∑ i, g (z - x i) * g (z - x i) ≤ ∑ i, g (z - x i) := sum_le_sum fun i _ => mul_le_of_le_one_left (g0 _) (gs_le _ _)
      simp only [sum_erase_eq_sub (mem_univ _), sum_sub_distrib]; simp only [← mul_sum, ← sum_mul]
      --> ⊢ … ≤ ψ x ^ 2 * ((∑ i, g (z - x i)) * ∑ i, g (z - x i)) - ψ x ^ 2 * ∑ i, g (z - x i) * g (z - x i) + n z ^ 2 * ψ x ^ 2
      linarith [mul_le_mul_of_nonneg_left this (sq_nonneg (ψ x)), sq_nonneg (ψ x * (∑ i, g (z - x i) - n z))]
    --> l1 : (2 * n z - 1) * n z ≤ (∑ i, ∑ i_1 ∈ univ.erase i, ∫ (x : Fin N → Space), ψ x ^ 2 * (g (z - x i) * g (z - x i_1))) + n z ^ 2 * 1
    have tl {F : (Fin N → Space) → ℝ} (k : Integrable F) (v : Fin N → Space) : HI (fun x => F (x + v)) (∫ x, F x) := ⟨k.comp_add_right v, integral_add_right_eq_self F v⟩
    have d := HI.sum univ fun i : Fin N => tl ((gi (z + u) i).int' h.int) (Pi.single i u)
    --> d : HI (fun x => ∑ i, g (z + u - (x + Pi.single i u) i) * ψ (x + Pi.single i u) ^ 2) (∑ i, ∫ (x : Fin N → Space), g (z + u - x i) * ψ x ^ 2)
    rw [← integral_finset_sum _ fun i _ => (gi (z + u) i).int' h.int] at d
    --> d : HI … (∫ (a : Fin N → Space), ∑ i, g (z + u - a i) * ψ a ^ 2 ∂volume)
    simp only [← sum_mul, (hn _).2] at d
    --> d : HI (fun x => ∑ i, g (z + u - (x + Pi.single i u) i) * ψ (x + Pi.single i u) ^ 2) (n (z + u))
    have l2 := (hn z).le ((d.add c).mul 2) fun x => by
      --> x : Fin N → Space
      --> ⊢ (∑ i, g (z - x i)) * ψ x ^ 2 ≤ 2 * (∑ i, g (z + u - (x + Pi.single i u) i) * ψ (x + Pi.single i u) ^ 2 + ∑ i, …)
      rw [← sum_add_distrib, mul_sum, sum_mul]
      --> ⊢ ∑ i, g (z - x i) * ψ x ^ 2 ≤ ∑ i, 2 * (… + …)
      refine sum_le_sum fun i _ => ?_
      --> i : Fin N;  x✝ : i ∈ univ  ⊢ g (z - x i) * ψ x ^ 2 ≤ …
      simp only [Pi.add_apply, Pi.single_eq_same, add_sub_add_right_eq_sub]
      --> ⊢ g (z - x i) * ψ x ^ 2 ≤ 2 * (g (z - x i) * ψ (x + Pi.single i u) ^ 2 + …)
      linarith [mul_nonneg (g0 (z - x i)) (sq_nonneg (2 * ψ (x + Pi.single i u) - ψ x))]
    --> l2 : n z ≤ 2 * (n (z + u) + ∑ i, ∫ (x : Fin N → Space), (ψ (x + Pi.single i u) - ψ x) ^ 2 * g (z - x i))
    rw [add_zero]
    --> ⊢ n z * n z ≤ …
    rcases le_total (n z) 2 with l | l <;> nlinarith [n0 z, mul_nonneg (n0 z) (n0 (z + u))]
  --> L : κ * DK (fun r => gs t (r + 0)) ρ ρ ≤ 2 * ((∑ i, ∑ i_1 ∈ univ.erase i, κ * ∫ (x : Fin N → Space), ψ x ^ 2 * gs t (x i - x i_1)) + κ * DK (fun r => gs t (r + u)) ρ ρ) + 4 * ∑ i, (√π / (√2 * t)) ^ 3 * a i
  simp only [add_zero, ← mul_sum] at L
  --> L : κ * DK (fun r => gs t r) ρ ρ ≤ 2 * ((κ * ∑ i, ∑ i_1 ∈ univ.erase i, …) + κ * DK (fun r => gs t (r + u)) ρ ρ) + 4 * ((√π / (√2 * t)) ^ 3 * ∑ i, a i)
  have l1 := (sum_le_sum fun i _ => al i).trans (h.shifts u)
  --> l1 : ∑ i, a i ≤ ‖u‖ ^ 2 * ∫ (x : Fin N → Space), grad2 ψ x
  have l2 : (√π / (√2 * t)) ^ 3 ≤ 3 * κ := by
    rw [hk]; field_simp; /-> ⊢ 2 ^ 3 ≤ √2 ^ 3 * 3 -/ nlinarith [sq_sqrt (show (0 : ℝ) ≤ 2 by simp), sqrt_nonneg 2]
  have k0 : 0 < κ := by rw [hk]; /-> ⊢ 0 < (√π / (2 * t)) ^ 3 -/ positivity
  have := mul_le_mul l2 l1 (sum_nonneg fun i _ => (ha i).nonneg fun _ => sq_nonneg _) (by positivity)
  --> this : (√π / (√2 * t)) ^ 3 * ∑ i, a i ≤ 3 * κ * (‖u‖ ^ 2 * ∫ (x : Fin N → Space), grad2 ψ x)
  rw [h.kin] at this
  --> this : (√π / (√2 * t)) ^ 3 * ∑ i, a i ≤ 3 * κ * (‖u‖ ^ 2 * (2 * T))
  exact le_of_mul_le_mul_left (by unfold PP; linarith) k0

lemma WF.short2 (h : WF ψ T w ρ) (r0 : ∀ x, 0 ≤ ρ x) {t : ℝ} (t1 : 1 ≤ t) :
    DK (gs t) ρ ρ ≤ 2 * PP ψ t + (16 * exp 2 * √π ^ 3 * DK (gs 2⁻¹) ρ ρ + 96 * T) * t ^ (-(6 / 5) : ℝ) := by
  have t0 : 0 < t := by linarith
  obtain ⟨R, R0, R1, e1, e2⟩ : ∃ R > 0, R ≤ 1 ∧ t ^ (-(6 / 5) : ℝ) = R ^ 2 ∧ (t ^ 3)⁻¹ = R ^ 5 :=
    ⟨t ^ (-(3 / 5) : ℝ), by positivity, rpow_le_one_of_one_le_of_nonpos t1 (by norm_num), by rw [← rpow_mul_natCast t0.le]; /-> ⊢ t ^ (-(6 / 5)) = t ^ (-(3 / 5) * ↑2) -/ norm_num,
      by rw [← rpow_mul_natCast t0.le]; /-> ⊢ (t ^ 3)⁻¹ = t ^ (-(3 / 5) * ↑5) -/ norm_num⟩
  have S := HI.swap (K := fun (p : Space × Space) u => ρ p.1 * (ρ p.2 * gs 2⁻¹ (p.1 - p.2)) * gs (t / 2) (u - (p.2 - p.1))) (by unfold gs; /-> ⊢ Measurable (Function.uncurry fun p u => ↑ρ p.1 * (↑ρ p.2 * rexp (-2⁻¹ ^ 2 * ‖p.1 - p.2‖ ^ 2)) * rexp (-(t / 2) ^ 2 * ‖u - (p.2 - p.1)‖ ^ 2)) -/ fun_prop)
    (fun p u => by have := r0 p.1; have := r0 p.2; unfold gs; /-> p : Space × Space;  u : Space;  this✝ : 0 ≤ ↑ρ p.1;  this : 0 ≤ ↑ρ p.2  ⊢ 0 ≤ ↑ρ p.1 * (↑ρ p.2 * rexp (-2⁻¹ ^ 2 * ‖p.1 - p.2‖ ^ 2)) * rexp (-(t / 2) ^ 2 * ‖u - (p.2 - p.1)‖ ^ 2) -/ positivity)
    (fun p => ((gs_hi (half_pos t0) _).mul _).congr (fun _ => rfl) (mul_comm _ _)) (((gs_bm 2⁻¹).ker.hi ρ ρ).mul _)
  --> S : HI (fun y => ∫ (x : Space × Space), ↑ρ x.1 * (↑ρ x.2 * gs 2⁻¹ (x.1 - x.2)) * gs (t / 2) (y - (x.2 - x.1))) ((√π / (t / 2)) ^ 3 * DK (gs 2⁻¹) ρ ρ)
  have L := (HI.mul ⟨(box 0 R).int, mass_box 0 R0.le⟩ (DK (gs t) ρ ρ - 2 * PP ψ t - 96 * R ^ 2 * T)).le (S.mul (2 * exp 2)) fun u => by
    --> u : Space
    --> ⊢ (DK (gs t) ρ ρ - 2 * PP ψ t - 96 * R ^ 2 * T) * ↑(box 0 R) u ≤ 2 * rexp 2 * ∫ (x : Space × Space), ↑ρ x.1 * (↑ρ x.2 * gs 2⁻¹ (x.1 - x.2)) * gs (t / 2) (u - (x.2 - x.1))
    rw [box_apply]; split_ifs with hu
    --> hu : u ∈ cube 0 R
    --> ⊢ (DK (gs t) ρ ρ - 2 * PP ψ t - 96 * R ^ 2 * T) * 1 ≤ 2 * rexp 2 * ∫ (x : Space × Space), ↑ρ x.1 * (↑ρ x.2 * gs 2⁻¹ (x.1 - x.2)) * gs (t / 2) (u - (x.2 - x.1))
    · have hu : ‖u‖ ≤ 2 * R := by simpa using cube_norm hu
      have := (((gs_bm t).comp (measurable_add_const u)).ker.hi ρ ρ).le
        (HI.mul ⟨((gs_bm (t / 2)).comp (p := fun p : Space × Space => u - (p.2 - p.1)) (by fun_prop)).int ((gs_bm 2⁻¹).ker.hi ρ ρ).1, rfl⟩ (exp 2)) fun p => by
        --> p : Space × Space
        --> ⊢ ↑ρ p.1 * (↑ρ p.2 * gs t (p.1 - p.2 + u)) ≤ rexp 2 * (↑ρ p.1 * (↑ρ p.2 * gs 2⁻¹ (p.1 - p.2)) * gs (t / 2) (u - (p.2 - p.1)))
        rw [show u - (p.2 - p.1) = p.1 - p.2 + u by abel]; generalize p.1 - p.2 = r
        --> r : Space
        --> ⊢ ↑ρ p.1 * (↑ρ p.2 * gs t (r + u)) ≤ rexp 2 * (↑ρ p.1 * (↑ρ p.2 * gs 2⁻¹ r) * gs (t / 2) (r + u))
        have : gs t (r + u) ≤ exp 2 * gs 2⁻¹ r * gs (t / 2) (r + u) := by
          simp only [gs, ← exp_add, exp_le_exp]
          --> ⊢ -t ^ 2 * ‖r + u‖ ^ 2 ≤ 2 + -2⁻¹ ^ 2 * ‖r‖ ^ 2 + -(t / 2) ^ 2 * ‖r + u‖ ^ 2
          have : ‖r‖ ≤ ‖r + u‖ + 2 := by linarith [norm_le_add_norm_add r u]
          linarith [pow_le_pow_left₀ (norm_nonneg _) this 2, sq_nonneg (‖r + u‖ - 2), sq_nonneg ‖r + u‖, mul_le_mul_of_nonneg_right (one_le_pow₀ (n := 2) t1) (sq_nonneg ‖r + u‖)]
        linarith [mul_le_mul_of_nonneg_left this (mul_nonneg (r0 p.1) (r0 p.2))]
      --> this : DK (fun x => gs t (x + u)) ρ ρ ≤ rexp 2 * ∫ (x : Space × Space), ↑ρ x.1 * (↑ρ x.2 * gs 2⁻¹ (x.1 - x.2)) * gs (t / 2) (u - (x.2 - x.1))
      linarith [h.short r0 t0 u, mul_le_mul_of_nonneg_right (pow_le_pow_left₀ (norm_nonneg _) hu 2) h.t0]
    --> hu : u ∉ cube 0 R
    --> ⊢ (DK (gs t) ρ ρ - 2 * PP ψ t - 96 * R ^ 2 * T) * 0 ≤ 2 * rexp 2 * ∫ (x : Space × Space), ↑ρ x.1 * (↑ρ x.2 * gs 2⁻¹ (x.1 - x.2)) * gs (t / 2) (u - (x.2 - x.1))
    · rw [mul_zero]; /-> ⊢ 0 ≤ 2 * rexp 2 * ∫ (x : Space × Space), ↑ρ x.1 * (↑ρ x.2 * gs 2⁻¹ (x.1 - x.2)) * gs (t / 2) (u - (x.2 - x.1)) -/ exact mul_nonneg (by positivity) (integral_nonneg fun p => by have := r0 p.1; have := r0 p.2; unfold gs; /-> p : Space × Space;  this✝ : 0 ≤ ↑ρ p.1;  this : 0 ≤ ↑ρ p.2  ⊢ 0 p ≤ ↑ρ p.1 * (↑ρ p.2 * rexp (-2⁻¹ ^ 2 * ‖p.1 - p.2‖ ^ 2)) * rexp (-(t / 2) ^ 2 * ‖u - (p.2 - p.1)‖ ^ 2) -/ positivity)
  --> L : (DK (gs t) ρ ρ - 2 * PP ψ t - 96 * R ^ 2 * T) * R ^ 3 ≤ 2 * rexp 2 * ((√π / (t / 2)) ^ 3 * DK (gs 2⁻¹) ρ ρ)
  rw [show (√π / (t / 2)) ^ 3 = 8 * √π ^ 3 * (t ^ 3)⁻¹ by ring, e2] at L
  --> L : (DK (gs t) ρ ρ - 2 * PP ψ t - 96 * R ^ 2 * T) * R ^ 3 ≤ 2 * rexp 2 * (8 * √π ^ 3 * R ^ 5 * DK (gs 2⁻¹) ρ ρ)
  rw [e1]; /-> ⊢ DK (gs t) ρ ρ ≤ 2 * PP ψ t + (16 * rexp 2 * √π ^ 3 * DK (gs 2⁻¹) ρ ρ + 96 * T) * R ^ 2 -/ exact le_of_mul_le_mul_left (by linarith) (pow_pos R0 3)

/-- The Coulomb energy of electrons with repulsion `w` and density `ρ`, and of the background `b`. -/
def jel (w : ℝ) (ρ b : Ch) : ℝ := w - ‖ρ‖ ^ 2 / 2 + ‖ρ - b‖ ^ 2 / 2

theorem apriori : ∃ A B : ℝ, 0 ≤ B ∧ ∀ {N : ℕ} {ψ : (Fin N → Space) → ℝ} {T w ρ} {L : ℝ}, WF ψ T w ρ → (∀ x, 0 ≤ ρ x) → mass (box 0 L) = N →
    0 ≤ jel w ρ (box 0 L) + A * N ∧ ‖ρ - box 0 L‖ ^ 2 ≤ B * (jel w ρ (box 0 L) + A * N + N + T) := by
  obtain ⟨ω, ωi, ω0, ω1, ω2⟩ : ∃ ω : ℝ → ℝ, Integrable ω ∧ (∀ t, 0 ≤ ω t) ∧ (∀ t > 0, t ≤ 1 → ω t = 1) ∧ ∀ t > 1, ω t = t ^ (-(6 / 5) : ℝ) :=
    ⟨(Set.Ioc 0 1).indicator (fun _ => 1) + (Set.Ioi 1).indicator (· ^ (-(6 / 5) : ℝ)),
      ((integrable_indicator_iff measurableSet_Ioc).2 (integrableOn_const (by simp))).add
        ((integrable_indicator_iff measurableSet_Ioi).2 (integrableOn_Ioi_rpow_of_lt (a := -(6 / 5)) (by norm_num) one_pos)),
      fun t => add_nonneg (Set.indicator_nonneg (by simp) _) (Set.indicator_nonneg (fun a (h : 1 < a) => by positivity) _),
      fun t a b => by simp [a, b], fun t a => by simp [a]⟩
  replace ωi : IntegrableOn ω (Set.Ioi 0) := ωi.integrableOn
  have I0 : 0 ≤ ∫ t in Set.Ioi 0, ω t := integral_nonneg ω0
  generalize hI : ∫ t in Set.Ioi 0, ω t = I at I0
  --> I : ℝ;  hI : ∫ (t : ℝ) in Set.Ioi 0, ω t = I;  I0 : 0 ≤ I
  set k := 16 * exp 2 * √π ^ 3
  refine ⟨16 * I / √π, 2 / √π * (4 * √π + 2 * (k * (8 * √π + 1024) + 96) * I), by positivity, fun {N ψ T w ρ L} h r0 mb => ?_⟩
  --> N : ℕ;  ψ : (Fin N → Space) → ℝ;  T w : ℝ;  ρ : Ch;  L : ℝ;  h : WF ψ T w ρ
  --> r0 : ∀ (x : Space), 0 ≤ ↑ρ x;  mb : mass (box 0 L) = ↑N
  --> ⊢ 0 ≤ jel w ρ (box 0 L) + 16 * I / √π * ↑N ∧ ‖ρ - box 0 L‖ ^ 2 ≤ 2 / √π * (4 * √π + 2 * (k * (8 * √π + 1024) + 96) * I) * (jel w ρ (box 0 L) + 16 * I / √π * ↑N + ↑N + T)
  have mr : mass ρ = N := by simpa using h.mass
  have N0 := N.cast_nonneg (α := ℝ)
  --> N0 : 0 ≤ ↑N
  have b1 {t} (t0 : 0 < t) := mr ▸ DK_box_le t0 r0 L
  --> b1 : ∀ {t : ℝ}, 0 < t → DK (gs t) ρ (box 0 L) ≤ ↑N * (8 / t ^ 3)
  have b2 {t} (t0 : 0 < t) := mb ▸ DK_box_le t0 (box_nonneg 0 L) L
  --> b2 : ∀ {t : ℝ}, 0 < t → DK (gs t) (box 0 L) (box 0 L) ≤ ↑N * (8 / t ^ 3)
  generalize box 0 L = b at *
  --> b : Ch;  mb : mass b = ↑N;  b1 : ∀ {t : ℝ}, 0 < t → DK (gs t) ρ b ≤ ↑N * (8 / t ^ 3)
  --> b2 : ∀ {t : ℝ}, 0 < t → DK (gs t) b b ≤ ↑N * (8 / t ^ 3)
  --> ⊢ 0 ≤ jel w ρ b + 16 * I / √π * ↑N ∧ ‖ρ - b‖ ^ 2 ≤ … * (jel w ρ b + 16 * I / √π * ↑N + ↑N + T)
  set Y := fun t => PP ψ t - DK (gs t) ρ ρ + DK (gs t) (ρ - b) (ρ - b) + 16 * N * ω t
  have i1 := h.PP_int.1.sub' (DK_vc ρ ρ).1
  --> i1 : Integrable (fun a => PP ψ a - DK (gs a) ρ ρ) (volume.restrict (Set.Ioi 0))
  have i2 := i1.fun_add (DK_vc (ρ - b) (ρ - b)).1
  --> i2 : Integrable (fun i => PP ψ i - DK (gs i) ρ ρ + DK (gs i) (ρ - b) (ρ - b)) (volume.restrict (Set.Ioi 0))
  have Yi : IntegrableOn Y (Set.Ioi 0) := i2.add (ωi.const_mul _)
  have Ye : ∫ t in Set.Ioi 0, Y t = √π * (jel w ρ b + 16 * I / √π * N) := by
    rw [integral_add i2 (ωi.const_mul _), integral_add i1 (DK_vc _ _).1, integral_sub h.PP_int.1 (DK_vc _ _).1, integral_const_mul, hI, jel,
      show w = 2 * w / 2 by ring, h.PP_int.2]
    --> ⊢ (((∫ (a : ℝ) in Set.Ioi 0, PP ψ a) - ∫ (a : ℝ) in Set.Ioi 0, DK (gs a) ρ ρ) + ∫ (a : ℝ) in Set.Ioi 0, DK (gs a) (ρ - b) (ρ - b)) + 16 * ↑N * I = √π * ((2 / √π * ∫ (t : ℝ) in Set.Ioi 0, PP ψ t) / 2 - ‖ρ‖ ^ 2 / 2 + ‖ρ - b‖ ^ 2 / 2 + 16 * I / √π * ↑N)
    simp only [normsq_eq, (DK_vc _ _).2]; /-> ⊢ … = √π * ((2 / √π * ∫ (a : ℝ) in Set.Ioi 0, PP ψ a) / 2 - (2 / √π * ∫ (a : ℝ) in Set.Ioi 0, DK (gs a) ρ ρ) / 2 + (2 / √π * ∫ (a : ℝ) in Set.Ioi 0, DK (gs a) (ρ - b) (ρ - b)) / 2 + 16 * I / √π * ↑N) -/ field_simp
  generalize jel w ρ b + 16 * I / √π * N = V at *
  --> V : ℝ;  Ye : ∫ (t : ℝ) in Set.Ioi 0, Y t = √π * V
  --> ⊢ 0 ≤ V ∧ ‖ρ - b‖ ^ 2 ≤ 2 / √π * (4 * √π + 2 * (k * (8 * √π + 1024) + 96) * I) * (V + ↑N + T)
  have ex (t) := (gs_bm t).ker.sq (gs_comm t) ρ b
  --> ex : ∀ (t c : ℝ), DK (gs t) (ρ + c • b) (ρ + c • b) = DK (gs t) ρ ρ + 2 * c * DK (gs t) ρ b + c ^ 2 * DK (gs t) b b
  have ex1 (t) : DK (gs t) (ρ - b) (ρ - b) = DK (gs t) ρ ρ - 2 * DK (gs t) ρ b + DK (gs t) b b := by simpa [sub_eq_add_neg] using ex t (-1)
  have Y1 (t) (t0 : 0 < t) (l : t ≤ 1) : DK (gs t) (ρ - b) (ρ - b) ≤ Y t := by simp only [Y, ω1 t t0 l]; /-> ⊢ DK (gs t) (ρ - b) (ρ - b) ≤ PP ψ t - DK (gs t) ρ ρ + DK (gs t) (ρ - b) (ρ - b) + 16 * ↑N * 1 -/ linarith [h.variance t0]
  have Y2 (t) (l : 1 < t) : PP ψ t + DK (gs t) b b ≤ Y t := by
    have : (t ^ 3)⁻¹ ≤ t ^ (-(6 / 5) : ℝ) := le_trans (by simp) (rpow_le_rpow_of_exponent_le l.le (show -3 ≤ _ by norm_num))
    have b1 := b1 (one_pos.trans l)
    --> b1 : DK (gs t) ρ b ≤ ↑N * (8 / t ^ 3)
    simp only [Y, ω2 t l, ex1]; rw [div_eq_mul_inv] at b1; /-> b1 : DK (gs t) ρ b ≤ ↑N * (8 * (t ^ 3)⁻¹)  ⊢ PP ψ t + DK (gs t) b b ≤ PP ψ t - DK (gs t) ρ ρ + (DK (gs t) ρ ρ - 2 * DK (gs t) ρ b + DK (gs t) b b) + 16 * ↑N * t ^ (-(6 / 5)) -/ nlinarith
  have Y0 : ∀ t ∈ Set.Ioi 0, 0 ≤ Y t := fun t t0 => (le_or_gt t 1).elim (fun l => (DK_gs_nonneg t0 _).trans (Y1 t t0 l))
    fun l => (add_nonneg (PP_nonneg t) (DK_gs_nonneg t0 _)).trans (Y2 t l)
  have V0 : 0 ≤ V := nonneg_of_mul_nonneg_right (Ye ▸ setIntegral_nonneg measurableSet_Ioi Y0) (by positivity)
  have T0 := h.t0
  --> T0 : 0 ≤ T
  have half : DK (gs 2⁻¹) ρ ρ ≤ (8 * √π + 1024) * (V + N + T) := by
    have sub : Set.Ioc (4⁻¹ : ℝ) 2⁻¹ ⊆ Set.Ioi 0 := fun t a => lt_trans (by norm_num) a.1
    have := (setIntegral_ge_of_const_le_real (c := DK (gs 2⁻¹) ρ ρ / 2 - 512 * N) measurableSet_Ioc (by simp) (fun t a => by
      --> t : ℝ;  a : t ∈ Set.Ioc 4⁻¹ 2⁻¹
      --> ⊢ DK (gs 2⁻¹) ρ ρ / 2 - 512 * ↑N ≤ PP ψ t - DK (gs t) ρ ρ + DK (gs t) (ρ - b) (ρ - b) + 16 * ↑N * ω t
      have t0 : 0 < t := sub a
      have l1 := DK_mono (gs_bm 2⁻¹).ker (gs_bm t).ker r0 r0 fun x => by unfold gs; gcongr; /-> x : Space  ⊢ t ≤ 2⁻¹ -/ exact a.2
      --> l1 : DK (gs 2⁻¹) ρ ρ ≤ DK (gs t) ρ ρ
      have l2 : DK (gs t) b b ≤ N * (8 / 4⁻¹ ^ 3) := (b2 t0).trans (by gcongr; /-> ⊢ 4⁻¹ ≤ t -/ exact a.1.le)
      linarith [Y1 t t0 (by linarith [a.2]), ex1 t, ex t (-2), DK_gs_nonneg t0 (ρ + (-2 : ℝ) • b)]) (Yi.mono_set sub)).trans
      (setIntegral_mono_set Yi (ae_restrict_of_forall_mem measurableSet_Ioi Y0) sub.eventuallyLE)
    --> this : (DK (gs 2⁻¹) ρ ρ / 2 - 512 * ↑N) * volume.real (Set.Ioc 4⁻¹ 2⁻¹) ≤ ∫ (x : ℝ) in Set.Ioi 0, PP ψ x - DK (gs x) ρ ρ + DK (gs x) (ρ - b) (ρ - b) + 16 * ↑N * ω x
    rw [Ye] at this; norm_num at this ⊢; /-> this : (DK (gs (1 / 2)) ρ ρ / 2 - 512 * ↑N) * (1 / 4) ≤ √π * V  ⊢ DK (gs (1 / 2)) ρ ρ ≤ (8 * √π + 1024) * (V + ↑N + T) -/ nlinarith [sqrt_nonneg π]
  refine ⟨V0, ?_⟩
  --> ⊢ ‖ρ - b‖ ^ 2 ≤ 2 / √π * (4 * √π + 2 * (k * (8 * √π + 1024) + 96) * I) * (V + ↑N + T)
  have k0 : 0 ≤ k := by positivity
  have := setIntegral_mono_on (DK_vc (ρ - b) (ρ - b)).1 ((Yi.const_mul 4).fun_add (ωi.const_mul (2 * (k * (8 * √π + 1024) + 96) * (V + N + T)))) measurableSet_Ioi fun t t0 => by
    --> t : ℝ;  t0 : t ∈ Set.Ioi 0
    --> ⊢ DK (gs t) (ρ - b) (ρ - b) ≤ 4 * Y t + 2 * (k * (8 * √π + 1024) + 96) * (V + ↑N + T) * ω t
    rcases le_or_gt t 1 with l | l
    --> l : t ≤ 1
    · exact le_add_of_le_of_nonneg (by linarith [Y1 t t0 l, Y0 t t0]) (mul_nonneg (by positivity) (ω0 t))
    --> l : 1 < t
    have s := h.short2 r0 l.le
    --> s : DK (gs t) ρ ρ ≤ 2 * PP ψ t + (16 * rexp 2 * √π ^ 3 * DK (gs 2⁻¹) ρ ρ + 96 * T) * t ^ (-(6 / 5))
    have := ω0 t
    --> this : 0 ≤ ω t
    rw [← ω2 t l] at s; grw [half] at s
    --> s : DK (gs t) ρ ρ ≤ 2 * PP ψ t + (16 * rexp 2 * √π ^ 3 * ((8 * √π + 1024) * (V + ↑N + T)) + 96 * T) * ω t
    simp only [k]
    --> ⊢ DK (gs t) (ρ - b) (ρ - b) ≤ 4 * Y t + 2 * (16 * rexp 2 * √π ^ 3 * (8 * √π + 1024) + 96) * (V + ↑N + T) * ω t
    linarith [Y2 t l, ex1 t, ex t 1, DK_gs_nonneg t0 (ρ + (1 : ℝ) • b), DK_gs_nonneg t0 b, mul_nonneg (add_nonneg V0 N0) this]
  --> this : ∫ (x : ℝ) in Set.Ioi 0, DK (gs x) (ρ - b) (ρ - b) ≤ ∫ (x : ℝ) in Set.Ioi 0, 4 * Y x + 2 * (k * (8 * √π + 1024) + 96) * (V + ↑N + T) * ω x
  rw [integral_add (Yi.const_mul 4) (ωi.const_mul _), integral_const_mul, integral_const_mul, Ye, hI] at this
  --> this : … ≤ 4 * (√π * V) + … * I
  rw [normsq_eq, (DK_vc _ _).2, mul_assoc]; gcongr
  --> ⊢ ∫ (t : ℝ) in Set.Ioi 0, DK (gs t) (ρ - b) (ρ - b) ≤ … * (V + ↑N + T)
  linarith [mul_nonneg (sqrt_nonneg π) (add_nonneg N0 T0)]

end Gas
end

/-! From the Coulomb gas in a cube to a gas with a short-range potential on a torus. -/
noncomputable section
namespace Gas
open MeasureTheory Real Filter Finset Topology
open scoped RealInnerProductSpace

def th (t l r : ℝ) (n : ℤ) : ℂ := (√π / t / l * exp (-(2 * π / l * n) ^ 2 / (4 * t ^ 2)) : ℝ) * Complex.exp ((2 * π / l * n * r : ℝ) * Complex.I)
lemma poisson {t l : ℝ} (t0 : 0 < t) (l0 : 0 < l) (r : ℝ) : ∑' n, th t l r n = (∑' n : ℤ, exp (-(t * (n * l - r)) ^ 2) : ℝ) := by
  have := Complex.tsum_exp_neg_quadratic (a := (π / (t * l) ^ 2 : ℝ)) (by rw [Complex.ofReal_re]; positivity) (Complex.I * (r / l))
  --> this : ∑' (n : ℤ), Complex.exp (-↑π * ↑(π / (t * l) ^ 2) * ↑n ^ 2 + 2 * ↑π * (Complex.I * (↑r / ↑l)) * ↑n) = 1 / ↑(π / (t * l) ^ 2) ^ (1 / 2) * ∑' (n : ℤ), Complex.exp (-↑π / ↑(π / (t * l) ^ 2) * (↑n + Complex.I * (Complex.I * (↑r / ↑l))) ^ 2)
  have e : ((π / (t * l) ^ 2 : ℝ) : ℂ) ^ (1 / 2 : ℂ) = (√π / t / l : ℝ) := by
    rw [show (1 / 2 : ℂ) = (1 / 2 : ℝ) by simp, ← Complex.ofReal_cpow (by positivity), ← sqrt_eq_rpow, sqrt_div pi_pos.le, sqrt_sq (by positivity), div_div]
  rw [e, one_div, eq_inv_mul_iff_mul_eq₀ (Complex.ofReal_ne_zero.2 (by positivity)), ← tsum_mul_left, ← mul_assoc Complex.I, Complex.I_mul_I] at this
  --> this : ∑' (x : ℤ), ↑(√π / t / l) * Complex.exp (-↑π * ↑(π / (t * l) ^ 2) * ↑x ^ 2 + 2 * ↑π * (Complex.I * (↑r / ↑l)) * ↑x) = ∑' (n : ℤ), Complex.exp (-↑π / ↑(π / (t * l) ^ 2) * (↑n + -1 * (↑r / ↑l)) ^ 2)
  have t1 : (t : ℂ) ≠ 0 := by simpa using t0.ne'
  have l1 : (l : ℂ) ≠ 0 := by simpa using l0.ne'
  rw [Complex.ofReal_tsum]
  --> ⊢ ∑' (n : ℤ), th t l r n = ∑' (a : ℤ), ↑(rexp (-(t * (↑a * l - r)) ^ 2))
  refine (tsum_congr fun n => ?_).trans (this.trans (tsum_congr fun n => ?_))
  --> n : ℤ
  --> ⊢ th t l r n = ↑(√π / t / l) * Complex.exp (-↑π * ↑(π / (t * l) ^ 2) * ↑n ^ 2 + 2 * ↑π * (Complex.I * (↑r / ↑l)) * ↑n)
  · unfold th; push_cast; rw [mul_assoc, ← Complex.exp_add]; congr 2; field_simp; /-> ⊢ 2 * ↑n * (-(2 * ↑π * ↑n) + ↑l * 4 * ↑t ^ 2 * ↑r * Complex.I) = ↑n * 4 * (-(↑π * ↑n) + 2 * ↑l * ↑t ^ 2 * ↑r * Complex.I) -/ ring
  --> n : ℤ
  --> ⊢ Complex.exp (-↑π / ↑(π / (t * l) ^ 2) * (↑n + -1 * (↑r / ↑l)) ^ 2) = ↑(rexp (-(t * (↑n * l - r)) ^ 2))
  · push_cast; congr 1; field_simp; /-> ⊢ -(↑l * ↑n + -↑r) ^ 2 = -(↑l * ↑n - ↑r) ^ 2 -/ ring

lemma exp_tail {a x : ℝ} (a0 : 0 < a) (h : a ≤ |x|) : exp (-x ^ 2) ≤ 2 / a ^ 4 := by
  have := pow_div_factorial_le_exp _ (sq_nonneg x) 2
  --> this : (x ^ 2) ^ 2 / ↑(Nat.factorial 2) ≤ rexp (x ^ 2)
  rw [exp_neg, ← inv_div]; gcongr
  --> ⊢ a ^ 4 / 2 ≤ rexp (x ^ 2)
  grw [← this, h]; /-> ⊢ |x| ^ 4 / 2 ≤ (x ^ 2) ^ 2 / ↑(Nat.factorial 2) -/ simp [← pow_mul, Even.pow_abs (show Even 4 by decide)]

lemma poisson1 {a b : ℝ} (a0 : 0 < a) : ∃ C, ∀ L d : ℝ, 0 < L → 0 < d → ∀ᶠ S : Finset ℤ in atTop, ∀ t ∈ Set.Icc a b, ∀ r, |r| ≤ L →
    ‖∑ n ∈ S, th t (L + d) r n - exp (-(t * r) ^ 2)‖ ≤ C / d ^ 4 := by
  have Z := summable_one_div_int_pow.2 (show 1 < 4 by simp)
  --> Z : Summable fun n => 1 / ↑n ^ 4
  have ab (n : ℤ) : |(n : ℝ)| ^ 4 = n ^ 4 := Even.pow_abs (by decide) _
  refine ⟨1 + 2 / a ^ 4 * ∑' n : ℤ, 1 / (n : ℝ) ^ 4, fun L d L0 d0 => ?_⟩
  --> L d : ℝ;  L0 : 0 < L;  d0 : 0 < d
  --> ⊢ ∀ᶠ (S : Finset ℤ) in atTop, ∀ t ∈ Set.Icc a b, ∀ (r : ℝ), |r| ≤ L → … ≤ (1 + 2 / a ^ 4 * ∑' (n : ℤ), 1 / ↑n ^ 4) / d ^ 4
  have U := tendstoUniformlyOn_tsum_of_cofinite_eventually (f := fun n (z : ℝ × ℝ) => th z.1 (L + d) z.2 n) (s := {z | z.1 ∈ Set.Icc a b})
    (Z.mul_left (√π / a / (L + d) * (2 / (π / (L + d) / b) ^ 4))) ((eventually_cofinite_ne 0).mono fun n n0 ⟨t, r⟩ ⟨(h1 : a ≤ t), (h2 : t ≤ b)⟩ => by
      --> n : ℤ;  n0 : n ≠ 0;  x✝¹ : ℝ × ℝ;  t r : ℝ;  x✝ : (t, r) ∈ {z | z.1 ∈ Set.Icc a b};  h1 : a ≤ t
      --> h2 : t ≤ b
      --> ⊢ ‖th (t, r).1 (L + d) (t, r).2 n‖ ≤ √π / a / (L + d) * (2 / (π / (L + d) / b) ^ 4) * (1 / ↑n ^ 4)
      have t0 := a0.trans_le h1
      --> t0 : 0 < t
      have b0 := t0.trans_le h2
      --> b0 : 0 < b
      have := exp_tail (a := π / (L + d) / b * |(n : ℝ)|) (x := π / (L + d) / t * n) (by positivity) (by rw [abs_mul, abs_of_pos (a := _ / t) (by positivity)]; /-> ⊢ π / (L + d) / b * |↑n| ≤ π / (L + d) / t * |↑n| -/ gcongr)
      --> this : rexp (-(π / (L + d) / t * ↑n) ^ 2) ≤ 2 / (π / (L + d) / b * |↑n|) ^ 4
      rw [th, norm_mul, Complex.norm_exp_ofReal_mul_I, Complex.norm_of_nonneg (by positivity), show -(2 * π / (L + d) * n) ^ 2 / (4 * t ^ 2) = -(π / (L + d) / t * n) ^ 2 by ring]
      --> ⊢ √π / (t, r).1 / (L + d) * rexp (-(π / (L + d) / t * ↑n) ^ 2) * 1 ≤ …
      dsimp only; grw [this, ← h1, mul_pow, ab]; apply le_of_eq; /-> ⊢ √π / a / (L + d) * (2 / ((π / (L + d) / b) ^ 4 * ↑n ^ 4)) * 1 = … -/ field_simp)
  --> U : TendstoUniformlyOn (fun t x => ∑ n ∈ t, th x.1 (L + d) x.2 n) (fun x => ∑' (n : ℤ), th x.1 (L + d) x.2 n) atTop {z | z.1 ∈ Set.Icc a b}
  filter_upwards [Metric.tendstoUniformlyOn_iff.1 U (1 / d ^ 4) (by positivity)] with S h t ht r hr
  --> S : Finset ℤ
  --> h : ∀ (x : ℝ × ℝ), x.1 ∈ Set.Icc a b → dist (∑' (n : ℤ), th x.1 (L + d) x.2 n) (∑ n ∈ S, th x.1 (L + d) x.2 n) < 1 / d ^ 4
  --> t : ℝ;  ht : t ∈ Set.Icc a b;  r : ℝ;  hr : |r| ≤ L
  have t0 := a0.trans_le ht.1
  --> t0 : 0 < t
  have h := (h (t, r) ht).le
  --> h : dist (∑' (n : ℤ), th (t, r).1 (L + d) (t, r).2 n) (∑ n ∈ S, th (t, r).1 (L + d) (t, r).2 n) ≤ 1 / d ^ 4
  rw [dist_comm, dist_eq_norm, poisson t0 (by positivity)] at h
  --> h : ‖∑ n ∈ S, th (t, r).1 (L + d) (t, r).2 n - ↑(∑' (n : ℤ), rexp (-(t * (↑n * (L + d) - (t, r).2)) ^ 2))‖ ≤ 1 / d ^ 4
  rw [add_div]
  --> ⊢ … ≤ 1 / d ^ 4 + (2 / a ^ 4 * ∑' (n : ℤ), 1 / ↑n ^ 4) / d ^ 4
  refine (norm_sub_le_norm_sub_add_norm_sub _ _ _).trans (add_le_add h ?_)
  --> ⊢ ‖↑(∑' (n : ℤ), rexp (-(t * (↑n * (L + d) - (t, r).2)) ^ 2)) - ↑(rexp (-(t * r) ^ 2))‖ ≤ …
  have le (n : ℤ) : ‖exp (-(t * (n * (L + d) - r)) ^ 2) - if n = 0 then exp (-(t * r) ^ 2) else 0‖ ≤ 2 / a ^ 4 / d ^ 4 * (1 / (n : ℝ) ^ 4) := by
    split_ifs with n0
    --> n0 : n = 0
    --> ⊢ ‖rexp (-(t * (↑n * (L + d) - r)) ^ 2) - rexp (-(t * r) ^ 2)‖ ≤ 2 / a ^ 4 / d ^ 4 * (1 / ↑n ^ 4)
    · simp [n0]
    --> n0 : ¬n = 0  ⊢ ‖rexp (-(t * (↑n * (L + d) - r)) ^ 2) - 0‖ ≤ 2 / a ^ 4 / d ^ 4 * (1 / ↑n ^ 4)
    rw [sub_zero, norm_of_nonneg (exp_nonneg _)]
    --> ⊢ rexp (-(t * (↑n * (L + d) - r)) ^ 2) ≤ 2 / a ^ 4 / d ^ 4 * (1 / ↑n ^ 4)
    refine (exp_tail (a := a * (d * |(n : ℝ)|)) (by positivity) ?_).trans_eq (by simp only [mul_pow, ab]; /-> ⊢ 2 / (a ^ 4 * (d ^ 4 * ↑n ^ 4)) = 2 / a ^ 4 / d ^ 4 * (1 / ↑n ^ 4) -/ ring)
    --> ⊢ a * (d * |↑n|) ≤ |t * (↑n * (L + d) - r)|
    rw [abs_mul, abs_of_pos t0]; gcongr; /-> ⊢ a ≤ t -/ exact ht.1
    --> ⊢ d * |↑n| ≤ |↑n * (L + d) - r|
    have n1 : 1 ≤ |(n : ℝ)| := by exact_mod_cast Int.one_le_abs n0
    have := abs_sub_abs_le_abs_sub (n * (L + d)) r
    --> this : |↑n * (L + d)| - |r| ≤ |↑n * (L + d) - r|
    rw [abs_mul, abs_of_pos (add_pos L0 d0)] at this; /-> this : |↑n| * (L + d) - |r| ≤ |↑n * (L + d) - r| -/ nlinarith
  have := ((Z.mul_left _).of_norm_bounded le).hasSum.add (hasSum_ite_eq (0 : ℤ) (exp (-(t * r) ^ 2)))
  --> this : HasSum (fun b => (rexp (-(t * (↑b * (L + d) - r)) ^ 2) - if b = 0 then rexp (-(t * r) ^ 2) else 0) + if b = 0 then rexp (-(t * r) ^ 2) else 0) (∑' (b : ℤ), (rexp (-(t * (↑b * (L + d) - r)) ^ 2) - if b = 0 then rexp (-(t * r) ^ 2) else 0) + rexp (-(t * r) ^ 2))
  simp only [sub_add_cancel] at this
  --> this : HasSum (fun b => …) …
  dsimp only
  --> ⊢ ‖↑(∑' (n : ℤ), rexp (-(t * (↑n * (L + d) - r)) ^ 2)) - ↑(rexp (-(t * r) ^ 2))‖ ≤ …
  rw [← Complex.ofReal_sub, Complex.norm_real, this.tsum_eq, add_sub_cancel_right]
  --> ⊢ ‖∑' (b : ℤ), (rexp (-(t * (↑b * (L + d) - r)) ^ 2) - if b = 0 then rexp (-(t * r) ^ 2) else 0)‖ ≤ …
  exact (tsum_of_norm_bounded (Z.hasSum.mul_left _) le).trans_eq (by ring)

lemma poisson3 {a b : ℝ} (a0 : 0 < a) : ∃ C, ∀ᶠ d : ℝ in atTop, ∀ L > 0, ∃ᶠ S : Finset Z3 in atTop, ∀ t ∈ Set.Icc a b, ∀ r : Space, (∀ k, |r k| ≤ L) →
    |∑ q ∈ S, gh t (‖(2 * π / (L + d)) • zp q‖ ^ 2) / (L + d) ^ 3 * cos ⟪(2 * π / (L + d)) • zp q, r⟫ - gs t r| ≤ C / d ^ 4 := by
  obtain ⟨C, h⟩ := poisson1 (b := b) a0
  --> C : ℝ
  --> h : ∀ (L d : ℝ), 0 < L → 0 < d → ∀ᶠ (S : Finset ℤ) in atTop, ∀ t ∈ Set.Icc a b, ∀ (r : ℝ), |r| ≤ L → ‖∑ n ∈ S, th t (L + d) r n - ↑(rexp (-(t * r) ^ 2))‖ ≤ C / d ^ 4
  refine ⟨7 * C, ?_⟩
  --> ⊢ ∀ᶠ (d : ℝ) in atTop, ∀ L > 0, ∃ᶠ (S : Finset Z3) in atTop, ∀ t ∈ Set.Icc a b, ∀ (r : Space), (∀ (k : Fin 3), |r.ofLp k| ≤ L) → … ≤ 7 * C / d ^ 4
  filter_upwards [eventually_gt_atTop 0, (tendsto_pow_atTop four_ne_zero).eventually_ge_atTop C] with d d0 d1 L L0
  --> d : ℝ;  d0 : 0 < d;  d1 : C ≤ d ^ 4;  L : ℝ;  L0 : L > 0
  have T : Tendsto (fun S : Finset ℤ => Fintype.piFinset fun _ : Fin 3 => S) atTop atTop := tendsto_atTop.2 fun S => (eventually_all_finset S).2 fun m _ => by
    --> S : Finset (Fin 3 → ℤ);  m : Fin 3 → ℤ;  x✝ : m ∈ S
    --> ⊢ ∀ᶠ (x : Finset ℤ) in atTop, m ∈ Fintype.piFinset fun x_1 => x
    simp only [Fintype.mem_piFinset]; /-> ⊢ ∀ᶠ (x : Finset ℤ) in atTop, ∀ (a : Fin 3), m a ∈ x -/ exact eventually_all.2 fun k => (eventually_ge_atTop {m k}).mono (by simp)
  --> T : Tendsto (fun S => Fintype.piFinset fun x => S) atTop atTop
  refine T.frequently ((h L d L0 d0).mono fun S h t ht r hr => ?_).frequently
  --> S : Finset ℤ
  --> h : ∀ t ∈ Set.Icc a b, ∀ (r : ℝ), |r| ≤ L → ‖∑ n ∈ S, th t (L + d) r n - ↑(rexp (-(t * r) ^ 2))‖ ≤ C / d ^ 4
  --> t : ℝ;  ht : t ∈ Set.Icc a b;  r : Space;  hr : ∀ (k : Fin 3), |r.ofLp k| ≤ L
  --> ⊢ |∑ q ∈ Fintype.piFinset fun x => S, … - gs t r| ≤ 7 * C / d ^ 4
  have h (k) := h t ht _ (hr k)
  --> h : ∀ (k : Fin 3), ‖∑ n ∈ S, th t (L + d) (r.ofLp k) n - ↑(rexp (-(t * r.ofLp k) ^ 2))‖ ≤ C / d ^ 4
  rw [mul_div_assoc 7]; replace d1 : C / d ^ 4 ≤ 1 := div_le_one_of_le₀ d1 (by positivity)
  --> ⊢ … ≤ 7 * (C / d ^ 4)
  generalize C / d ^ 4 = δ at *; generalize L + d = l at *
  --> δ : ℝ;  d1 : δ ≤ 1;  l : ℝ
  --> h✝ : ∀ t ∈ Set.Icc a b, ∀ (r : ℝ), |r| ≤ L → ‖∑ n ∈ S, th t l r n - ↑(rexp (-(t * r) ^ 2))‖ ≤ δ
  --> h : ∀ (k : Fin 3), ‖∑ n ∈ S, th t l (r.ofLp k) n - ↑(rexp (-(t * r.ofLp k) ^ 2))‖ ≤ δ
  --> ⊢ |∑ q ∈ Fintype.piFinset fun x => S, gh t (‖(2 * π / l) • zp q‖ ^ 2) / l ^ 3 * cos ⟪(2 * π / l) • zp q, r⟫ - gs t r| ≤ 7 * δ
  have g1 (k) : ‖(exp (-(t * r k) ^ 2) : ℂ)‖ ≤ 1 := by rw [Complex.norm_of_nonneg (exp_nonneg _)]; /-> ⊢ rexp (-(t * r.ofLp k) ^ 2) ≤ 1 -/ simpa using sq_nonneg _
  have mu {x y u v : ℂ} {e} (a : ‖x - y‖ ≤ e) (b : ‖u - v‖ ≤ δ) (c : ‖y‖ ≤ 1) (d : ‖v‖ ≤ 1) : ‖x * u - y * v‖ ≤ e * 2 + 1 * δ := by
    rw [show x * u - y * v = (x - y) * u + y * (u - v) by ring]
    --> ⊢ ‖(x - y) * u + y * (u - v)‖ ≤ e * 2 + 1 * δ
    exact norm_add_le_of_le (norm_mul_le_of_le a (by linarith [norm_sub_norm_le u v])) (norm_mul_le_of_le c b)
  have : ‖∏ k, ∑ n ∈ S, th t l (r k) n - ∏ k, (exp (-(t * r k) ^ 2) : ℂ)‖ ≤ 7 * δ := by
    simp only [Fin.prod_univ_three]
    --> ⊢ ‖((∑ x ∈ S, th t l (r.ofLp 0) x) * ∑ x ∈ S, th t l (r.ofLp 1) x) * ∑ x ∈ S, th t l (r.ofLp 2) x - ↑(rexp (-(t * r.ofLp 0) ^ 2)) * ↑(rexp (-(t * r.ofLp 1) ^ 2)) * ↑(rexp (-(t * r.ofLp 2) ^ 2))‖ ≤ 7 * δ
    exact (mu (mu (h 0) (h 1) (g1 0) (g1 1)) (h 2) ((norm_mul_le_of_le (g1 0) (g1 1)).trans (by simp)) (g1 2)).trans_eq (by ring)
  refine le_trans (le_of_eq ?_) ((Complex.abs_re_le_norm _).trans this)
  --> ⊢ … = |(∏ k, ∑ n ∈ S, th t l (r.ofLp k) n - ∏ k, ↑(rexp (-(t * r.ofLp k) ^ 2))).re|
  rw [prod_univ_sum, Complex.sub_re, Complex.re_sum, ← Complex.ofReal_prod, Complex.ofReal_re]; congr 2
  --> ⊢ … = ∑ i ∈ Fintype.piFinset fun k => S, (∏ i_1, th t l (r.ofLp i_1) (i i_1)).re
  · refine sum_congr rfl fun q _ => ?_
    --> q : Z3;  x✝ : q ∈ Fintype.piFinset fun k => S
    --> ⊢ gh t (‖(2 * π / l) • zp q‖ ^ 2) / l ^ 3 * cos ⟪(2 * π / l) • zp q, r⟫ = (∏ i, th t l (r.ofLp i) (q i)).re
    simp only [th, prod_mul_distrib, ← Complex.ofReal_prod, ← Complex.exp_sum, ← exp_sum, ← sum_mul, ← Complex.ofReal_sum, Complex.re_ofReal_mul, Complex.exp_ofReal_mul_I_re]
    --> ⊢ … = (∏ x, √π / t / l) * rexp (∑ x, -(2 * π / l * ↑(q x)) ^ 2 / (4 * t ^ 2)) * cos (∑ i, 2 * π / l * ↑(q i) * r.ofLp i)
    rw [gh, mul_div_right_comm, norm_sq3]; congr 2
    --> ⊢ (√π / t) ^ 3 / l ^ 3 = ∏ x, √π / t / l
    · simp only [Fin.prod_const]; /-> ⊢ (√π / t) ^ 3 / l ^ 3 = (√π / t / l) ^ 3 -/ ring
    --> ⊢ rexp (-(((2 * π / l) • zp q).ofLp 0 ^ 2 + ((2 * π / l) • zp q).ofLp 1 ^ 2 + ((2 * π / l) • zp q).ofLp 2 ^ 2) / (4 * t ^ 2)) = …
    · congr 1; simp [Fin.sum_univ_three]; /-> ⊢ (-(2 * π / l * ↑(q 2)) ^ 2 + (-(2 * π / l * ↑(q 1)) ^ 2 + -(2 * π / l * ↑(q 0)) ^ 2)) / (4 * t ^ 2) = -(2 * π / l * ↑(q 0)) ^ 2 / (4 * t ^ 2) + -(2 * π / l * ↑(q 1)) ^ 2 / (4 * t ^ 2) + -(2 * π / l * ↑(q 2)) ^ 2 / (4 * t ^ 2) -/ ring
    --> ⊢ ⟪(2 * π / l) • zp q, r⟫ = ∑ i, 2 * π / l * ↑(q i) * r.ofLp i
    · simp [PiLp.inner_apply, mul_comm]
  --> ⊢ gs t r = ∏ i, rexp (-(t * r.ofLp i) ^ 2)
  · rw [← exp_sum, gs, norm_sq3, Fin.sum_univ_three]; congr 1; /-> ⊢ -t ^ 2 * (r.ofLp 0 ^ 2 + r.ofLp 1 ^ 2 + r.ofLp 2 ^ 2) = -(t * r.ofLp 0) ^ 2 + -(t * r.ofLp 1) ^ 2 + -(t * r.ofLp 2) ^ 2 -/ ring

/-- A signed mixture of Gaussians. -/
structure Pot where
  (a b : ℝ) (n : ℕ) (c t : ℕ → ℝ)
  a0 : 0 < a
  ab : a ≤ b
  mem : ∀ j < n, t j ∈ Set.Icc a b

def Pot.L (P : Pot) (f : ℝ → ℝ) : ℝ := 2 / √π * (∫ t in P.a..P.b, f t) - ∑ j ∈ range P.n, P.c j * f (P.t j)
def Pot.Below (P : Pot) : Prop := ∀ r ≠ 0, 2 / √π * (∫ t in 0..P.b, gs t r) - ∑ j ∈ range P.n, P.c j * gs (P.t j) r ≤ vc r
lemma gh_ii {a b : ℝ} (a0 : 0 < a) (ab : a ≤ b) (s) : IntervalIntegrable (gh · s) volume a b :=
  ContinuousOn.intervalIntegrable_of_Icc ab fun t ht => by
    --> ⊢ ContinuousWithinAt (fun x => gh x s) (Set.Icc a b) t
    have := a0.trans_le ht.1
    --> this : 0 < t
    exact ContinuousAt.continuousWithinAt (by unfold gh; /-> ⊢ ContinuousAt (fun x => (√π / x) ^ 3 * rexp (-s / (4 * x ^ 2))) t -/ fun_prop (disch := positivity))
lemma Pot.approx (P : Pot) : ∃ C, ∀ (S : Finset Z3) (s v : Z3 → ℝ) (f : ℝ → ℝ) (δ : ℝ), IntervalIntegrable f volume P.a P.b →
    (∀ t ∈ Set.Icc P.a P.b, |∑ q ∈ S, gh t (s q) * v q - f t| ≤ δ) → ∑ q ∈ S, P.L (gh · (s q)) * v q ≤ P.L f + C * δ := by
  refine ⟨2 / √π * (P.b - P.a) + ∑ j ∈ range P.n, |P.c j|, fun S s v f δ i h => ?_⟩
  --> S : Finset Z3;  s v : Z3 → ℝ;  f : ℝ → ℝ;  δ : ℝ;  i : IntervalIntegrable f volume P.a P.b
  --> h : ∀ t ∈ Set.Icc P.a P.b, |∑ q ∈ S, gh t (s q) * v q - f t| ≤ δ
  --> ⊢ ∑ q ∈ S, (P.L fun x => gh x (s q)) * v q ≤ P.L f + (2 / √π * (P.b - P.a) + ∑ j ∈ range P.n, |P.c j|) * δ
  have g (q) (_ : q ∈ S) := (gh_ii P.a0 P.ab (s q)).mul_const (v q)
  --> g : ∀ q ∈ S, IntervalIntegrable (fun x => gh x (s q) * v q) volume P.a P.b
  have l1 := intervalIntegral.integral_mono_on P.ab (IntervalIntegrable.sum S g) (i.add (intervalIntegrable_const (c := δ))) fun t ht => by
    --> t : ℝ;  ht : t ∈ Set.Icc P.a P.b  ⊢ (∑ i ∈ S, fun x => gh x (s i) * v i) t ≤ f t + δ
    rw [Finset.sum_apply]; /-> ⊢ ∑ c ∈ S, gh t (s c) * v c ≤ f t + δ -/ linarith [(abs_le.1 (h t ht)).2]
  --> l1 : ∫ (u : ℝ) in P.a..P.b, (∑ i ∈ S, fun x => gh x (s i) * v i) u ≤ ∫ (u : ℝ) in P.a..P.b, f u + δ
  simp only [Finset.sum_apply] at l1
  --> l1 : ∫ (u : ℝ) in P.a..P.b, ∑ c ∈ S, gh u (s c) * v c ≤ ∫ (u : ℝ) in P.a..P.b, f u + δ
  rw [intervalIntegral.integral_finset_sum g, intervalIntegral.integral_add i (by simp)] at l1
  --> l1 : ∑ i ∈ S, ∫ (x : ℝ) in P.a..P.b, gh x (s i) * v i ≤ (∫ (x : ℝ) in P.a..P.b, f x) + ∫ (x : ℝ) in P.a..P.b, δ
  simp only [intervalIntegral.integral_mul_const, intervalIntegral.integral_const, smul_eq_mul] at l1
  --> l1 : ∑ x ∈ S, (∫ (x_1 : ℝ) in P.a..P.b, gh x_1 (s x)) * v x ≤ (∫ (x : ℝ) in P.a..P.b, f x) + (P.b - P.a) * δ
  have l2 := sum_le_sum fun j hj => (neg_le_abs _).trans ((abs_mul (P.c j) _).trans_le (mul_le_mul_of_nonneg_left (h _ (P.mem j (mem_range.1 hj))) (abs_nonneg _)))
  --> l2 : ∑ i ∈ range P.n, -(P.c i * (∑ q ∈ S, gh (P.t i) (s q) * v q - f (P.t i))) ≤ ∑ i ∈ range P.n, |P.c i| * δ
  simp only [mul_sub, sum_neg_distrib, sum_sub_distrib, ← sum_mul, mul_sum] at l2
  --> l2 : -(∑ x ∈ range P.n, ∑ i ∈ S, P.c x * (gh (P.t x) (s i) * v i) - ∑ x ∈ range P.n, P.c x * f (P.t x)) ≤ (∑ i ∈ range P.n, |P.c i|) * δ
  rw [sum_comm] at l2
  --> l2 : -(∑ y ∈ S, ∑ x ∈ range P.n, P.c x * (gh (P.t x) (s y) * v y) - ∑ x ∈ range P.n, P.c x * f (P.t x)) ≤ (∑ i ∈ range P.n, |P.c i|) * δ
  simp only [Pot.L, sub_mul, sum_sub_distrib, mul_assoc, ← mul_sum S _ (2 / √π), sum_mul _ _ (v _)]
  --> ⊢ 2 / √π * ∑ i ∈ S, (∫ (t : ℝ) in P.a..P.b, gh t (s i)) * v i - ∑ x ∈ S, ∑ x_1 ∈ range P.n, P.c x_1 * (gh (P.t x_1) (s x) * v x) ≤ (2 / √π * ∫ (t : ℝ) in P.a..P.b, f t) - ∑ j ∈ range P.n, P.c j * f (P.t j) + …
  linarith [mul_le_mul_of_nonneg_left l1 (show 0 ≤ 2 / √π by positivity)]

lemma gh_zero {a : ℝ} (a0 : 0 < a) : IntegrableOn (gh · 0) (Set.Ioi a) ∧ 2 / √π * ∫ t in Set.Ioi a, gh t 0 = π / a ^ 2 := by
  have e (t) : gh t 0 = √π ^ 3 * t ^ (-3 : ℝ) := by norm_num [gh]; /-> ⊢ (√π / t) ^ 3 = √π ^ 3 * (t ^ 3)⁻¹ -/ ring
  simp only [e]
  --> ⊢ IntegrableOn (fun x => √π ^ 3 * x ^ (-3)) (Set.Ioi a) volume ∧ 2 / √π * ∫ (x : ℝ) in Set.Ioi a, √π ^ 3 * x ^ (-3) = π / a ^ 2
  refine ⟨(integrableOn_Ioi_rpow_of_lt (by norm_num) a0).const_mul _, ?_⟩
  --> ⊢ 2 / √π * ∫ (x : ℝ) in Set.Ioi a, √π ^ 3 * x ^ (-3) = π / a ^ 2
  rw [integral_const_mul, integral_Ioi_rpow_of_lt (by norm_num) a0]; norm_num; field_simp; rw [sq_sqrt pi_pos.le]

lemma box_self {a δ : ℝ} (a0 : 0 < a) (d0 : 0 < δ) : ∀ᶠ L : ℝ in atTop, ∀ t ≥ a, (1 - δ) * L ^ 3 * gh t 0 ≤ DK (gs t) (box 0 L) (box 0 L) := by
  obtain ⟨R, R0, R1⟩ := ((eventually_gt_atTop 0).and ((((tendsto_pow_atTop four_ne_zero).comp (tendsto_id.const_mul_atTop (half_pos a0))).const_div_atTop 2).eventually_le_const
    (show 0 < δ / 16 by positivity))).exists
  --> R : ℝ;  R0 : 0 < R;  R1 : 2 / ((fun x => x ^ 4) ∘ fun x => a / 2 * id x) R ≤ δ / 16
  filter_upwards [eventually_ge_atTop (2 * R), eventually_ge_atTop (12 * R / δ)] with L L1 L2 t ht
  --> L : ℝ;  L1 : 2 * R ≤ L;  L2 : 12 * R / δ ≤ L;  t : ℝ;  ht : t ≥ a
  have t0 := a0.trans_le ht
  --> t0 : 0 < t
  have L0 : 0 < L := by linarith
  rw [div_le_iff₀ d0] at L2
  --> L2 : 12 * R ≤ L * δ
  have g0 := gh_pos t0 0
  --> g0 : 0 < gh t 0
  refine le_trans ?_ ((((HI.of (box (dg R) (L - 2 * R)).int).sub ((HI.of (box 0 L).int).mul (δ / 2))).mul (gh t 0)).le (HI.of (((gs_bm t).ker.bm (box 0 L)).int (box 0 L).int)) fun x => ?_)
  --> ⊢ (1 - δ) * L ^ 3 * gh t 0 ≤ gh t 0 * ((∫ (x : Space), ↑(box (dg R) (L - 2 * R)) x) - δ / 2 * ∫ (x : Space), ↑(box 0 L) x)
  · rw [← mass_eq, ← mass_eq, mass_box _ (by linarith), mass_box _ L0.le, mul_comm]; gcongr
    --> ⊢ (1 - δ) * L ^ 3 ≤ (L - 2 * R) ^ 3 - δ / 2 * L ^ 3
    linarith [mul_le_mul_of_nonneg_left L2 (sq_nonneg L), mul_le_mul_of_nonneg_left L1 (sq_nonneg R), pow_pos R0 3]
  --> x : Space
  --> ⊢ gh t 0 * (↑(box (dg R) (L - 2 * R)) x - δ / 2 * ↑(box 0 L) x) ≤ ↑(box 0 L) x * pot (gs t) (box 0 L) x
  by_cases hx : x ∈ cube (dg R) (L - 2 * R)
  --> hx : x ∈ cube (dg R) (L - 2 * R)
  · have m (y) (hy : ‖y - x‖ ≤ R) : y ∈ cube 0 L := fun k => by
      --> y : Space;  hy : ‖y - x‖ ≤ R;  k : Fin 3
      --> ⊢ WithLp.ofLp 0 k ≤ y.ofLp k ∧ y.ofLp k < WithLp.ofLp 0 k + L
      have h1 := hx k; have h2 := abs_le.1 ((coord_le _ k).trans hy); simp at h1 h2 ⊢; /-> h1 : R ≤ x.ofLp k ∧ x.ofLp k < R + (L - 2 * R);  h2 : x.ofLp k ≤ y.ofLp k + R ∧ y.ofLp k ≤ R + x.ofLp k  ⊢ 0 ≤ y.ofLp k ∧ y.ofLp k < L -/ constructor <;> linarith
    have := ((gs_hi t0 x).sub ((gs_hi (half_pos t0) x).mul (δ / 16))).le (HI.of ((gs_bm t).ker.int (box 0 L) x)) fun y => by
      --> y : Space  ⊢ gs t (y - x) - δ / 16 * gs (t / 2) (y - x) ≤ ↑(box 0 L) y * gs t (x - y)
      rw [gs_comm t x, box_apply]; split_ifs with hy
      --> hy : y ∈ cube 0 L  ⊢ gs t (y - x) - δ / 16 * gs (t / 2) (y - x) ≤ 1 * gs t (y - x)
      · linarith [mul_pos d0 (gs_pos (t / 2) (y - x))]
      --> hy : y ∉ cube 0 L  ⊢ gs t (y - x) - δ / 16 * gs (t / 2) (y - x) ≤ 0 * gs t (y - x)
      have := exp_tail (a := a / 2 * R) (x := t / 2 * ‖y - x‖) (by positivity) (by rw [abs_of_nonneg (by positivity)]; gcongr; /-> ⊢ R ≤ ‖y - x‖ -/ exact le_of_not_ge (mt (m y) hy))
      --> this : rexp (-(t / 2 * ‖y - x‖) ^ 2) ≤ 2 / (a / 2 * R) ^ 4
      rw [zero_mul, sub_nonpos]; unfold gs; grw [← this.trans R1, ← exp_add]; gcongr; /-> ⊢ -t ^ 2 * ‖y - x‖ ^ 2 ≤ -(t / 2 * ‖y - x‖) ^ 2 + -(t / 2) ^ 2 * ‖y - x‖ ^ 2 -/ linarith [sq_nonneg (t * ‖y - x‖)]
    --> this : (√π / t) ^ 3 - δ / 16 * (√π / (t / 2)) ^ 3 ≤ ∫ (x_1 : Space), ↑(box 0 L) x_1 * gs t (x - x_1)
    rw [box_apply _ _ x, box_apply _ _ x, if_pos hx, if_pos (m x (by simpa using R0.le)), one_mul]
    --> ⊢ gh t 0 * (1 - δ / 2 * 1) ≤ pot (gs t) (box 0 L) x
    exact le_trans (le_of_eq (by simp [gh]; ring)) this
  --> hx : x ∉ cube (dg R) (L - 2 * R)
  · have b0 := box_nonneg 0 L x
    --> b0 : 0 ≤ ↑(box 0 L) x
    rw [box_apply _ _ x, if_neg hx, zero_sub, mul_neg]
    --> ⊢ -(gh t 0 * (δ / 2 * ↑(box 0 L) x)) ≤ ↑(box 0 L) x * pot (gs t) (box 0 L) x
    exact le_trans (neg_nonpos.2 (by positivity)) (mul_nonneg b0 (integral_nonneg fun y => mul_nonneg (box_nonneg _ _ _) (gs_pos _ _).le))

variable {N : ℕ} {ψ : (Fin N → Space) → ℝ} {T w : ℝ} {ρ : Ch}
lemma WF.below (h : WF ψ T w ρ) {P : Pot} (hP : P.Below) : 2 / √π * (∫ t in 0..P.b, PP ψ t) - ∑ j ∈ range P.n, P.c j * PP ψ (P.t j) ≤ 2 * w := by
  have b0 := P.a0.le.trans P.ab
  --> b0 : 0 ≤ P.b
  have K : BM fun p : ℝ × Space => gs p.1 p.2 := ⟨gs_cont.measurable, 1, fun p => by rw [abs_of_pos (gs_pos _ _)]; /-> p : ℝ × Space  ⊢ gs p.1 p.2 ≤ 1 -/ exact gs_le _ _⟩
  have one : Integrable (fun _ : ℝ => (1 : ℝ)) (volume.restrict (Set.Ioc 0 P.b)) := by simp
  --> one : Integrable (fun x => 1) (volume.restrict (Set.Ioc 0 P.b))
  have s (i j : Fin N) := mix_swap one K h.int (p := fun x => x i - x j) (by fun_prop)
  --> s : ∀ (i j : Fin N), Integrable (fun a => 1 * ∫ (y : Fin N → Space), ψ y ^ 2 * gs a (y i - y j)) (volume.restrict (Set.Ioc 0 P.b)) ∧ ∫ (y : Fin N → Space), ψ y ^ 2 * ∫ (a : ℝ) in Set.Ioc 0 P.b, 1 * gs a (y i - y j) = ∫ (a : ℝ) in Set.Ioc 0 P.b, 1 * ∫ (y : Fin N → Space), ψ y ^ 2 * gs a (y i - y j)
  have bm := mix_bm one K
  --> bm : BM fun r => ∫ (a : ℝ) in Set.Ioc 0 P.b, 1 * gs a r
  simp only [one_mul] at s bm
  --> s : ∀ (i j : Fin N), Integrable (fun a => …) (volume.restrict (Set.Ioc 0 P.b)) ∧ ∫ (y : Fin N → Space), ψ y ^ 2 * ∫ (a : ℝ) in Set.Ioc 0 P.b, gs a (y i - y j) = ∫ (a : ℝ) in Set.Ioc 0 P.b, …
  --> bm : BM fun r => ∫ (a : ℝ) in Set.Ioc 0 P.b, gs a r
  simp only [← h.rep, pairs, sum_mul, intervalIntegral.integral_of_le b0, PP]
  --> ⊢ 2 / √π * ∫ (t : ℝ) in Set.Ioc 0 P.b, ∑ i, ∑ j ∈ univ.erase i, ∫ (x : Fin N → Space), ψ x ^ 2 * gs t (x i - x j) ∂volume - ∑ j ∈ range P.n, P.c j * ∑ i, ∑ j_1 ∈ univ.erase i, ∫ (x : Fin N → Space), ψ x ^ 2 * gs (P.t j) (x i - x j_1) ≤ ∫ (x : Fin N → Space), ∑ x_1, ∑ i, vc (x x_1 - x i) * ψ x ^ 2
  rw [(HI.sum univ fun i => HI.sum univ fun j => HI.of (h.vint i j)).2, integral_finset_sum _ fun i _ => integrable_finset_sum _ fun j _ => (s i j).1]
  --> ⊢ (2 / √π * ∑ i, ∫ (a : ℝ) in Set.Ioc 0 P.b, ∑ i_1 ∈ univ.erase i, ∫ (y : Fin N → Space), ψ y ^ 2 * gs a (y i - y i_1)) - … ≤ ∑ i, ∑ i_1, ∫ (x : Fin N → Space), vc (x i - x i_1) * ψ x ^ 2
  simp only [integral_finset_sum _ fun j _ => (s _ j).1, mul_sum, sum_comm (s := range P.n), ← sum_sub_distrib]
  --> ⊢ ∑ x, ∑ x_1 ∈ univ.erase x, ((2 / √π * ∫ (a : ℝ) in Set.Ioc 0 P.b, ∫ (y : Fin N → Space), ψ y ^ 2 * gs a (y x - y x_1)) - ∑ x_2 ∈ range P.n, P.c x_2 * ∫ (x_3 : Fin N → Space), ψ x_3 ^ 2 * gs (P.t x_2) (x_3 x - x_3 x_1)) ≤ …
  refine sum_le_sum fun i _ => le_trans (sum_le_sum fun j n => ?_) (sum_erase (a := i) _ (by simp [vc])).le
  --> i : Fin N;  x✝ : i ∈ univ;  j : Fin N;  n : j ∈ univ.erase i
  --> ⊢ (2 / √π * ∫ (a : ℝ) in Set.Ioc 0 P.b, ∫ (y : Fin N → Space), ψ y ^ 2 * gs a (y i - y j)) - ∑ x ∈ range P.n, P.c x * ∫ (x_1 : Fin N → Space), ψ x_1 ^ 2 * gs (P.t x) (x_1 i - x_1 j) ≤ ∫ (x : Fin N → Space), vc (x i - x j) * ψ x ^ 2
  have l := ((HI.of ((bm.comp (p := fun x : Fin N → Space => x i - x j) (by fun_prop)).int h.int)).mul (2 / √π)).sub (HI.sum (range P.n) fun k => (HI.of (h.gsi (P.t k) i j)).mul (P.c k))
  --> l : HI (fun x => 2 / √π * (ψ x ^ 2 * ∫ (a : ℝ) in Set.Ioc 0 P.b, gs a (x i - x j)) - ∑ i_1 ∈ range P.n, P.c i_1 * (ψ x ^ 2 * gs (P.t i_1) (x i - x j))) ((2 / √π * ∫ (x : Fin N → Space), ψ x ^ 2 * ∫ (a : ℝ) in Set.Ioc 0 P.b, gs a (x i - x j)) - ∑ i_1 ∈ range P.n, P.c i_1 * ∫ (x : Fin N → Space), ψ x ^ 2 * gs (P.t i_1) (x i - x j))
  rw [← (s i j).2, ← l.2]
  --> ⊢ ∫ (x : Fin N → Space), (fun x => 2 / √π * (ψ x ^ 2 * ∫ (a : ℝ) in Set.Ioc 0 P.b, gs a (x i - x j)) - ∑ i_1 ∈ range P.n, P.c i_1 * (ψ x ^ 2 * gs (P.t i_1) (x i - x j))) x ≤ …
  refine integral_mono_ae l.1 (h.vint i j) ((ae_apart (ne_of_mem_erase n)).mono fun x hx => ?_)
  --> x : Fin N → Space;  hx : x i - x j ≠ 0  ⊢ … ≤ (fun x => vc (x i - x j) * ψ x ^ 2) x
  have := mul_le_mul_of_nonneg_left (hP _ hx) (sq_nonneg (ψ x))
  --> this : ψ x ^ 2 * ((2 / √π * ∫ (t : ℝ) in 0..P.b, gs t (x i - x j)) - ∑ j_1 ∈ range P.n, P.c j_1 * gs (P.t j_1) (x i - x j)) ≤ ψ x ^ 2 * vc (x i - x j)
  simp only [mul_left_comm (P.c _), ← mul_sum, ← intervalIntegral.integral_of_le b0]; /-> ⊢ 2 / √π * (ψ x ^ 2 * ∫ (a : ℝ) in 0..P.b, gs a (x i - x j)) - ψ x ^ 2 * ∑ i_1 ∈ range P.n, P.c i_1 * gs (P.t i_1) (x i - x j) ≤ vc (x i - x j) * ψ x ^ 2 -/ linarith

lemma jel_ge {P : Pot} (hP : P.Below) {r δ : ℝ} (r0 : 0 < r) (d0 : 0 < δ) : ∀ᶠ L : ℝ in atTop, ∀ {N : ℕ} {ψ : (Fin N → Space) → ℝ} {T w ρ}, WF ψ T w ρ → (∀ x, 0 ≤ ρ x) → N = r * L ^ 3 →
    P.L (PP ψ · + N) ≤ 2 * jel w ρ (r • box 0 L) + N * (2 / √π * P.b - ∑ j ∈ range P.n, P.c j + r * (1 + δ) * (π / P.a ^ 2)) := by
  filter_upwards [box_self P.a0 d0] with L bs N ψ T w ρ h p0 hN
  --> L : ℝ;  bs : ∀ t ≥ P.a, (1 - δ) * L ^ 3 * gh t 0 ≤ DK (gs t) (box 0 L) (box 0 L);  N : ℕ
  --> ψ : (Fin N → Space) → ℝ;  T w : ℝ;  ρ : Ch;  h : WF ψ T w ρ;  p0 : ∀ (x : Space), 0 ≤ ↑ρ x
  --> hN : ↑N = r * L ^ 3
  have a0 := P.a0
  --> a0 : 0 < P.a
  set σ := ρ - r • box 0 L
  have i1 : IntegrableOn (fun t => DK (gs t) σ σ - DK (gs t) ρ ρ) (Set.Ioi 0) := (DK_vc σ σ).1.sub (DK_vc ρ ρ).1
  have ii {f : ℝ → ℝ} (i : IntegrableOn f (Set.Ioi 0)) {a b : ℝ} (a0 : 0 ≤ a) (ab : a ≤ b) : IntervalIntegrable f volume a b :=
    (intervalIntegrable_iff_integrableOn_Ioc_of_le ab).2 (i.mono_set fun t (h : t ∈ Set.Ioc a b) => a0.trans_lt h.1)
  have i2 := i1.mono_set (Set.Ioi_subset_Ioi a0.le)
  --> i2 : IntegrableOn (fun t => DK (gs t) σ σ - DK (gs t) ρ ρ) (Set.Ioi P.a) volume
  have l1 := intervalIntegral.integral_mono_on_of_le_Ioo a0.le ((intervalIntegrable_const (c := -(N : ℝ))).sub (ii h.PP_int.1 le_rfl a0.le)) (ii i1 le_rfl a0.le) fun t ht => by
    --> t : ℝ;  ht : t ∈ Set.Ioo 0 P.a  ⊢ -↑N - PP ψ t ≤ DK (gs t) σ σ - DK (gs t) ρ ρ
    linarith [h.variance ht.1, DK_gs_nonneg ht.1 σ]
  --> l1 : ∫ (u : ℝ) in 0..P.a, -↑N - PP ψ u ≤ ∫ (u : ℝ) in 0..P.a, DK (gs u) σ σ - DK (gs u) ρ ρ
  have l2 := setIntegral_mono_on ((gh_zero a0).1.const_mul (-(N * r * (1 + δ)))) i2 measurableSet_Ioi fun t (ht : P.a < t) => by
    --> t : ℝ;  ht : P.a < t  ⊢ -(↑N * r * (1 + δ)) * gh t 0 ≤ DK (gs t) σ σ - DK (gs t) ρ ρ
    have t0 := a0.trans ht
    --> t0 : 0 < t
    have l := (HI.of (((gs_bm t).ker.bm (box 0 L)).int ρ.int)).le ((HI.of ρ.int).mul (gh t 0)) fun x => by
      --> x : Space  ⊢ ↑ρ x * pot (gs t) (box 0 L) x ≤ gh t 0 * ↑ρ x
      rw [mul_comm]; /-> ⊢ pot (gs t) (box 0 L) x * ↑ρ x ≤ gh t 0 * ↑ρ x -/ exact mul_le_mul_of_nonneg_right ((pot_box_le (gs_int t0) (fun x => (gs_pos t x).le) _ _ _).trans (by simp [gs_integral t0, gh])) (p0 x)
    --> l : ∫ (x : Space), ↑ρ x * pot (gs t) (box 0 L) x ≤ gh t 0 * ∫ (x : Space), ↑ρ x
    rw [← DK, ← mass_eq, h.mass, Fintype.card_fin, hN] at l
    --> l : DK (gs t) ρ (box 0 L) ≤ gh t 0 * (r * L ^ 3)
    rw [show σ = ρ + (-r) • box 0 L by simp [σ, sub_eq_add_neg], (gs_bm t).ker.sq (gs_comm t), hN]
    --> ⊢ -(r * L ^ 3 * r * (1 + δ)) * gh t 0 ≤ DK (gs t) ρ ρ + 2 * -r * DK (gs t) ρ (box 0 L) + (-r) ^ 2 * DK (gs t) (box 0 L) (box 0 L) - DK (gs t) ρ ρ
    linarith [mul_le_mul_of_nonneg_left l r0.le, mul_le_mul_of_nonneg_left (bs t ht.le) (sq_nonneg r)]
  --> l2 : ∫ (x : ℝ) in Set.Ioi P.a, -(↑N * r * (1 + δ)) * gh x 0 ≤ ∫ (x : ℝ) in Set.Ioi P.a, DK (gs x) σ σ - DK (gs x) ρ ρ
  have l := mul_le_mul_of_nonneg_left (add_le_add l1 l2) (show 0 ≤ 2 / √π by positivity)
  --> l : 2 / √π * ((∫ (u : ℝ) in 0..P.a, -↑N - PP ψ u) + ∫ (x : ℝ) in Set.Ioi P.a, -(↑N * r * (1 + δ)) * gh x 0) ≤ 2 / √π * ((∫ (u : ℝ) in 0..P.a, DK (gs u) σ σ - DK (gs u) ρ ρ) + ∫ (x : ℝ) in Set.Ioi P.a, DK (gs x) σ σ - DK (gs x) ρ ρ)
  rw [intervalIntegral.integral_interval_add_Ioi i1 i2, integral_sub (DK_vc σ σ).1 (DK_vc ρ ρ).1, integral_const_mul, intervalIntegral.integral_sub (by simp) (ii h.PP_int.1 le_rfl a0.le)] at l
  --> l : 2 / √π * (((∫ (x : ℝ) in 0..P.a, -↑N) - ∫ (x : ℝ) in 0..P.a, PP ψ x) + -(↑N * r * (1 + δ)) * ∫ (a : ℝ) in Set.Ioi P.a, gh a 0) ≤ 2 / √π * ((∫ (a : ℝ) in Set.Ioi 0, DK (gs a) σ σ) - ∫ (a : ℝ) in Set.Ioi 0, DK (gs a) ρ ρ)
  have l3 := h.below hP
  --> l3 : (2 / √π * ∫ (t : ℝ) in 0..P.b, PP ψ t) - ∑ j ∈ range P.n, P.c j * PP ψ (P.t j) ≤ 2 * w
  rw [← intervalIntegral.integral_add_adjacent_intervals (ii h.PP_int.1 le_rfl a0.le) (ii h.PP_int.1 a0.le P.ab)] at l3
  --> l3 : 2 / √π * ((∫ (x : ℝ) in 0..P.a, PP ψ x) + ∫ (x : ℝ) in P.a..P.b, PP ψ x) - … ≤ 2 * w
  rw [Pot.L, intervalIntegral.integral_add (ii h.PP_int.1 a0.le P.ab) (by simp), ← (gh_zero a0).2, jel, normsq_eq, normsq_eq, (DK_vc _ _).2, (DK_vc _ _).2]
  --> ⊢ 2 / √π * ((∫ (x : ℝ) in P.a..P.b, PP ψ x) + ∫ (x : ℝ) in P.a..P.b, ↑N) - ∑ j ∈ range P.n, P.c j * (PP ψ (P.t j) + ↑N) ≤ 2 * (w - (2 / √π * ∫ (t : ℝ) in Set.Ioi 0, DK (gs t) ρ ρ) / 2 + (2 / √π * ∫ (t : ℝ) in Set.Ioi 0, DK (gs t) (ρ - r • box 0 L) (ρ - r • box 0 L)) / 2) + ↑N * (… + r * (1 + δ) * (2 / √π * ∫ (t : ℝ) in Set.Ioi P.a, gh t 0))
  simp only [mul_add (P.c _), sum_add_distrib, ← sum_mul, intervalIntegral.integral_const, smul_eq_mul] at l ⊢
  --> l : 2 / √π * (((P.a - 0) * -↑N - ∫ (x : ℝ) in 0..P.a, PP ψ x) + …) ≤ …
  --> ⊢ 2 / √π * ((∫ (x : ℝ) in P.a..P.b, PP ψ x) + (P.b - P.a) * ↑N) - (∑ x ∈ range P.n, P.c x * PP ψ (P.t x) + (∑ i ∈ range P.n, P.c i) * ↑N) ≤ … + ↑N * (2 / √π * P.b - ∑ i ∈ range P.n, P.c i + …)
  linarith

lemma St.approx (h : St ψ) {L t δ : ℝ} (s : ∀ x, ψ x ≠ 0 → ∀ i, x i ∈ cube 0 L) {S : Finset Z3} {v : Z3 → ℝ} {p : Z3 → Space}
    (H : ∀ r : Space, (∀ k, |r k| ≤ L) → |∑ q ∈ S, v q * cos ⟪p q, r⟫ - gs t r| ≤ δ) : |∑ q ∈ S, v q * (SF ψ (p q) + N) - (PP ψ t + N)| ≤ N ^ 2 * δ := by
  have e1 (q) : SF ψ q + N = ∑ i, ∑ j, ∫ x, ψ x ^ 2 * cos ⟪q, x i - x j⟫ := by simp [SF, h.one]
  have e2 : PP ψ t + N = ∑ i, ∑ j, ∫ x, ψ x ^ 2 * gs t (x i - x j) := by simp [PP, h.one]
  simp only [e1, e2, mul_sum, sum_comm (s := S), ← sum_sub_distrib, ← Real.norm_eq_abs]
  --> ⊢ ‖∑ x, ∑ x_1, ((∑ x_2 ∈ S, v x_2 * ∫ (x_3 : Fin N → Space), ψ x_3 ^ 2 * cos ⟪p x_2, x_3 x - x_3 x_1⟫) - ∫ (x_2 : Fin N → Space), ψ x_2 ^ 2 * gs t (x_2 x - x_2 x_1))‖ ≤ ↑N ^ 2 * δ
  refine (norm_sum_le_of_le _ fun i _ => norm_sum_le_of_le (n := fun _ => δ) _ fun j _ => ?_).trans_eq (by simp; /-> ⊢ ↑N * (↑N * δ) = ↑N ^ 2 * δ -/ ring)
  --> i : Fin N;  x✝¹ : i ∈ univ;  j : Fin N;  x✝ : j ∈ univ
  --> ⊢ ‖(∑ x ∈ S, v x * ∫ (x_1 : Fin N → Space), ψ x_1 ^ 2 * cos ⟪p x, x_1 i - x_1 j⟫) - ∫ (x : Fin N → Space), ψ x ^ 2 * gs t (x i - x j)‖ ≤ δ
  rw [← ((HI.sum S fun q => (HI.of ((cos_bm.comp (p := fun x : Fin N → Space => (p q, x i - x j)) (by fun_prop)).int h.int)).mul (v q)).sub (HI.of (h.gsi t i j))).2]
  --> ⊢ ‖∫ (x : Fin N → Space), (fun x => ∑ i_1 ∈ S, v i_1 * (ψ x ^ 2 * cos ⟪(p i_1, x i - x j).1, (p i_1, x i - x j).2⟫) - ψ x ^ 2 * gs t (x i - x j)) x‖ ≤ δ
  refine (norm_integral_le_of_norm_le (h.int.mul_const δ) (ae_of_all _ fun x => ?_)).trans (by simp [integral_mul_const, h.one])
  --> x : Fin N → Space  ⊢ ‖…‖ ≤ ψ x ^ 2 * δ
  by_cases z : ψ x = 0
  --> z : ψ x = 0
  · simp [z]
  --> z : ¬ψ x = 0
  simp only [mul_left_comm (v _), ← mul_sum, ← mul_sub, norm_mul, norm_of_nonneg (sq_nonneg _)]; gcongr
  --> ⊢ ‖∑ i_1 ∈ S, v i_1 * cos ⟪p i_1, x i - x j⟫ - gs t (x i - x j)‖ ≤ δ
  exact H _ fun k => by have a := s x z i k; have b := s x z j k; simp at a b; rw [PiLp.sub_apply, abs_le]; /-> k : Fin 3;  a : 0 ≤ (x i).ofLp k ∧ (x i).ofLp k < L;  b : 0 ≤ (x j).ofLp k ∧ (x j).ofLp k < L  ⊢ -L ≤ (x i).ofLp k - (x j).ofLp k ∧ (x i).ofLp k - (x j).ofLp k ≤ L -/ constructor <;> linarith

/-- The volume of a cell of the momentum lattice, in Fermi balls. -/
def nu (h : ℝ) : ℝ := 3 / (4 * π) * h ^ 3
/-- The grand potential on a torus, with any potential above `wl` and with self-interaction, is at least `v` per Fermi-ball state. -/
def Lattice (wl : ℝ → ℝ) (μ v : ℝ) : Prop := ∀ ε > 0, ∀ᶠ h : ℝ in 𝓝[>] 0, ∀ᶠ Λ : Finset Z3 in atTop, ∀ Z γ Γ, RDM (ι := Λ) Z γ Γ →
  ∀ W : Z3 → ℝ, (∀ q, wl (‖h • zp q‖ ^ 2) ≤ W q) → (v - ε) / nu h * Z ≤ ∑ a : Λ, (‖h • zp a‖ ^ 2 / 2 - μ + nu h * ∑ c : Λ, W (c - a)) * γ a a +
    nu h * CS Subtype.val fun a b c d : Λ => W (c - a) * Γ a b c d
/-- The polarised gas with `k_F = 1` has `T + lam V` at least `E` per electron. -/
def Lower (lam E : ℝ) : Prop := ∀ e < E, ∀ᶠ L : ℝ in atTop, ∀ {N : ℕ} {ψ : (Fin N → Space) → ℝ} {T w ρ}, WF ψ T w ρ → Anti ψ → (∀ x, 0 ≤ ρ x) →
  (∀ x, ψ x ≠ 0 → ∀ i, x i ∈ cube 0 L) → 2 ≤ N → N = (6 * π ^ 2)⁻¹ * L ^ 3 → e * N ≤ T + lam * jel w ρ ((6 * π ^ 2)⁻¹ • box 0 L)

lemma lattice_ball {h : ℝ} (h0 : 0 < h) (R : ℝ) : ∀ᶠ S : Finset Z3 in atTop, ∀ q, ‖h • zp q‖ ≤ R → q ∈ S :=
  (eventually_ge_atTop (Fintype.piFinset fun _ => Icc (-⌊R / h⌋) ⌊R / h⌋)).mono fun S l q hq => l <| Fintype.mem_piFinset.2 fun k => by
    --> ⊢ q k ∈ Icc (-⌊R / h⌋) ⌊R / h⌋
    rw [mem_Icc, ← abs_le, Int.le_floor, le_div_iff₀' h0]; /-> ⊢ h * ↑|q k| ≤ R -/ simpa [abs_of_pos h0] using (coord_le _ k).trans hq

theorem lower {P : Pot} (hP : P.Below) {wl : ℝ → ℝ} {lam μ v R : ℝ} (l0 : 0 < lam) (H : Lattice wl μ v) (w0 : wl 0 = 0) (w1 : ∀ s ≥ R, wl s = 0)
    (w2 : ∀ s > 0, 0 ≤ wl s ∧ wl s ≤ lam / (12 * π ^ 2) * P.L (gh · s)) :
    Lower lam (v + μ - lam / 2 * (2 / √π * P.b - ∑ j ∈ range P.n, P.c j + (6 * π ^ 2)⁻¹ * (π / P.b ^ 2 + ∑ j ∈ range P.n, P.c j * gh (P.t j) 0))) := by
  intro e he
  --> e : ℝ
  --> he : e < v + μ - lam / 2 * (2 / √π * P.b - ∑ j ∈ range P.n, P.c j + (6 * π ^ 2)⁻¹ * (π / P.b ^ 2 + ∑ j ∈ range P.n, P.c j * gh (P.t j) 0))
  --> ⊢ ∀ᶠ (L : ℝ) in atTop, ∀ {N : ℕ} {ψ : (Fin N → Space) → ℝ} {T w : ℝ} {ρ : Ch}, WF ψ T w ρ → Anti ψ → (∀ (x : Space), 0 ≤ ↑ρ x) → (∀ (x : Fin N → Space), ψ x ≠ 0 → ∀ (i : Fin N), x i ∈ cube 0 L) → 2 ≤ N → ↑N = (6 * π ^ 2)⁻¹ * L ^ 3 → e * ↑N ≤ T + lam * jel w ρ ((6 * π ^ 2)⁻¹ • box 0 L)
  have z : π / P.b ^ 2 + ∑ j ∈ range P.n, P.c j * gh (P.t j) 0 = π / P.a ^ 2 - P.L (gh · 0) := by
    have a := gh_zero P.a0; have b := gh_zero (P.a0.trans_le P.ab)
    --> a : IntegrableOn (fun x => gh x 0) (Set.Ioi P.a) volume ∧ 2 / √π * ∫ (t : ℝ) in Set.Ioi P.a, gh t 0 = π / P.a ^ 2
    --> b : IntegrableOn (fun x => gh x 0) (Set.Ioi P.b) volume ∧ 2 / √π * ∫ (t : ℝ) in Set.Ioi P.b, gh t 0 = π / P.b ^ 2
    rw [Pot.L, ← a.2, ← b.2, ← intervalIntegral.integral_interval_add_Ioi a.1 b.1]; /-> ⊢ (2 / √π * ∫ (t : ℝ) in Set.Ioi P.b, gh t 0) + … = 2 / √π * ((∫ (x : ℝ) in P.a..P.b, gh x 0) + ∫ (x : ℝ) in Set.Ioi P.b, gh x 0 ∂volume) - ((2 / √π * ∫ (t : ℝ) in P.a..P.b, gh t 0) - ∑ j ∈ range P.n, P.c j * gh (P.t j) 0) -/ ring
  rw [z] at he
  --> he : e < v + μ - lam / 2 * (… + (6 * π ^ 2)⁻¹ * (π / P.a ^ 2 - P.L fun x => gh x 0))
  set r := (6 * π ^ 2)⁻¹
  --> ⊢ ∀ᶠ (L : ℝ) in atTop, ∀ {N : ℕ} {ψ : (Fin N → Space) → ℝ} {T w : ℝ} {ρ : Ch}, WF ψ T w ρ → Anti ψ → (∀ (x : Space), 0 ≤ ↑ρ x) → … → 2 ≤ N → ↑N = r * L ^ 3 → e * ↑N ≤ T + lam * jel w ρ (r • box 0 L)
  have r0 : 0 < r := by positivity
  have : ∀ᶠ η : ℝ in 𝓝 0, e < (v - η) * (1 + η) ^ 3 + μ - lam / 2 * (2 / √π * P.b - ∑ j ∈ range P.n, P.c j + r * ((1 + η) * (π / P.a ^ 2) - P.L (gh · 0) / (1 + η) ^ 3) + η) :=
    ContinuousAt.eventually_lt continuousAt_const (by fun_prop (disch := norm_num)) (by simpa using he)
  obtain ⟨η, e0, e1⟩ := this.exists_gt
  --> η : ℝ;  e0 : 0 < η
  --> e1 : e < (v - η) * (1 + η) ^ 3 + μ - lam / 2 * (2 / √π * P.b - ∑ j ∈ range P.n, P.c j + r * ((1 + η) * (π / P.a ^ 2) - (P.L fun x => gh x 0) / (1 + η) ^ 3) + η)
  obtain ⟨A, hA⟩ := P.approx
  --> A : ℝ
  --> hA : ∀ (S : Finset Z3) (s v : Z3 → ℝ) (f : ℝ → ℝ) (δ : ℝ), IntervalIntegrable f volume P.a P.b → (∀ t ∈ Set.Icc P.a P.b, |∑ q ∈ S, gh t (s q) * v q - f t| ≤ δ) → ∑ q ∈ S, (P.L fun x => gh x (s q)) * v q ≤ P.L f + A * δ
  obtain ⟨C, hC⟩ := poisson3 (b := P.b) P.a0
  --> C : ℝ
  --> hC : ∀ᶠ (d : ℝ) in atTop, ∀ L > 0, ∃ᶠ (S : Finset Z3) in atTop, ∀ t ∈ Set.Icc P.a P.b, ∀ (r : Space), (∀ (k : Fin 3), |r.ofLp k| ≤ L) → |∑ q ∈ S, gh t (‖(2 * π / (L + d)) • zp q‖ ^ 2) / (L + d) ^ 3 * cos ⟪(2 * π / (L + d)) • zp q, r⟫ - gs t r| ≤ C / d ^ 4
  have td := tendsto_id.const_mul_atTop e0
  --> td : Tendsto (fun x => η * id x) atTop atTop
  have th : Tendsto (fun L => 2 * π / (L + η * L)) atTop (𝓝[>] 0) := tendsto_nhdsWithin_iff.2 ⟨(tendsto_id.atTop_add_atTop td).const_div_atTop _,
    (eventually_gt_atTop 0).mono fun L _ => Set.mem_Ioi.2 (by positivity)⟩
  filter_upwards [eventually_gt_atTop 0, td.eventually hC, th.eventually (H η e0), jel_ge hP r0 e0, eventually_ge_atTop (A * C * r / η ^ 5)] with L L0 hC H J L1 N ψ T w ρ h ha p0 hs N2 hN
  --> L : ℝ;  L0 : 0 < L
  --> hC : ∀ L_1 > 0, ∃ᶠ (S : Finset Z3) in atTop, ∀ t ∈ Set.Icc P.a P.b, ∀ (r : Space), (∀ (k : Fin 3), |r.ofLp k| ≤ L_1) → |∑ q ∈ S, gh t (‖(2 * π / (L_1 + η * id L)) • zp q‖ ^ 2) / (L_1 + η * id L) ^ 3 * cos ⟪(2 * π / (L_1 + η * id L)) • zp q, r⟫ - gs t r| ≤ C / (η * id L) ^ 4
  --> H : ∀ᶠ (Λ : Finset Z3) in atTop, ∀ (Z : ℝ) (γ : ↥Λ → ↥Λ → ℝ) (Γ : ↥Λ → ↥Λ → ↥Λ → ↥Λ → ℝ), RDM Z γ Γ → ∀ (W : Z3 → ℝ), (∀ (q : Z3), wl (‖(2 * π / (L + η * L)) • zp q‖ ^ 2) ≤ W q) → (v - η) / nu (2 * π / (L + η * L)) * Z ≤ ∑ a, (‖(2 * π / (L + η * L)) • zp ↑a‖ ^ 2 / 2 - μ + nu (2 * π / (L + η * L)) * ∑ c, W (↑c - ↑a)) * γ a a + nu (2 * π / (L + η * L)) * CS Subtype.val fun a b c d => W (↑c - ↑a) * Γ a b c d
  --> J : ∀ {N : ℕ} {ψ : (Fin N → Space) → ℝ} {T w : ℝ} {ρ : Ch}, WF ψ T w ρ → (∀ (x : Space), 0 ≤ ↑ρ x) → ↑N = r * L ^ 3 → (P.L fun x => PP ψ x + ↑N) ≤ 2 * jel w ρ (r • box 0 L) + ↑N * (2 / √π * P.b - ∑ j ∈ range P.n, P.c j + r * (1 + η) * (π / P.a ^ 2))
  --> L1 : A * C * r / η ^ 5 ≤ L;  N : ℕ;  ψ : (Fin N → Space) → ℝ;  T w : ℝ;  ρ : Ch;  h : WF ψ T w ρ
  --> ha : Anti ψ;  p0 : ∀ (x : Space), 0 ≤ ↑ρ x
  --> hs : ∀ (x : Fin N → Space), ψ x ≠ 0 → ∀ (i : Fin N), x i ∈ cube 0 L;  N2 : 2 ≤ N;  hN : ↑N = r * L ^ 3
  have k0 : 0 < 2 * π / (L + η * L) := by positivity
  obtain ⟨S, hS, big⟩ := ((hC L L0).and_eventually (lattice_ball k0 √R)).exists
  --> S : Finset Z3
  --> hS : ∀ t ∈ Set.Icc P.a P.b, ∀ (r : Space), (∀ (k : Fin 3), |r.ofLp k| ≤ L) → |∑ q ∈ S, gh t (‖(2 * π / (L + η * id L)) • zp q‖ ^ 2) / (L + η * id L) ^ 3 * cos ⟪(2 * π / (L + η * id L)) • zp q, r⟫ - gs t r| ≤ C / (η * id L) ^ 4
  --> big : ∀ (q : Z3), ‖(2 * π / (L + η * L)) • zp q‖ ≤ √R → q ∈ S
  simp only [id] at hS
  --> hS : ∀ t ∈ Set.Icc P.a P.b, ∀ (r : Space), (∀ (k : Fin 3), |r.ofLp k| ≤ L) → |∑ x ∈ S, gh t (‖(2 * π / (L + η * L)) • zp x‖ ^ 2) / (L + η * L) ^ 3 * cos ⟪(2 * π / (L + η * L)) • zp x, r⟫ - gs t r| ≤ C / (η * L) ^ 4
  have n1 : nu (2 * π / (L + η * L)) = (N * (1 + η) ^ 3)⁻¹ := by rw [hN]; simp only [nu, r]; field_simp; /-> ⊢ 3 * 2 ^ 3 = 4 * 6 -/ ring
  have n2 : nu (2 * π / (L + η * L)) * (lam / (12 * π ^ 2)) = lam / 2 / (L + η * L) ^ 3 := by simp only [nu]; field_simp; /-> ⊢ 3 * 2 ^ 4 = 4 * 12 -/ ring
  have n3 : 2 * π / (2 * π / (L + η * L)) = L + η * L := by field_simp
  generalize 2 * π / (L + η * L) = k at *
  --> k : ℝ
  --> H : ∀ᶠ (Λ : Finset Z3) in atTop, ∀ (Z : ℝ) (γ : ↥Λ → ↥Λ → ℝ) (Γ : ↥Λ → ↥Λ → ↥Λ → ↥Λ → ℝ), RDM Z γ Γ → ∀ (W : Z3 → ℝ), (∀ (q : Z3), wl (‖k • zp q‖ ^ 2) ≤ W q) → (v - η) / nu k * Z ≤ ∑ a, (‖k • zp ↑a‖ ^ 2 / 2 - μ + nu k * ∑ c, W (↑c - ↑a)) * γ a a + nu k * …
  --> k0 : 0 < k;  big : ∀ (q : Z3), ‖k • zp q‖ ≤ √R → q ∈ S
  --> hS : ∀ t ∈ Set.Icc P.a P.b, ∀ (r : Space), (∀ (k : Fin 3), |r.ofLp k| ≤ L) → |∑ x ∈ S, gh t (‖k • zp x‖ ^ 2) / (L + η * L) ^ 3 * cos ⟪k • zp x, r⟫ - gs t r| ≤ C / (η * L) ^ 4
  --> n1 : nu k = (↑N * (1 + η) ^ 3)⁻¹;  n2 : nu k * (lam / (12 * π ^ 2)) = lam / 2 / (L + η * L) ^ 3
  --> n3 : 2 * π / k = L + η * L
  have n0 : 0 < nu k := by unfold nu; /-> ⊢ 0 < 3 / (4 * π) * k ^ 3 -/ positivity
  have l1 := hA S (fun q => ‖k • zp q‖ ^ 2) (fun q => (SF ψ (k • zp q) + N) / (L + η * L) ^ 3) (PP ψ · + N) _
    (((intervalIntegrable_iff_integrableOn_Ioc_of_le P.ab).2 (h.PP_int.1.mono_set (s := Set.Ioc P.a P.b) fun t h => P.a0.trans h.1)).add (by simp))
    fun t ht => le_trans (le_of_eq (by simp only [div_mul_eq_mul_div, mul_div_assoc])) (h.approx hs (hS t ht))
  --> l1 : ∑ q ∈ S, (P.L fun x => gh x (‖k • zp q‖ ^ 2)) * ((SF ψ (k • zp q) + ↑N) / (L + η * L) ^ 3) ≤ (P.L fun x => PP ψ x + ↑N) + A * (↑N ^ 2 * (C / (η * L) ^ 4))
  have l2 := J h p0 hN
  --> l2 : (P.L fun x => PP ψ x + ↑N) ≤ 2 * jel w ρ (r • box 0 L) + ↑N * (2 / √π * P.b - ∑ j ∈ range P.n, P.c j + r * (1 + η) * (π / P.a ^ 2))
  have l3 : A * (N ^ 2 * (C / (η * L) ^ 4)) ≤ N * η := by
    rw [div_le_iff₀ (by positivity)] at L1; rw [hN]; field_simp; /-> L1 : A * C * r ≤ L * η ^ 5  ⊢ A * r * C ≤ L * η ^ 5 -/ linarith
  have l4 : P.L (gh · (‖k • zp 0‖ ^ 2)) * ((SF ψ (k • zp 0) + N) / (L + η * L) ^ 3) = N * (r * (P.L (gh · 0) / (1 + η) ^ 3)) := by
    rw [show SF ψ (k • zp 0) + N = N * N by simp [SF, h.one, -sum_const]; /-> ⊢ ∑ x, ∑ x, 1 - ∑ x, 1 + ↑N = ↑N * ↑N -/ simp]
    --> ⊢ … * (↑N * ↑N / (L + η * L) ^ 3) = …
    simp [hN]; /-> ⊢ (P.L fun x => gh x 0) * (r * L ^ 3 * (r * L ^ 3) / (L + η * L) ^ 3) = r * L ^ 3 * … -/ field_simp
  rw [← sum_erase_add _ _ (big 0 (by simp)), l4] at l1
  --> l1 : ∑ x ∈ S.erase 0, (P.L fun x_1 => gh x_1 (‖k • zp x‖ ^ 2)) * ((SF ψ (k • zp x) + ↑N) / (L + η * L) ^ 3) + ↑N * (r * ((P.L fun x => gh x 0) / (1 + η) ^ 3)) ≤ …
  set U := fun q => lam / (12 * π ^ 2) * P.L (gh · (‖k • zp q‖ ^ 2))
  have u (q) (m : q ∈ S.erase 0) := w2 (‖k • zp q‖ ^ 2) (pow_pos (norm_pos_iff.2 (smul_ne_zero k0.ne' fun z => ne_of_mem_erase m (funext fun i => by simpa using congr($z i)))) 2)
  --> u : ∀ q ∈ S.erase 0, 0 ≤ wl (‖k • zp q‖ ^ 2) ∧ wl (‖k • zp q‖ ^ 2) ≤ lam / (12 * π ^ 2) * P.L fun x => gh x (‖k • zp q‖ ^ 2)
  obtain ⟨N, rfl⟩ := Nat.exists_eq_add_of_le' N2
  --> ψ : (Fin (N + 2) → Space) → ℝ
  --> hs : ∀ (x : Fin (N + 2) → Space), ψ x ≠ 0 → ∀ (i : Fin (N + 2)), x i ∈ cube 0 L;  N2 : 2 ≤ N + 2
  --> hN : ↑(N + 2) = r * L ^ 3;  n1 : nu k = (↑(N + 2) * (1 + η) ^ 3)⁻¹
  --> l1 : ∑ x ∈ S.erase 0, … * ((SF ψ (k • zp x) + ↑(N + 2)) / (L + η * L) ^ 3) + ↑(N + 2) * … ≤ (P.L fun x => PP ψ x + ↑(N + 2)) + A * (↑(N + 2) ^ 2 * (C / (η * L) ^ 4))
  --> l2 : (P.L fun x => PP ψ x + ↑(N + 2)) ≤ 2 * jel w ρ (r • box 0 L) + ↑(N + 2) * …
  --> l3 : A * (↑(N + 2) ^ 2 * (C / (η * L) ^ 4)) ≤ ↑(N + 2) * η
  --> l4 : … * ((SF ψ (k • zp 0) + ↑(N + 2)) / (L + η * L) ^ 3) = ↑(N + 2) * …
  --> ⊢ e * ↑(N + 2) ≤ T + lam * jel w ρ (r • box 0 L)
  have l5 := torus h ha k0 (fun x hx i j => ⟨(hs x hx i j).1, (hs x hx i j).2.trans (by rw [n3]; simpa using mul_pos e0 L0)⟩) (S := S.erase 0) (W := fun q => nu k * U q)
    (B := (v - η) / nu k) (v := -μ + nu k * ∑ q ∈ S.erase 0, U q) (H.mono fun Λ H Z γ Γ m => by
      --> Λ : Finset Z3
      --> H : ∀ (Z : ℝ) (γ : ↥Λ → ↥Λ → ℝ) (Γ : ↥Λ → ↥Λ → ↥Λ → ↥Λ → ℝ), RDM Z γ Γ → ∀ (W : Z3 → ℝ), (∀ (q : Z3), wl (‖k • zp q‖ ^ 2) ≤ W q) → (v - η) / nu k * Z ≤ ∑ a, (‖k • zp ↑a‖ ^ 2 / 2 - μ + nu k * ∑ c, W (↑c - ↑a)) * γ a a + nu k * CS Subtype.val fun a b c d => W (↑c - ↑a) * Γ a b c d
      --> Z : ℝ;  γ : ↥Λ → ↥Λ → ℝ;  Γ : ↥Λ → ↥Λ → ↥Λ → ↥Λ → ℝ;  m : RDM Z γ Γ
      --> ⊢ (v - η) / nu k * Z ≤ ∑ a, (‖k • zp ↑a‖ ^ 2 / 2 + (-μ + nu k * ∑ q ∈ S.erase 0, U q)) * γ a a + CS Subtype.val fun a b c d => (if ↑c - ↑a ∈ S.erase 0 then nu k * U (↑c - ↑a) else 0) * Γ a b c d
      refine (H Z γ Γ m (fun q => if q ∈ S.erase 0 then U q else 0) fun q => ?_).trans (add_le_add (sum_le_sum fun a _ => mul_le_mul_of_nonneg_right ?_ (m.n0 a)) (le_of_eq ?_))
      --> q : Z3  ⊢ wl (‖k • zp q‖ ^ 2) ≤ if q ∈ S.erase 0 then U q else 0
      · split_ifs with m
        --> m : q ∈ S.erase 0  ⊢ wl (‖k • zp q‖ ^ 2) ≤ U q
        · exact (u q m).2
        --> m : q ∉ S.erase 0  ⊢ wl (‖k • zp q‖ ^ 2) ≤ 0
        by_cases z : q = 0
        --> z : q = 0
        · simp [z, w0]
        --> z : ¬q = 0
        · exact (w1 _ (le_of_not_ge fun l => m (mem_erase.2 ⟨z, big q (le_sqrt_of_sq_le l)⟩))).le
      --> a : ↥Λ;  x✝ : a ∈ univ
      --> ⊢ (‖k • zp ↑a‖ ^ 2 / 2 - μ + nu k * ∑ c, if ↑c - ↑a ∈ S.erase 0 then U (↑c - ↑a) else 0) ≤ ‖k • zp ↑a‖ ^ 2 / 2 + (-μ + nu k * ∑ q ∈ S.erase 0, U q)
      · rw [sub_eq_add_neg, add_assoc]; gcongr
        --> ⊢ (∑ c, if ↑c - ↑a ∈ S.erase 0 then U (↑c - ↑a) else 0) ≤ ∑ q ∈ S.erase 0, U q
        rw [← sum_image (f := fun q => if q ∈ S.erase 0 then U q else 0) (g := fun c : Λ => c.1 - a.1) (fun _ _ _ _ h => Subtype.ext (sub_left_injective h)), sum_ite_mem]
        --> ⊢ ∑ i ∈ image (fun c => ↑c - ↑a) univ ∩ S.erase 0, U i ≤ ∑ q ∈ S.erase 0, U q
        exact sum_le_sum_of_subset_of_nonneg inter_subset_right fun q m _ => (u q m).1.trans (u q m).2
      --> ⊢ (nu k * CS Subtype.val fun a b c d => (if ↑c - ↑a ∈ S.erase 0 then U (↑c - ↑a) else 0) * Γ a b c d) = …
      · simp only [CS, mul_sum, mul_ite, ite_mul, mul_zero, zero_mul, mul_assoc])
  --> l5 : (v - η) / nu k ≤ T + (-μ + nu k * ∑ q ∈ S.erase 0, U q) * (↑N + 2) + ∑ q ∈ S.erase 0, nu k * U q * SF ψ (k • zp q)
  have e5 : (nu k * ∑ q ∈ S.erase 0, U q) * (N + 2) + ∑ q ∈ S.erase 0, nu k * U q * SF ψ (k • zp q) =
      lam / 2 * ∑ q ∈ S.erase 0, P.L (gh · (‖k • zp q‖ ^ 2)) * ((SF ψ (k • zp q) + (N + 2)) / (L + η * L) ^ 3) := by
    simp only [mul_sum, sum_mul, ← sum_add_distrib, U, ← mul_assoc, n2]; /-> ⊢ ∑ x ∈ S.erase 0, ((lam / 2 / (L + η * L) ^ 3 * P.L fun x_1 => gh x_1 (‖k • zp x‖ ^ 2)) * (↑N + 2) + (lam / 2 / (L + η * L) ^ 3 * P.L fun x_1 => gh x_1 (‖k • zp x‖ ^ 2)) * SF ψ (k • zp x)) = ∑ x ∈ S.erase 0, (lam / 2 * P.L fun x_1 => gh x_1 (‖k • zp x‖ ^ 2)) * ((SF ψ (k • zp x) + (↑N + 2)) / (L + η * L) ^ 3) -/ exact sum_congr rfl fun _ _ => by ring
  rw [show (v - η) / nu k = (v - η) * ((N + 2 : ℕ) * (1 + η) ^ 3) by rw [n1, div_inv_eq_mul]] at l5
  --> l5 : (v - η) * (↑(N + 2) * (1 + η) ^ 3) ≤ …
  push_cast at l1 l2 l3 l5 ⊢
  --> l1 : ∑ x ∈ S.erase 0, … * ((SF ψ (k • zp x) + (↑N + 2)) / (L + η * L) ^ 3) + (↑N + 2) * … ≤ (P.L fun x => PP ψ x + (↑N + 2)) + A * ((↑N + 2) ^ 2 * (C / (η * L) ^ 4))
  --> l2 : (P.L fun x => PP ψ x + (↑N + 2)) ≤ 2 * jel w ρ (r • box 0 L) + (↑N + 2) * …
  --> l3 : A * ((↑N + 2) ^ 2 * (C / (η * L) ^ 4)) ≤ (↑N + 2) * η
  --> l5 : (v - η) * ((↑N + 2) * (1 + η) ^ 3) ≤ …  ⊢ e * (↑N + 2) ≤ T + lam * jel w ρ (r • box 0 L)
  linear_combination l5 + e5 + lam / 2 * (l1 + l2 + l3) + (N + 2 : ℝ) * e1.le

end Gas
end

/-! Integrals over balls in momentum space, and the lattice sums that tend to them. -/
noncomputable section
namespace Gas
open MeasureTheory Real Filter Finset Topology

lemma pos_deriv {f : ℝ → ℝ} {d x : ℝ} (h : HasDerivAt f d x) (n : ℕ) :
    HasDerivAt (fun x => max (f x) 0 ^ (n + 2)) ((n + 2) * max (f x) 0 ^ (n + 1) * d) x := by
  refine (hasDerivAt_of_hasDerivAt_of_ne' (x := 0) (f := fun x : ℝ => max x 0 ^ (n + 2)) (g := fun x => (n + 2) * max x 0 ^ (n + 1)) (fun y h => ?_) (by fun_prop) (by fun_prop) (f x)).comp x h
  --> y : ℝ;  h : y ≠ 0  ⊢ HasDerivAt (fun x => max x 0 ^ (n + 2)) ((↑n + 2) * max y 0 ^ (n + 1)) y
  rcases h.lt_or_gt with h | h
  --> h : y < 0
  · exact ((hasDerivAt_const y 0).congr_of_eventuallyEq ((eventually_le_nhds h).mono fun z k => by simp [k])).congr_deriv (by simp [h.le])
  --> h : 0 < y
  · exact ((hasDerivAt_pow (n + 2) y).congr_of_eventuallyEq ((eventually_ge_nhds h).mono fun z k => by simp [k])).congr_deriv (by simp [h.le])

def od (Q x : ℝ) : ℝ := x ^ 5 / 5 - 2 / 3 * Q ^ 2 * x ^ 3 + Q ^ 4 * x
  - (max (x - Q) 0 ^ 5 / 5 + Q * max (x - Q) 0 ^ 4 + 4 / 3 * Q ^ 2 * max (x - Q) 0 ^ 3)
  + (max (-x - Q) 0 ^ 5 / 5 + Q * max (-x - Q) 0 ^ 4 + 4 / 3 * Q ^ 2 * max (-x - Q) 0 ^ 3)
lemma od_neg (Q x) : od Q (-x) = -od Q x := by simp only [od, neg_neg]; ring
lemma od_eq {Q x : ℝ} (Q0 : 0 ≤ Q) (x0 : 0 ≤ x) : od Q x = if Q ≤ x then 8 / 15 * Q ^ 5 else x ^ 5 / 5 - 2 / 3 * Q ^ 2 * x ^ 3 + Q ^ 4 * x := by
  rw [od, max_eq_right (a := -x - Q) (by linarith)]; split_ifs
  --> h✝ : Q ≤ x
  --> ⊢ … - (max (x - Q) 0 ^ 5 / 5 + Q * max (x - Q) 0 ^ 4 + 4 / 3 * Q ^ 2 * max (x - Q) 0 ^ 3) + (0 ^ 5 / 5 + Q * 0 ^ 4 + 4 / 3 * Q ^ 2 * 0 ^ 3) = 8 / 15 * Q ^ 5
  · rw [max_eq_left (by linarith)]; /-> ⊢ … - ((x - Q) ^ 5 / 5 + Q * (x - Q) ^ 4 + 4 / 3 * Q ^ 2 * (x - Q) ^ 3) + … = 8 / 15 * Q ^ 5 -/ ring
  --> h✝ : ¬Q ≤ x
  --> ⊢ … - (max (x - Q) 0 ^ 5 / 5 + Q * max (x - Q) 0 ^ 4 + 4 / 3 * Q ^ 2 * max (x - Q) 0 ^ 3) + (0 ^ 5 / 5 + Q * 0 ^ 4 + 4 / 3 * Q ^ 2 * 0 ^ 3) = x ^ 5 / 5 - 2 / 3 * Q ^ 2 * x ^ 3 + Q ^ 4 * x
  · rw [max_eq_right (by linarith)]; /-> ⊢ … - … + (0 ^ 5 / 5 + Q * 0 ^ 4 + 4 / 3 * Q ^ 2 * 0 ^ 3) = … -/ ring
lemma od_deriv {Q : ℝ} (Q0 : 0 ≤ Q) (x) : HasDerivAt (od Q) (max (Q ^ 2 - x ^ 2) 0 ^ 2) x := by
  have t {f d} (h : HasDerivAt f d x) := (((pos_deriv h 3).div_const 5).add ((pos_deriv h 2).const_mul Q)).add ((pos_deriv h 1).const_mul (4 / 3 * Q ^ 2))
  --> t : ∀ {f : ℝ → ℝ} {d : ℝ}, HasDerivAt f d x → HasDerivAt (((fun x => max (f x) 0 ^ (3 + 2) / 5) + fun y => Q * max (f y) 0 ^ (2 + 2)) + fun y => 4 / 3 * Q ^ 2 * max (f y) 0 ^ (1 + 2)) ((↑3 + 2) * max (f x) 0 ^ (3 + 1) * d / 5 + Q * ((↑2 + 2) * max (f x) 0 ^ (2 + 1) * d) + 4 / 3 * Q ^ 2 * ((↑1 + 2) * max (f x) 0 ^ (1 + 1) * d)) x
  refine ((((((hasDerivAt_pow 5 x).div_const 5).sub ((hasDerivAt_pow 3 x).const_mul (2 / 3 * Q ^ 2))).add ((hasDerivAt_id' x).const_mul (Q ^ 4))).sub
    (t ((hasDerivAt_id' x).sub_const Q))).add (t ((hasDerivAt_neg' x).sub_const Q))).congr_deriv ?_
  --> ⊢ ↑5 * x ^ (5 - 1) / 5 - 2 / 3 * Q ^ 2 * (↑3 * x ^ (3 - 1)) + Q ^ 4 * 1 - ((↑3 + 2) * max (x - Q) 0 ^ (3 + 1) * 1 / 5 + Q * ((↑2 + 2) * max (x - Q) 0 ^ (2 + 1) * 1) + 4 / 3 * Q ^ 2 * ((↑1 + 2) * max (x - Q) 0 ^ (1 + 1) * 1)) + ((↑3 + 2) * max (-x - Q) 0 ^ (3 + 1) * -1 / 5 + Q * ((↑2 + 2) * max (-x - Q) 0 ^ (2 + 1) * -1) + 4 / 3 * Q ^ 2 * ((↑1 + 2) * max (-x - Q) 0 ^ (1 + 1) * -1)) = max (Q ^ 2 - x ^ 2) 0 ^ 2
  rcases le_total Q x with a | a
  --> a : Q ≤ x
  · rw [max_eq_left (a := x - Q) (by linarith), max_eq_right (a := -x - Q) (by linarith), max_eq_right (by nlinarith)]; push_cast; /-> ⊢ 5 * x ^ 4 / 5 - 2 / 3 * Q ^ 2 * (3 * x ^ 2) + Q ^ 4 * 1 - ((3 + 2) * (x - Q) ^ 4 * 1 / 5 + Q * ((2 + 2) * (x - Q) ^ 3 * 1) + 4 / 3 * Q ^ 2 * ((1 + 2) * (x - Q) ^ 2 * 1)) + ((3 + 2) * 0 ^ 4 * -1 / 5 + Q * ((2 + 2) * 0 ^ 3 * -1) + 4 / 3 * Q ^ 2 * ((1 + 2) * 0 ^ 2 * -1)) = 0 ^ 2 -/ ring
  --> a : x ≤ Q
  rcases le_total Q (-x) with b | b
  --> b : Q ≤ -x
  · rw [max_eq_right (a := x - Q) (by linarith), max_eq_left (a := -x - Q) (by linarith), max_eq_right (by nlinarith)]; push_cast; /-> ⊢ 5 * x ^ 4 / 5 - 2 / 3 * Q ^ 2 * (3 * x ^ 2) + Q ^ 4 * 1 - ((3 + 2) * 0 ^ 4 * 1 / 5 + Q * ((2 + 2) * 0 ^ 3 * 1) + 4 / 3 * Q ^ 2 * ((1 + 2) * 0 ^ 2 * 1)) + ((3 + 2) * (-x - Q) ^ 4 * -1 / 5 + Q * ((2 + 2) * (-x - Q) ^ 3 * -1) + 4 / 3 * Q ^ 2 * ((1 + 2) * (-x - Q) ^ 2 * -1)) = 0 ^ 2 -/ ring
  --> b : -x ≤ Q
  · rw [max_eq_right (a := x - Q) (by linarith), max_eq_right (a := -x - Q) (by linarith), max_eq_left (by nlinarith)]; push_cast; /-> ⊢ 5 * x ^ 4 / 5 - 2 / 3 * Q ^ 2 * (3 * x ^ 2) + Q ^ 4 * 1 - ((3 + 2) * 0 ^ 4 * 1 / 5 + Q * ((2 + 2) * 0 ^ 3 * 1) + 4 / 3 * Q ^ 2 * ((1 + 2) * 0 ^ 2 * 1)) + ((3 + 2) * 0 ^ 4 * -1 / 5 + Q * ((2 + 2) * 0 ^ 3 * -1) + 4 / 3 * Q ^ 2 * ((1 + 2) * 0 ^ 2 * -1)) = (Q ^ 2 - x ^ 2) ^ 2 -/ ring

def prim (k Q x : ℝ) : ℝ := max (Q ^ 2 - x ^ 2) 0 ^ 3 / (16 * k) + 3 / 8 * od Q x
def inb (R : ℝ) (x : Space) : ℝ := if ‖x‖ < R then 1 else 0
lemma inb_mul (R) (F : Space → ℝ) : (fun x => inb R x * F x) = (Metric.ball 0 R).indicator F := by ext; /-> x✝ : Space  ⊢ inb R x✝ * F x✝ = (Metric.ball 0 R).indicator F x✝ -/ simp [inb, Set.indicator]
lemma inb_int (R) {F : Space → ℝ} (h : Continuous F) : Integrable fun x => inb R x * F x := by
  rw [inb_mul, integrable_indicator_iff measurableSet_ball]
  exact (h.continuousOn.integrableOn_compact (isCompact_closedBall 0 R)).mono_set Metric.ball_subset_closedBall
lemma inb_hi (R) : HI (inb R) (4 * π / 3 * max R 0 ^ 3) := by
  have := HI.of (inb_int R (continuous_const (y := 1)))
  --> this : HI (fun x => inb R x * 1) (∫ (x : Space), inb R x * 1)
  refine this.congr (by simp) ?_
  --> ⊢ ∫ (x : Space), inb R x * 1 = 4 * π / 3 * max R 0 ^ 3
  rw [inb_mul, integral_indicator measurableSet_ball]
  --> ⊢ ∫ (x : Space) in Metric.ball 0 R, 1 = 4 * π / 3 * max R 0 ^ 3
  simp [Measure.real, EuclideanSpace.volume_ball_fin_three, ENNReal.toReal_ofReal', max_eq_left (show 0 ≤ π * 4 / 3 by positivity)]; /-> ⊢ max R 0 ^ 3 * (π * 4 / 3) = 4 * π / 3 * max R 0 ^ 3 -/ ring

lemma ball_axis {R Q k : ℝ} (R0 : 0 ≤ R) (Q0 : 0 ≤ Q) (k0 : 0 < k) :
    ∫ x : Space, inb R x * max (Q ^ 2 - ‖x - !₂[k, 0, 0]‖ ^ 2) 0 = 4 * π / 3 * (prim k Q (k + R) - prim k Q (k - R)) := by
  let e : ℝ × EuclideanSpace ℝ (Fin 2) ≃ᵐ Space := (((MeasurableEquiv.refl ℝ).prodCongr (MeasurableEquiv.toLp 2 _).symm).trans
    (MeasurableEquiv.piFinSuccAbove (fun _ => ℝ) 0).symm).trans (.toLp 2 _)
  have mp : MeasurePreserving e (volume.prod volume) := (PiLp.volume_preserving_toLp _).comp
    ((volume_preserving_piFinSuccAbove (fun _ : Fin 3 => ℝ) 0).symm.comp ((MeasurePreserving.id volume).prod (PiLp.volume_preserving_ofLp _)))
  have ea (z y) : e (z, y) = !₂[z, y 0, y 1] := by ext i; /-> i : Fin 3  ⊢ (e (z, y)).ofLp i = !₂[z, y.ofLp 0, y.ofLp 1].ofLp i -/ fin_cases i <;> rfl
  rw [← mp.integral_comp', integral_prod (fun x => inb R (e x) * max (Q ^ 2 - ‖e x - !₂[k, 0, 0]‖ ^ 2) 0) (mp.integrable_comp_of_integrable (inb_int R (F := fun x => max (Q ^ 2 - ‖x - !₂[k, 0, 0]‖ ^ 2) 0) (by fun_prop)))]
  --> ⊢ ∫ (x : ℝ) (y : EuclideanSpace ℝ (Fin 2)), inb R (e (x, y)) * max (Q ^ 2 - ‖e (x, y) - !₂[k, 0, 0]‖ ^ 2) 0 = …
  have inn (z) : ∫ y, inb R (e (z, y)) * max (Q ^ 2 - ‖e (z, y) - !₂[k, 0, 0]‖ ^ 2) 0 = (Set.Ioo (-R) R).indicator
      (fun z => π / 2 * (max (Q ^ 2 - (k - z) ^ 2) 0 ^ 2 - max (Q ^ 2 - k ^ 2 - R ^ 2 + 2 * k * z) 0 ^ 2)) z := by
    have n1 (y) : ‖e (z, y)‖ < R ↔ ‖y‖ < √(R ^ 2 - z ^ 2) := by
      rw [lt_sqrt (norm_nonneg _), ← sq_lt_sq₀ (norm_nonneg _) R0, norm_sq3, ea, EuclideanSpace.real_norm_sq_eq, lt_sub_iff_add_lt']; /-> ⊢ !₂[z, y.ofLp 0, y.ofLp 1].ofLp 0 ^ 2 + !₂[z, y.ofLp 0, y.ofLp 1].ofLp 1 ^ 2 + !₂[z, y.ofLp 0, y.ofLp 1].ofLp 2 ^ 2 < R ^ 2 ↔ z ^ 2 + ∑ i, y.ofLp i ^ 2 < R ^ 2 -/ simp [add_assoc]
    have n2 (y) : Q ^ 2 - ‖e (z, y) - !₂[k, 0, 0]‖ ^ 2 = Q ^ 2 - (k - z) ^ 2 - ‖y‖ ^ 2 := by rw [norm_sq3, ea, EuclideanSpace.real_norm_sq_eq]; simp; /-> ⊢ Q ^ 2 - ((z - k) ^ 2 + y.ofLp 0 ^ 2 + y.ofLp 1 ^ 2) = Q ^ 2 - (k - z) ^ 2 - (y.ofLp 0 ^ 2 + y.ofLp 1 ^ 2) -/ ring
    simp only [inb, n1, n2, Set.indicator, Set.mem_Ioo, ← abs_lt]
    --> ⊢ ∫ (y : EuclideanSpace ℝ (Fin 2)), (if ‖y‖ < √(R ^ 2 - z ^ 2) then 1 else 0) * max (Q ^ 2 - (k - z) ^ 2 - ‖y‖ ^ 2) 0 = if |z| < R then … else 0
    split_ifs with hz
    swap; /-> hz : ¬|z| < R  ⊢ ∫ (y : EuclideanSpace ℝ (Fin 2)), (if ‖y‖ < √(R ^ 2 - z ^ 2) then 1 else 0) * max (Q ^ 2 - (k - z) ^ 2 - ‖y‖ ^ 2) 0 = 0 -/ · simp [sqrt_eq_zero_of_nonpos (show R ^ 2 - z ^ 2 ≤ 0 by nlinarith [sq_abs z]), (norm_nonneg _).not_gt]
    --> hz : |z| < R
    --> ⊢ ∫ (y : EuclideanSpace ℝ (Fin 2)), (if ‖y‖ < √(R ^ 2 - z ^ 2) then 1 else 0) * max (Q ^ 2 - (k - z) ^ 2 - ‖y‖ ^ 2) 0 = π / 2 * (max (Q ^ 2 - (k - z) ^ 2) 0 ^ 2 - max (Q ^ 2 - k ^ 2 - R ^ 2 + 2 * k * z) 0 ^ 2)
    rw [integral_fun_norm_addHaar volume fun r => (if r < √(R ^ 2 - z ^ 2) then 1 else 0) * max (Q ^ 2 - (k - z) ^ 2 - r ^ 2) 0]
    --> ⊢ Module.finrank ℝ (EuclideanSpace ℝ (Fin 2)) • volume.real (Metric.ball 0 1) • ∫ (y : ℝ) in Set.Ioi 0, y ^ (Module.finrank ℝ (EuclideanSpace ℝ (Fin 2)) - 1) • ((if y < √(R ^ 2 - z ^ 2) then 1 else 0) * max (Q ^ 2 - (k - z) ^ 2 - y ^ 2) 0) = …
    have := intervalIntegral.integral_eq_sub_of_hasDerivAt (a := 0) (b := √(R ^ 2 - z ^ 2)) (f' := fun r => r * max (Q ^ 2 - (k - z) ^ 2 - r ^ 2) 0)
      (fun r _ => ((pos_deriv ((hasDerivAt_pow 2 r).const_sub (Q ^ 2 - (k - z) ^ 2)) 0).div_const (-4)).congr_deriv (by push_cast; ring)) (Continuous.intervalIntegrable (by fun_prop) _ _)
    --> this : ∫ (y : ℝ) in 0..√(R ^ 2 - z ^ 2), y * max (Q ^ 2 - (k - z) ^ 2 - y ^ 2) 0 = max (Q ^ 2 - (k - z) ^ 2 - √(R ^ 2 - z ^ 2) ^ 2) 0 ^ (0 + 2) / -4 - max (Q ^ 2 - (k - z) ^ 2 - 0 ^ 2) 0 ^ (0 + 2) / -4
    rw [intervalIntegral.integral_of_le (sqrt_nonneg _), integral_Ioc_eq_integral_Ioo, ← Set.Ioi_inter_Iio, ← setIntegral_indicator measurableSet_Iio,
      sq_sqrt (by nlinarith [sq_abs z, abs_nonneg z])] at this
    --> this : ∫ (x : ℝ) in Set.Ioi 0, (Set.Iio √(R ^ 2 - z ^ 2)).indicator (fun t => t * max (Q ^ 2 - (k - z) ^ 2 - t ^ 2) 0) x ∂volume = max (Q ^ 2 - (k - z) ^ 2 - (R ^ 2 - z ^ 2)) 0 ^ (0 + 2) / -4 - …
    simp [Set.indicator] at this
    --> this : ∫ (x : ℝ) in Set.Ioi 0, if x < √(R ^ 2 - z ^ 2) then x * max (Q ^ 2 - (k - z) ^ 2 - x ^ 2) 0 else 0 ∂volume = … ^ 2 / -4 - max (Q ^ 2 - (k - z) ^ 2) 0 ^ 2 / -4
    simp [this, Measure.real, EuclideanSpace.volume_ball_fin_two, pi_pos.le]; /-> ⊢ 2 * (π * (max (Q ^ 2 - (k - z) ^ 2 - (R ^ 2 - z ^ 2)) 0 ^ 2 / -4 - max (Q ^ 2 - (k - z) ^ 2) 0 ^ 2 / -4)) = … -/ ring_nf
  simp only [Function.comp_apply, inn]
  --> ⊢ ∫ (x : ℝ), (Set.Ioo (-R) R).indicator (fun z => π / 2 * (max (Q ^ 2 - (k - z) ^ 2) 0 ^ 2 - max (Q ^ 2 - k ^ 2 - R ^ 2 + 2 * k * z) 0 ^ 2)) x = …
  rw [integral_indicator measurableSet_Ioo, ← integral_Ioc_eq_integral_Ioo, ← intervalIntegral.integral_of_le (by linarith),
    intervalIntegral.integral_eq_sub_of_hasDerivAt (fun z _ => ((((od_deriv Q0 (k - z)).comp_const_sub k z).fun_add
      ((pos_deriv (((hasDerivAt_id' z).const_mul (2 * k)).const_add (Q ^ 2 - k ^ 2 - R ^ 2)) 1).div_const (6 * k))).const_mul (-π / 2)).congr_deriv
      (by push_cast; field_simp; ring)) (Continuous.intervalIntegrable (by fun_prop) _ _)]
  --> ⊢ -π / 2 * (od Q (k - R) + max (Q ^ 2 - k ^ 2 - R ^ 2 + 2 * k * R) 0 ^ (1 + 2) / (6 * k)) - -π / 2 * (od Q (k - -R) + max (Q ^ 2 - k ^ 2 - R ^ 2 + 2 * k * -R) 0 ^ (1 + 2) / (6 * k)) = …
  unfold prim; /-> ⊢ … = 4 * π / 3 * (max (Q ^ 2 - (k + R) ^ 2) 0 ^ 3 / (16 * k) + 3 / 8 * od Q (k + R) - (max (Q ^ 2 - (k - R) ^ 2) 0 ^ 3 / (16 * k) + 3 / 8 * od Q (k - R))) -/ ring_nf

lemma ball_ramp {R Q : ℝ} (R0 : 0 ≤ R) (Q0 : 0 ≤ Q) {k : Space} (k0 : 0 < ‖k‖) :
    ∫ x : Space, inb R x * max (Q ^ 2 - ‖x - k‖ ^ 2) 0 = 4 * π / 3 * (prim ‖k‖ Q (‖k‖ + R) - prim ‖k‖ Q (‖k‖ - R)) := by
  obtain ⟨U, h⟩ : ∃ U : Space ≃ₗᵢ[ℝ] Space, U k = !₂[‖k‖, 0, 0] := ⟨_, Submodule.reflection_sub (by
    --> ⊢ ‖k‖ = ‖!₂[‖k‖, 0, 0]‖
    rw [← sq_eq_sq₀ (norm_nonneg _) (norm_nonneg _), norm_sq3 !₂[‖k‖, 0, 0]]; /-> ⊢ ‖k‖ ^ 2 = !₂[‖k‖, 0, 0].ofLp 0 ^ 2 + !₂[‖k‖, 0, 0].ofLp 1 ^ 2 + !₂[‖k‖, 0, 0].ofLp 2 ^ 2 -/ simp)⟩
  rw [← ball_axis R0 Q0 k0, ← h, eq_comm, ← U.measurePreserving.integral_comp U.toHomeomorph.measurableEmbedding]
  --> ⊢ ∫ (x : Space), inb R (U x) * max (Q ^ 2 - ‖U x - U k‖ ^ 2) 0 ∂volume = …
  simp only [inb, ← map_sub, U.norm_map]

/-- The lattice sums of `f k` tend to `I k`, uniformly in `k`. -/
def Appr {κ : Type} (f : κ → Space → ℝ) (I : κ → ℝ) : Prop :=
  ∀ ε > 0, ∀ᶠ h : ℝ in 𝓝[>] 0, ∀ᶠ Λ : Finset Z3 in atTop, ∀ k, |nu h * ∑ c : Λ, f k (h • zp c) - I k| ≤ ε
variable {κ : Type} {f g : κ → Space → ℝ} {I J : κ → ℝ}
lemma Appr.add (a : Appr f I) (b : Appr g J) : Appr (fun k x => f k x + g k x) fun k => I k + J k := fun ε e0 => by
  --> ⊢ ∀ᶠ (h : ℝ) in 𝓝[>] 0, ∀ᶠ (Λ : Finset Z3) in atTop, ∀ (k : κ), |nu h * ∑ c, (fun k x => f k x + g k x) k (h • zp ↑c) - (fun k => I k + J k) k| ≤ ε
  filter_upwards [a _ (half_pos e0), b _ (half_pos e0)] with h a b
  --> h : ℝ;  a : ∀ᶠ (Λ : Finset Z3) in atTop, ∀ (k : κ), |nu h * ∑ c, f k (h • zp ↑c) - I k| ≤ ε / 2
  --> b : ∀ᶠ (Λ : Finset Z3) in atTop, ∀ (k : κ), |nu h * ∑ c, g k (h • zp ↑c) - J k| ≤ ε / 2
  --> ⊢ ∀ᶠ (Λ : Finset Z3) in atTop, ∀ (k : κ), |nu h * ∑ c, (f k (h • zp ↑c) + g k (h • zp ↑c)) - (I k + J k)| ≤ ε
  filter_upwards [a, b] with Λ a b k
  --> Λ : Finset Z3;  a : ∀ (k : κ), |nu h * ∑ c, f k (h • zp ↑c) - I k| ≤ ε / 2
  --> b : ∀ (k : κ), |nu h * ∑ c, g k (h • zp ↑c) - J k| ≤ ε / 2;  k : κ
  rw [sum_add_distrib, mul_add, add_sub_add_comm]; /-> ⊢ |nu h * ∑ x, f k (h • zp ↑x) - I k + (nu h * ∑ x, g k (h • zp ↑x) - J k)| ≤ ε -/ exact (abs_add_le _ _).trans (by linarith [a k, b k])
lemma Appr.mul (a : Appr f I) (c : ℝ) : Appr (fun k x => c * f k x) fun k => c * I k := fun ε e0 => by
  --> ⊢ ∀ᶠ (h : ℝ) in 𝓝[>] 0, ∀ᶠ (Λ : Finset Z3) in atTop, ∀ (k : κ), |nu h * ∑ c_1, (fun k x => c * f k x) k (h • zp ↑c_1) - (fun k => c * I k) k| ≤ ε
  obtain ⟨δ, d0, d1⟩ := exists_pos_mul_lt e0 |c|
  --> δ : ℝ;  d0 : 0 < δ;  d1 : |c| * δ < ε
  refine (a δ d0).mono fun h a => a.mono fun Λ a k => ?_
  --> h : ℝ;  a✝ : ∀ᶠ (Λ : Finset Z3) in atTop, ∀ (k : κ), |nu h * ∑ c, f k (h • zp ↑c) - I k| ≤ δ
  --> Λ : Finset Z3;  a : ∀ (k : κ), |nu h * ∑ c, f k (h • zp ↑c) - I k| ≤ δ;  k : κ
  grw [← mul_sum, mul_left_comm, ← mul_sub, abs_mul, a k, d1]
lemma Appr.congr (a : Appr f I) (h : ∀ k x, f k x = g k x) (l : ∀ k, I k = J k) : Appr g J := by rwa [← funext₂ h, ← funext l]
lemma Appr.sum {f : ℕ → κ → Space → ℝ} {I : ℕ → κ → ℝ} (n : ℕ) (a : ∀ i, Appr (f i) (I i)) : Appr (fun k x => ∑ i ∈ range n, f i k x) fun k => ∑ i ∈ range n, I i k := by
  induction n with
  --> ⊢ Appr (fun k x => ∑ i ∈ range 0, f i k x) fun k => ∑ i ∈ range 0, I i k
  | zero => intro ε e0; /-> ε : ℝ;  e0 : ε > 0  ⊢ ∀ᶠ (h : ℝ) in 𝓝[>] 0, ∀ᶠ (Λ : Finset Z3) in atTop, ∀ (k : κ), |nu h * ∑ c, (fun k x => ∑ i ∈ range 0, f i k x) k (h • zp ↑c) - (fun k => ∑ i ∈ range 0, I i k) k| ≤ ε -/ simp [e0.le]
  --> ih : Appr (fun k x => ∑ i ∈ range n, f i k x) fun k => ∑ i ∈ range n, I i k
  --> ⊢ Appr (fun k x => ∑ i ∈ range (n + 1), f i k x) fun k => ∑ i ∈ range (n + 1), I i k
  | succ n ih => simpa only [sum_range_succ] using ih.add (a n)

lemma appr_ball (R : ℝ) {F : κ → Space → ℝ} {C : ℝ} (C0 : 0 ≤ C) (c : ∀ k, Continuous (F k)) (b : ∀ k x, |F k x| ≤ C) (l : ∀ k x y, |F k x - F k y| ≤ C * ‖x - y‖) :
    Appr (fun k x => inb R x * F k x) fun k => 3 / (4 * π) * ∫ x, inb R x * F k x := fun ε e0 => by
  --> ⊢ ∀ᶠ (h : ℝ) in 𝓝[>] 0, ∀ᶠ (Λ : Finset Z3) in atTop, ∀ (k : κ), |nu h * ∑ c, (fun k x => inb R x * F k x) k (h • zp ↑c) - (fun k => 3 / (4 * π) * ∫ (x : Space), inb R x * F k x) k| ≤ ε
  have : ∀ᶠ h : ℝ in 𝓝 0, 3 / (4 * π) * (C * ((1 + 2 * h) * (4 * π / 3 * max (R + 2 * h) 0 ^ 3) - 4 * π / 3 * max (R - 2 * h) 0 ^ 3)) < ε :=
    ContinuousAt.eventually_lt (by fun_prop) continuousAt_const (by simpa)
  filter_upwards [this.filter_mono nhdsWithin_le_nhds, self_mem_nhdsWithin] with h e1 (h0 : 0 < h)
  --> h : ℝ
  --> e1 : 3 / (4 * π) * (C * ((1 + 2 * h) * (4 * π / 3 * max (R + 2 * h) 0 ^ 3) - 4 * π / 3 * max (R - 2 * h) 0 ^ 3)) < ε
  --> h0 : 0 < h
  --> ⊢ ∀ᶠ (Λ : Finset Z3) in atTop, ∀ (k : κ), |nu h * ∑ c, inb R (h • zp ↑c) * F k (h • zp ↑c) - …| ≤ ε
  filter_upwards [lattice_ball h0 R] with Λ big k
  --> Λ : Finset Z3;  big : ∀ (q : Z3), ‖h • zp q‖ ≤ R → q ∈ Λ;  k : κ
  have A := (HI.sum Λ fun c => HI.mul ⟨(box (h • zp c) h).int, mass_box _ h0.le⟩ (inb R (h • zp c) * F k (h • zp c))).sub (HI.of (inb_int R (c k)))
  --> A : HI (fun x => ∑ i ∈ Λ, inb R (h • zp i) * F k (h • zp i) * ↑(box (h • zp i) h) x - inb R x * F k x) (∑ i ∈ Λ, inb R (h • zp i) * F k (h • zp i) * h ^ 3 - ∫ (x : Space), inb R x * F k x)
  have B := (((inb_hi (R + 2 * h)).mul (1 + 2 * h)).sub (inb_hi (R - 2 * h))).mul C
  --> B : HI (fun x => C * ((1 + 2 * h) * inb (R + 2 * h) x - inb (R - 2 * h) x)) (C * ((1 + 2 * h) * (4 * π / 3 * max (R + 2 * h) 0 ^ 3) - 4 * π / 3 * max (R - 2 * h) 0 ^ 3))
  rw [sum_coe_sort Λ fun c => inb R (h • zp c) * F k (h • zp c), nu, mul_assoc, ← mul_sub, mul_comm (h ^ 3), sum_mul, abs_mul, abs_of_pos (by positivity), ← A.2]
  --> ⊢ 3 / (4 * π) * |∫ (x : Space), (fun x => ∑ i ∈ Λ, inb R (h • zp i) * F k (h • zp i) * ↑(box (h • zp i) h) x - inb R x * F k x) x| ≤ ε
  refine le_trans ?_ e1.le; rw [← B.2]; gcongr
  --> ⊢ … ≤ ∫ (x : Space), (fun x => C * ((1 + 2 * h) * inb (R + 2 * h) x - inb (R - 2 * h) x)) x
  rw [← Real.norm_eq_abs]
  --> ⊢ ‖∫ (x : Space), (fun x => ∑ i ∈ Λ, inb R (h • zp i) * F k (h • zp i) * ↑(box (h • zp i) h) x - inb R x * F k x) x‖ ≤ ∫ (x : Space), (fun x => C * ((1 + 2 * h) * inb (R + 2 * h) x - inb (R - 2 * h) x)) x
  refine norm_integral_le_of_norm_le B.1 (ae_of_all _ fun x => ?_)
  --> x : Space
  --> ⊢ ‖∑ i ∈ Λ, inb R (h • zp i) * F k (h • zp i) * ↑(box (h • zp i) h) x - inb R x * F k x‖ ≤ C * ((1 + 2 * h) * inb (R + 2 * h) x - inb (R - 2 * h) x)
  obtain ⟨m, hm⟩ : ∃ m : Z3, ∀ c, x ∈ cube (h • zp c) h ↔ m = c := ⟨fun i => ⌊x i / h⌋, fun c => by
    --> c : Z3  ⊢ x ∈ cube (h • zp c) h ↔ (fun i => ⌊x.ofLp i / h⌋) = c
    simp [cube, funext_iff, Int.floor_eq_iff, le_div_iff₀' h0, div_lt_iff₀' h0, mul_add]⟩
  have d := cube_norm ((hm m).2 rfl)
  --> d : ‖x - h • zp m‖ ≤ 2 * h
  have e : ∑ c ∈ Λ, inb R (h • zp c) * F k (h • zp c) * box (h • zp c) h x = inb R (h • zp m) * F k (h • zp m) := by
    simp only [box_apply, hm, mul_ite, mul_one, mul_zero, sum_ite_eq, ite_eq_left_iff]
    --> ⊢ m ∉ Λ → 0 = inb R (h • zp m) * F k (h • zp m)
    intro n; /-> n : m ∉ Λ -/ rw [inb, if_neg fun l => n (big _ l.le), zero_mul]
  rw [e, Real.norm_eq_abs, abs_le]; generalize h • zp m = y at d
  --> y : Space;  d : ‖x - y‖ ≤ 2 * h
  --> ⊢ -(C * …) ≤ inb R y * F k y - inb R x * F k x ∧ inb R y * F k y - inb R x * F k x ≤ C * ((1 + 2 * h) * inb (R + 2 * h) x - inb (R - 2 * h) x)
  have := abs_le.1 ((abs_norm_sub_norm_le x y).trans d); have := abs_le.1 (b k x); have := abs_le.1 (b k y)
  --> this✝¹ : -(2 * h) ≤ ‖x‖ - ‖y‖ ∧ ‖x‖ - ‖y‖ ≤ 2 * h;  this✝ : -C ≤ F k x ∧ F k x ≤ C
  --> this : -C ≤ F k y ∧ F k y ≤ C
  have := abs_le.1 ((l k x y).trans (mul_le_mul_of_nonneg_left d C0)); have := mul_nonneg C0 h0.le
  --> this✝ : -(C * (2 * h)) ≤ F k x - F k y ∧ F k x - F k y ≤ C * (2 * h);  this : 0 ≤ C * h
  clear A B e e1; unfold inb; /-> ⊢ -(C * (((1 + 2 * h) * if ‖x‖ < R + 2 * h then 1 else 0) - if ‖x‖ < R - 2 * h then 1 else 0)) ≤ (if ‖y‖ < R then 1 else 0) * F k y - (if ‖x‖ < R then 1 else 0) * F k x ∧ (if ‖y‖ < R then 1 else 0) * F k y - (if ‖x‖ < R then 1 else 0) * F k x ≤ C * (((1 + 2 * h) * if ‖x‖ < R + 2 * h then 1 else 0) - if ‖x‖ < R - 2 * h then 1 else 0) -/ split_ifs <;> constructor <;> linarith

lemma appr_one {R : ℝ} (R0 : 0 ≤ R) : Appr (κ := κ) (fun _ x => inb R x) fun _ => R ^ 3 :=
  (appr_ball R (F := fun _ _ => 1) zero_le_one (fun _ => continuous_const) (by simp) (by simp)).congr (by simp) fun _ => by
    --> ⊢ 3 / (4 * π) * ∫ (x : Space), inb R x * 1 = R ^ 3
    simp [(inb_hi R).2, R0]; /-> ⊢ 3 / (4 * π) * (4 * π / 3 * R ^ 3) = R ^ 3 -/ field_simp
lemma ramp_eq {Q x : ℝ} (Q0 : 0 ≤ Q) (x0 : 0 ≤ x) : max (Q ^ 2 - x ^ 2) 0 = Q ^ 2 - min x Q ^ 2 := by
  rcases le_total x Q with h | h <;> simp [h] <;> nlinarith
lemma appr_ramp {R Q : ℝ} (R0 : 0 ≤ R) (Q0 : 0 ≤ Q) :
    Appr (fun (k : {k : Space // 0 < ‖k‖}) x => inb R x * max (Q ^ 2 - ‖x - k‖ ^ 2) 0) fun k => prim ‖k.1‖ Q (‖k.1‖ + R) - prim ‖k.1‖ Q (‖k.1‖ - R) := by
  refine (appr_ball R (C := Q ^ 2 + 2 * Q) (by positivity) (fun _ => by fun_prop) (fun k x => ?_) fun k x y => ?_).congr (fun _ _ => rfl) fun ⟨k, h⟩ => ?_
  --> k : { k // 0 < ‖k‖ };  x : Space  ⊢ |max (Q ^ 2 - ‖x - ↑k‖ ^ 2) 0| ≤ Q ^ 2 + 2 * Q
  · rw [abs_of_nonneg (le_max_right _ _)]; /-> ⊢ max (Q ^ 2 - ‖x - ↑k‖ ^ 2) 0 ≤ Q ^ 2 + 2 * Q -/ exact max_le (by linarith [sq_nonneg ‖x - k‖]) (by positivity)
  --> k : { k // 0 < ‖k‖ };  x y : Space
  --> ⊢ |max (Q ^ 2 - ‖x - ↑k‖ ^ 2) 0 - max (Q ^ 2 - ‖y - ↑k‖ ^ 2) 0| ≤ (Q ^ 2 + 2 * Q) * ‖x - y‖
  · rw [ramp_eq Q0 (norm_nonneg _), ramp_eq Q0 (norm_nonneg _), sub_sub_sub_cancel_left, abs_sub_comm, sq_sub_sq, abs_mul]; gcongr
    --> ⊢ |min ‖x - ↑k‖ Q + min ‖y - ↑k‖ Q| ≤ Q ^ 2 + 2 * Q
    · rw [abs_of_nonneg (by positivity)]; /-> ⊢ min ‖x - ↑k‖ Q + min ‖y - ↑k‖ Q ≤ Q ^ 2 + 2 * Q -/ linarith [min_le_right ‖x - k‖ Q, min_le_right ‖y - k‖ Q, sq_nonneg Q]
    --> ⊢ |min ‖x - ↑k‖ Q - min ‖y - ↑k‖ Q| ≤ ‖x - y‖
    · exact (abs_min_sub_min_le_max _ _ _ _).trans (by simpa using abs_norm_sub_norm_le (x - k) (y - k))
  --> x✝ : { k // 0 < ‖k‖ };  k : Space;  h : 0 < ‖k‖
  --> ⊢ 3 / (4 * π) * ∫ (x : Space), inb R x * max (Q ^ 2 - ‖x - ↑⟨k, h⟩‖ ^ 2) 0 = prim ‖↑⟨k, h⟩‖ Q (‖↑⟨k, h⟩‖ + R) - prim ‖↑⟨k, h⟩‖ Q (‖↑⟨k, h⟩‖ - R)
  · rw [ball_ramp R0 Q0 h]; /-> ⊢ 3 / (4 * π) * (4 * π / 3 * (prim ‖k‖ Q (‖k‖ + R) - prim ‖k‖ Q (‖k‖ - R))) = … -/ field_simp

lemma find_bin {e : ℕ → ℝ} {x : ℝ} (h : e 0 ≤ x) {n : ℕ} (k : x < e n) : ∃ m < n, e m ≤ x ∧ x < e (m + 1) := by
  induction n with
  | zero => linarith
  | succ n ih =>
    rcases le_or_gt (e n) x with l | l
    · exact ⟨n, by simp, l, k⟩
    · obtain ⟨m, a, b⟩ := ih l; exact ⟨m, by omega, b⟩

/-- Increasing radii, starting from zero. -/
structure Grid where
  (n : ℕ) (r : ℕ → ℝ)
  z : r 0 = 0
  pos : ∀ m, 0 ≤ r m
  lt : ∀ m < n, r m < r (m + 1)
namespace Grid
variable (G : Grid)
lemma mono {a b} (h : a ≤ b) (k : b ≤ G.n) : G.r a ≤ G.r b := by
  induction b, h using Nat.le_induction with
  --> k : a ≤ G.n  ⊢ G.r a ≤ G.r a
  | base => rfl
  --> ih : b ≤ G.n → G.r a ≤ G.r b;  k : b + 1 ≤ G.n  ⊢ G.r a ≤ G.r (b + 1)
  | succ b _ ih => exact (ih (by omega)).trans (G.lt b k).le
lemma mono2 {a b} (h : a ≤ b) (k : b ≤ G.n) : G.r a ^ 2 ≤ G.r b ^ 2 := pow_le_pow_left₀ (G.pos _) (G.mono h k) 2
lemma gap {m} (h : m < G.n) : 0 < G.r (m + 1) ^ 2 - G.r m ^ 2 := by nlinarith [G.lt m h, G.pos m]
def slope (v : ℕ → ℝ) (m : ℕ) : ℝ := if m < G.n then (v m - v (m + 1)) / (G.r (m + 1) ^ 2 - G.r m ^ 2) else 0
/-- Linear interpolation in the squared radius. -/
def lin (v : ℕ → ℝ) (s : ℝ) : ℝ := v G.n + ∑ m ∈ range G.n, G.slope v m * (max (G.r (m + 1) ^ 2 - s) 0 - max (G.r m ^ 2 - s) 0)
lemma lin_top {s} (h : G.r G.n ^ 2 ≤ s) (v) : G.lin v s = v G.n := by
  rw [lin, sum_eq_zero fun m hm => ?_, add_zero]
  --> m : ℕ;  hm : m ∈ range G.n  ⊢ G.slope v m * (max (G.r (m + 1) ^ 2 - s) 0 - max (G.r m ^ 2 - s) 0) = 0
  rw [mem_range] at hm; /-> hm : m < G.n -/ simp [(G.mono2 hm le_rfl).trans h, (G.mono2 hm.le le_rfl).trans h]
lemma lin_mid {s} (s0 : 0 ≤ s) (h : s < G.r G.n ^ 2) : ∃ m < G.n, ∃ x : ℝ, 0 ≤ x ∧ x < 1 ∧ s = G.r m ^ 2 + x * (G.r (m + 1) ^ 2 - G.r m ^ 2) ∧
    ∀ v, G.lin v s = v m + x * (v (m + 1) - v m) := by
  obtain ⟨m, hm, a, b⟩ := find_bin (e := (G.r · ^ 2)) (by simpa [G.z]) h
  --> m : ℕ;  hm : m < G.n;  a : G.r m ^ 2 ≤ s;  b : s < G.r (m + 1) ^ 2
  have g := G.gap hm
  --> g : 0 < G.r (m + 1) ^ 2 - G.r m ^ 2
  refine ⟨m, hm, (s - G.r m ^ 2) / _, div_nonneg (by linarith) g.le, (div_lt_one g).2 (by linarith), by field_simp; ring, fun v => ?_⟩
  --> v : ℕ → ℝ  ⊢ G.lin v s = v m + (s - G.r m ^ 2) / (G.r (m + 1) ^ 2 - G.r m ^ 2) * (v (m + 1) - v m)
  rw [lin, ← sum_range_add_sum_Ico _ hm, sum_range_succ, sum_eq_zero fun j hj => ?_, sum_congr (g := fun j => -(v (j + 1) - v j)) rfl fun j hj => ?_, sum_neg_distrib, sum_Ico_sub _ hm]
  --> ⊢ v G.n + (0 + G.slope v m * (max (G.r (m + 1) ^ 2 - s) 0 - max (G.r m ^ 2 - s) 0) + -(v G.n - v m.succ)) = …
  · rw [slope, if_pos hm, max_eq_left (by linarith), max_eq_right (by linarith)]; field_simp; /-> ⊢ v G.n * (G.r (m + 1) ^ 2 - G.r m ^ 2) + (0 * (G.r (m + 1) ^ 2 - G.r m ^ 2) + (v m - v (m + 1)) * (G.r (m + 1) ^ 2 - s - 0) + -((G.r (m + 1) ^ 2 - G.r m ^ 2) * (v G.n - v (m + 1)))) = v m * (G.r (m + 1) ^ 2 - G.r m ^ 2) + (s - G.r m ^ 2) * (v (m + 1) - v m) -/ ring
  --> j : ℕ;  hj : j ∈ Ico m.succ G.n
  --> ⊢ G.slope v j * (max (G.r (j + 1) ^ 2 - s) 0 - max (G.r j ^ 2 - s) 0) = -(v (j + 1) - v j)
  · rw [mem_Ico] at hj; have := G.gap hj.2; have := G.mono2 hj.1 hj.2.le
    --> hj : m.succ ≤ j ∧ j < G.n;  this✝ : 0 < G.r (j + 1) ^ 2 - G.r j ^ 2
    --> this : G.r m.succ ^ 2 ≤ G.r j ^ 2
    rw [slope, if_pos hj.2, max_eq_left (by linarith), max_eq_left (by linarith)]; field_simp; /-> ⊢ (v j - v (j + 1)) * (G.r (j + 1) ^ 2 - s - (G.r j ^ 2 - s)) = -((G.r (j + 1) ^ 2 - G.r j ^ 2) * (v (j + 1) - v j)) -/ ring
  --> j : ℕ;  hj : j ∈ range m  ⊢ G.slope v j * (max (G.r (j + 1) ^ 2 - s) 0 - max (G.r j ^ 2 - s) 0) = 0
  · rw [mem_range] at hj; /-> hj : j < m -/ simp [(G.mono2 hj hm.le).trans a, (G.mono2 hj.le hm.le).trans a]
lemma lin_convex {s} (s0 : 0 ≤ s) : ∃ m ≤ G.n, ∃ k ≤ G.n, ∃ x : ℝ, 0 ≤ x ∧ x ≤ 1 ∧ ∀ v, G.lin v s = (1 - x) * v m + x * v k := by
  rcases le_or_gt (G.r G.n ^ 2) s with h | h
  --> h : G.r G.n ^ 2 ≤ s
  · exact ⟨_, le_rfl, _, le_rfl, 0, by simp [G.lin_top h]⟩
  --> h : s < G.r G.n ^ 2
  · obtain ⟨m, hm, x, a, b, -, e⟩ := G.lin_mid s0 h
    --> m : ℕ;  hm : m < G.n;  x : ℝ;  a : 0 ≤ x;  b : x < 1
    --> e : ∀ (v : ℕ → ℝ), G.lin v s = v m + x * (v (m + 1) - v m)
    exact ⟨m, hm.le, m + 1, hm, x, a, b.le, fun v => by rw [e]; /-> v : ℕ → ℝ  ⊢ v m + x * (v (m + 1) - v m) = (1 - x) * v m + x * v (m + 1) -/ ring⟩
lemma lin_ramp {s} (s0 : 0 ≤ s) (v) : G.lin v s = v G.n + ∑ m ∈ range G.n, (G.slope v m - G.slope v (m + 1)) * max (G.r (m + 1) ^ 2 - s) 0 := by
  have := sum_range_sub (fun m => G.slope v m * max (G.r m ^ 2 - s) 0) G.n
  --> this : ∑ i ∈ range G.n, (G.slope v (i + 1) * max (G.r (i + 1) ^ 2 - s) 0 - G.slope v i * max (G.r i ^ 2 - s) 0) = G.slope v G.n * max (G.r G.n ^ 2 - s) 0 - G.slope v 0 * max (G.r 0 ^ 2 - s) 0
  simp [show G.slope v G.n = 0 by simp [slope], G.z, s0] at this
  --> this : ∑ x ∈ range G.n, G.slope v (x + 1) * max (G.r (x + 1) ^ 2 - s) 0 - ∑ x ∈ range G.n, G.slope v x * max (G.r x ^ 2 - s) 0 = 0
  simp only [lin, mul_sub, sub_mul, sum_sub_distrib]; /-> ⊢ v G.n + (∑ x ∈ range G.n, G.slope v x * max (G.r (x + 1) ^ 2 - s) 0 - ∑ x ∈ range G.n, G.slope v x * max (G.r x ^ 2 - s) 0) = v G.n + (∑ x ∈ range G.n, G.slope v x * max (G.r (x + 1) ^ 2 - s) 0 - ∑ x ∈ range G.n, G.slope v (x + 1) * max (G.r (x + 1) ^ 2 - s) 0) -/ linarith
lemma lin_bound {v : ℕ → ℝ} {B s : ℝ} (s0 : 0 ≤ s) (h : ∀ m ≤ G.n, |v m| ≤ B) : |G.lin v s| ≤ B := by
  obtain ⟨m, hm, k, hk, x, x0, x1, e⟩ := G.lin_convex s0
  --> m : ℕ;  hm : m ≤ G.n;  k : ℕ;  hk : k ≤ G.n;  x : ℝ;  x0 : 0 ≤ x;  x1 : x ≤ 1
  --> e : ∀ (v : ℕ → ℝ), G.lin v s = (1 - x) * v m + x * v k
  have a := abs_le.1 (h m hm); have b := abs_le.1 (h k hk)
  --> a : -B ≤ v m ∧ v m ≤ B;  b : -B ≤ v k ∧ v k ≤ B
  rw [e, abs_le]; /-> ⊢ -B ≤ (1 - x) * v m + x * v k ∧ (1 - x) * v m + x * v k ≤ B -/ constructor <;> nlinarith
/-- The integral of the interpolant over a ball of radius `R` whose centre is at distance `k`. -/
def ball (v : ℕ → ℝ) (k R : ℝ) : ℝ :=
  v G.n * R ^ 3 + ∑ m ∈ range G.n, (G.slope v m - G.slope v (m + 1)) * (prim k (G.r (m + 1)) (k + R) - prim k (G.r (m + 1)) (k - R))
lemma ball_smooth {v : ℕ → ℝ} {B R : ℝ} (R0 : 0 ≤ R) (h : ∀ m ≤ G.n, |v m| ≤ B) : ∃ f g : ℝ → ℝ, ∀ k > 0,
    HasDerivAt (fun k => k * G.ball v k R) (f k) k ∧ HasDerivAt f (g k) k ∧ |g k| ≤ B * R * (6 * R + 12 * k) := by
  have lr (x : ℝ) := G.lin_ramp (sq_nonneg x) v
  --> lr : ∀ (x : ℝ), G.lin v (x ^ 2) = v G.n + ∑ m ∈ range G.n, (G.slope v m - G.slope v (m + 1)) * max (G.r (m + 1) ^ 2 - x ^ 2) 0
  have bd (s) (s0 : 0 ≤ s) : |∑ m ∈ range G.n, (G.slope v m - G.slope v (m + 1)) * max (G.r (m + 1) ^ 2 - s) 0| ≤ 2 * B := by
    rw [eq_sub_of_add_eq' (G.lin_ramp s0 v).symm]; /-> ⊢ |G.lin v s - v G.n| ≤ 2 * B -/ linarith [abs_sub (G.lin v s) (v G.n), G.lin_bound s0 h, h _ le_rfl]
  obtain ⟨c, hc⟩ : ∃ c : ℕ → ℝ, ∀ m, G.slope v m - G.slope v (m + 1) = c m := ⟨_, fun _ => rfl⟩
  simp only [ball, hc] at bd ⊢
  --> bd : ∀ (s : ℝ), 0 ≤ s → |∑ x ∈ range G.n, c x * max (G.r (x + 1) ^ 2 - s) 0| ≤ 2 * B
  --> ⊢ ∃ f g, ∀ k > 0, HasDerivAt (fun k => k * (v G.n * R ^ 3 + ∑ x ∈ range G.n, c x * (prim k (G.r (x + 1)) (k + R) - prim k (G.r (x + 1)) (k - R)))) (f k) k ∧ …
  set F := fun s => ∑ m ∈ range G.n, c m * max (G.r (m + 1) ^ 2 - s) 0
  set E := fun s => ∑ m ∈ range G.n, c m * max (G.r (m + 1) ^ 2 - s) 0 ^ 2
  set H := fun s => ∑ m ∈ range G.n, c m * max (G.r (m + 1) ^ 2 - s) 0 ^ 3
  set O := fun x => ∑ m ∈ range G.n, c m * od (G.r (m + 1)) x
  have dE (s) : HasDerivAt E (-2 * F s) s := (HasDerivAt.fun_sum fun m _ => (pos_deriv ((hasDerivAt_id' s).const_sub _) 0).const_mul (c m)).congr_deriv
    (by simp only [F, mul_sum]; congr! 1; push_cast; /-> s : ℝ;  x✝ : ℕ;  a✝ : x✝ ∈ range G.n  ⊢ c x✝ * ((0 + 2) * max (G.r (x✝ + 1) ^ 2 - s) 0 ^ 1 * -1) = -2 * (c x✝ * max (G.r (x✝ + 1) ^ 2 - s) 0) -/ ring)
  have dH (s) : HasDerivAt H (-3 * E s) s := (HasDerivAt.fun_sum fun m _ => (pos_deriv ((hasDerivAt_id' s).const_sub _) 1).const_mul (c m)).congr_deriv
    (by simp only [E, mul_sum]; congr! 1; push_cast; /-> s : ℝ;  x✝ : ℕ;  a✝ : x✝ ∈ range G.n  ⊢ c x✝ * ((1 + 2) * max (G.r (x✝ + 1) ^ 2 - s) 0 ^ 2 * -1) = -3 * (c x✝ * max (G.r (x✝ + 1) ^ 2 - s) 0 ^ 2) -/ ring)
  have dO (x) : HasDerivAt O (E (x ^ 2)) x := HasDerivAt.fun_sum fun m _ => (od_deriv (G.pos _) x).const_mul (c m)
  have sq (a k : ℝ) : HasDerivAt (fun k => (k + a) ^ 2) (2 * (k + a)) k := by simpa using (hasDerivAt_pow 2 (k + a)).comp_add_const k a
  have d1 (a k : ℝ) : HasDerivAt (fun k => H ((k + a) ^ 2) / 16 + 3 / 8 * (k * O (k + a))) (3 / 8 * (O (k + a) - a * E ((k + a) ^ 2))) k :=
    ((((dH _).comp k (sq a k)).div_const 16).add (((hasDerivAt_id' k).mul ((dO _).comp_add_const k a)).const_mul (3 / 8))).congr_deriv (by ring)
  have d2 (a k : ℝ) := (((dO _).comp_add_const k a).sub (((dE _).comp k (sq a k)).const_mul a)).const_mul (3 / 8)
  --> d2 : ∀ (a k : ℝ), HasDerivAt (fun y => 3 / 8 * ((fun x => O (x + a)) - fun y => a * (E ∘ fun k => (k + a) ^ 2) y) y) (3 / 8 * (E ((k + a) ^ 2) - a * (-2 * F ((k + a) ^ 2) * (2 * (k + a))))) k
  refine ⟨fun k => v G.n * R ^ 3 + (3 / 8 * (O (k + R) - R * E ((k + R) ^ 2)) - 3 / 8 * (O (k + -R) - -R * E ((k + -R) ^ 2))), _, fun k k0 => ⟨?_, ((d2 R k).sub (d2 (-R) k)).const_add _, ?_⟩⟩
  --> k : ℝ;  k0 : k > 0
  --> ⊢ HasDerivAt … ((fun k => v G.n * R ^ 3 + (3 / 8 * (O (k + R) - R * E ((k + R) ^ 2)) - 3 / 8 * (O (k + -R) - -R * E ((k + -R) ^ 2)))) k) k
  · refine ((hasDerivAt_mul_const (v G.n * R ^ 3)).fun_add ((d1 R k).fun_sub (d1 (-R) k))).congr_of_eventuallyEq ((eventually_gt_nhds k0).mono fun x x0 => ?_)
    --> x : ℝ;  x0 : 0 < x
    --> ⊢ … x = (fun i => i * (v G.n * R ^ 3) + (H ((i + R) ^ 2) / 16 + 3 / 8 * (i * O (i + R)) - (H ((i + -R) ^ 2) / 16 + 3 / 8 * (i * O (i + -R))))) x
    simp only [mul_add x, H, O, mul_sum, sum_div, ← sum_add_distrib, ← sum_sub_distrib, prim, ← sub_eq_add_neg]; congr! 2; field_simp
  --> k : ℝ;  k0 : k > 0
  --> ⊢ |3 / 8 * (E ((k + R) ^ 2) - R * (-2 * F ((k + R) ^ 2) * (2 * (k + R)))) - 3 / 8 * (E ((k + -R) ^ 2) - -R * (-2 * F ((k + -R) ^ 2) * (2 * (k + -R))))| ≤ B * R * (6 * R + 12 * k)
  have l1 := (convex_Ici 0).norm_image_sub_le_of_norm_hasDerivWithin_le (C := 4 * B) (fun s _ => (dE s).hasDerivWithinAt)
    (fun s s0 => by have : |F s| ≤ _ := bd s s0; simp; linarith) (sq_nonneg (k + -R)) (sq_nonneg (k + R))
  --> l1 : ‖E ((k + R) ^ 2) - E ((k + -R) ^ 2)‖ ≤ 4 * B * ‖(k + R) ^ 2 - (k + -R) ^ 2‖
  rw [show (k + R) ^ 2 - (k + -R) ^ 2 = 4 * k * R by ring, norm_of_nonneg (r := 4 * k * R) (by positivity)] at l1
  --> l1 : ‖E ((k + R) ^ 2) - E ((k + -R) ^ 2)‖ ≤ 4 * B * (4 * k * R)
  have l2 (x) (hx : |x| ≤ k + R) := abs_le.1 (show |R * (F (x ^ 2) * x)| ≤ R * (2 * B * (k + R)) by
    rw [abs_mul, abs_mul, abs_of_nonneg R0]; /-> ⊢ R * (|F (x ^ 2)| * |x|) ≤ R * (2 * B * (k + R)) -/ exact mul_le_mul_of_nonneg_left (mul_le_mul (bd _ (sq_nonneg x)) hx (abs_nonneg _) ((abs_nonneg _).trans (bd 0 le_rfl))) R0)
  --> l2 : ∀ (x : ℝ), |x| ≤ k + R → -(R * (2 * B * (k + R))) ≤ R * (F (x ^ 2) * x) ∧ R * (F (x ^ 2) * x) ≤ R * (2 * B * (k + R))
  have a := l2 (k + R) (abs_le.2 ⟨by linarith, by linarith⟩); have b := l2 (k + -R) (abs_le.2 ⟨by linarith, by linarith⟩); have := abs_le.1 l1
  --> a : -(R * (2 * B * (k + R))) ≤ R * (F ((k + R) ^ 2) * (k + R)) ∧ R * (F ((k + R) ^ 2) * (k + R)) ≤ R * (2 * B * (k + R))
  --> b : -(R * (2 * B * (k + R))) ≤ R * (F ((k + -R) ^ 2) * (k + -R)) ∧ R * (F ((k + -R) ^ 2) * (k + -R)) ≤ R * (2 * B * (k + R))
  --> this : -(4 * B * (4 * k * R)) ≤ E ((k + R) ^ 2) - E ((k + -R) ^ 2) ∧ E ((k + R) ^ 2) - E ((k + -R) ^ 2) ≤ 4 * B * (4 * k * R)
  rw [abs_le]; /-> ⊢ -(B * R * (6 * R + 12 * k)) ≤ … ∧ 3 / 8 * (E ((k + R) ^ 2) - R * (-2 * F ((k + R) ^ 2) * (2 * (k + R)))) - 3 / 8 * (E ((k + -R) ^ 2) - -R * (-2 * F ((k + -R) ^ 2) * (2 * (k + -R)))) ≤ B * R * (6 * R + 12 * k) -/ constructor <;> linarith

/-- The number of the shell that holds the radius `x`. -/
def idx (x : ℝ) : ℕ := ∑ m ∈ range G.n, if G.r (m + 1) ≤ x then 1 else 0
lemma lt_idx {m x} : m < G.idx x ↔ m < G.n ∧ G.r (m + 1) ≤ x := by
  rw [idx, ← card_filter]
  --> ⊢ m < #({i ∈ range G.n | G.r (i + 1) ≤ x}) ↔ m < G.n ∧ G.r (m + 1) ≤ x
  refine ⟨fun h => by_contra fun n => h.not_ge ((card_le_card fun j hj => ?_).trans_eq (card_range m)), fun h => (card_range (m + 1)).ge.trans (card_le_card fun j hj => ?_)⟩ <;>
    simp only [mem_filter, mem_range] at hj ⊢
  --> h : m < #({i ∈ range G.n | G.r (i + 1) ≤ x});  n : ¬(m < G.n ∧ G.r (m + 1) ≤ x);  j : ℕ
  --> hj : j < G.n ∧ G.r (j + 1) ≤ x  ⊢ j < m
  · exact not_le.1 fun l => n ⟨by omega, (G.mono (by omega) hj.1).trans hj.2⟩
  --> h : m < G.n ∧ G.r (m + 1) ≤ x;  j : ℕ;  hj : j < m + 1  ⊢ j < G.n ∧ G.r (j + 1) ≤ x
  · exact ⟨by omega, (G.mono hj h.1).trans h.2⟩
lemma idx_le (x) : G.idx x ≤ G.n := not_lt.1 fun h => (G.lt_idx.1 h).1.false
lemma idx_eq {m x} (hm : m < G.n) (x0 : 0 ≤ x) : G.idx x = m ↔ G.r m ≤ x ∧ x < G.r (m + 1) := by
  have a := @G.lt_idx m x
  --> a : m < G.idx x ↔ m < G.n ∧ G.r (m + 1) ≤ x
  obtain _ | m := m
  --> hm : 0 < G.n;  a : 0 < G.idx x ↔ 0 < G.n ∧ G.r (0 + 1) ≤ x
  --> ⊢ G.idx x = 0 ↔ G.r 0 ≤ x ∧ x < G.r (0 + 1)
  · have := G.z; /-> this : G.r 0 = 0 -/ grind
  --> hm : m + 1 < G.n;  a : m + 1 < G.idx x ↔ m + 1 < G.n ∧ G.r (m + 1 + 1) ≤ x
  --> ⊢ G.idx x = m + 1 ↔ G.r (m + 1) ≤ x ∧ x < G.r (m + 1 + 1)
  · have b := @G.lt_idx m x; /-> b : m < G.idx x ↔ m < G.n ∧ G.r (m + 1) ≤ x -/ grind
lemma shell_sum (f : ℕ → ℝ) (z : f G.n = 0) (x : Space) : ∑ j ∈ range G.n, (inb (G.r (j + 1)) x - inb (G.r j) x) * f j = f (G.idx ‖x‖) := by
  rw [sum_congr (g := fun j => if G.idx ‖x‖ = j then f j else 0) rfl fun j hj => ?_]
  --> ⊢ (∑ j ∈ range G.n, if G.idx ‖x‖ = j then f j else 0) = f (G.idx ‖x‖)
  · simp only [sum_ite_eq, mem_range, ite_eq_left_iff, not_lt]; intro h; /-> h : G.n ≤ G.idx ‖x‖  ⊢ 0 = f (G.idx ‖x‖) -/ rw [le_antisymm (G.idx_le _) h, z]
  --> j : ℕ;  hj : j ∈ range G.n
  --> ⊢ (inb (G.r (j + 1)) x - inb (G.r j) x) * f j = if G.idx ‖x‖ = j then f j else 0
  · rw [mem_range] at hj; have := G.lt j hj; simp only [G.idx_eq hj (norm_nonneg x), inb]; /-> hj : j < G.n;  this : G.r j < G.r (j + 1)  ⊢ ((if ‖x‖ < G.r (j + 1) then 1 else 0) - if ‖x‖ < G.r j then 1 else 0) * f j = if G.r j ≤ ‖x‖ ∧ ‖x‖ < G.r (j + 1) then f j else 0 -/ grind
end Grid

end Gas
end

/-! What a certificate is, and why it bounds the energy. -/
noncomputable section
namespace Gas
open MeasureTheory Real Filter Finset Topology

abbrev T4 := ℕ → ℕ → ℕ → ℕ → ℝ
def PK (T : T4) : Prop := ∀ (κ : Type) [Fintype κ] (a b : κ → ℕ), NN fun i j => T (a i) (b i) (a j) (b j)
def ker (M : ℕ) (φ : ℕ → ℕ → ℝ) (T : T4) : T4 := fun i j k l =>
  ∑ a ∈ range M, ∑ b ∈ range M, ∑ c ∈ range M, ∑ d ∈ range M, T a b c d * (φ i a * φ j b * (φ k c * φ l d))
section
variable (M : ℕ) (φ : ℕ → ℕ → ℝ) (T U : T4) (i j k l : ℕ)
lemma ker_add : ker M φ (fun a b c d => T a b c d + U a b c d) i j k l = ker M φ T i j k l + ker M φ U i j k l := by simp only [ker, add_mul, sum_add_distrib]
lemma ker_sub : ker M φ (fun a b c d => T a b c d - U a b c d) i j k l = ker M φ T i j k l - ker M φ U i j k l := by simp only [ker, sub_mul, sum_sub_distrib]
lemma ker_swap : ker M φ (fun a b c d => T b a c d) i j k l = ker M φ T j i k l := by unfold ker; rw [sum_comm]; /-> ⊢ ∑ y ∈ range M, ∑ x ∈ range M, ∑ c ∈ range M, ∑ d ∈ range M, (fun a b c d => T b a c d) x y c d * (φ i x * φ j y * (φ k c * φ l d)) = ∑ a ∈ range M, ∑ b ∈ range M, ∑ c ∈ range M, ∑ d ∈ range M, T a b c d * (φ j a * φ i b * (φ k c * φ l d)) -/ simp only [mul_comm (φ i _)]
lemma ker_flip : ker M φ (fun a b c d => T c d a b) i j k l = ker M φ T k l i j := by
  simp only [ker, ← sum_product']
  --> ⊢ ∑ x ∈ range M ×ˢ range M ×ˢ range M ×ˢ range M, T x.2.2.1 x.2.2.2 x.1 x.2.1 * (φ i x.1 * φ j x.2.1 * (φ k x.2.2.1 * φ l x.2.2.2)) = ∑ x ∈ range M ×ˢ range M ×ˢ range M ×ˢ range M, T x.1 x.2.1 x.2.2.1 x.2.2.2 * (φ k x.1 * φ l x.2.1 * (φ i x.2.2.1 * φ j x.2.2.2))
  exact sum_nbij' (fun x => (x.2.2.1, x.2.2.2, x.1, x.2.1)) (fun x => (x.2.2.1, x.2.2.2, x.1, x.2.1)) (by simp +contextual) (by simp +contextual) (by simp) (by simp) fun _ _ => by ring
lemma ker_rev : ker M φ (fun a b c d => T d c b a) i j k l = ker M φ T l k j i := by
  rw [ker_swap M φ fun a b c d => T d c a b, ker_flip M φ fun a b c d => T b a c d, ker_swap]
lemma ker_pk {M T} (h : ∀ x : ℕ → ℝ, 0 ≤ ∑ i ∈ range (M * M), ∑ j ∈ range (M * M), x i * T (i / M) (i % M) (j / M) (j % M) * x j) : PK (ker M φ T) := fun κ _ a b x => by
  --> ⊢ 0 ≤ ∑ i, ∑ j, x i * (fun i j => ker M φ T (a i) (b i) (a j) (b j)) i j * x j
  have e (f : ℕ → ℕ → ℝ) : ∑ a ∈ range M, ∑ b ∈ range M, f a b = ∑ i : Fin (M * M), f (i / M) (i % M) := by
    simp only [sum_range, ← Fintype.sum_prod_type']; /-> ⊢ ∑ x, f ↑x.1 ↑x.2 = ∑ i, f (↑i / M) (↑i % M) -/ exact (finProdFinEquiv.symm.sum_comp _).symm
  have e2 (i j k l) : ker M φ T i j k l = ∑ s : Fin (M * M), ∑ t : Fin (M * M), T (s / M) (s % M) (t / M) (t % M) * (φ i (s / M) * φ j (s % M) * (φ k (t / M) * φ l (t % M))) := by
    rw [ker, e]; /-> ⊢ ∑ i_1, ∑ c ∈ range M, ∑ d ∈ range M, T (↑i_1 / M) (↑i_1 % M) c d * (φ i (↑i_1 / M) * φ j (↑i_1 % M) * (φ k c * φ l d)) = … -/ exact sum_congr rfl fun _ _ => e _
  refine (h fun s => ∑ i, x i * (φ (a i) (s / M) * φ (b i) (s % M))).trans_eq ?_
  --> ⊢ ∑ i ∈ range (M * M), ∑ j ∈ range (M * M), (∑ i_1, x i_1 * (φ (a i_1) (i / M) * φ (b i_1) (i % M))) * T (i / M) (i % M) (j / M) (j % M) * ∑ i, x i * (φ (a i) (j / M) * φ (b i) (j % M)) = …
  simp only [sum_range, e2, mul_sum, sum_mul, sum_comm (γ := Fin (M * M)) (α := κ)]
  --> ⊢ ∑ x_1, ∑ y, ∑ x_2, ∑ x_3, x y * (φ (a y) (↑x_2 / M) * φ (b y) (↑x_2 % M)) * T (↑x_2 / M) (↑x_2 % M) (↑x_3 / M) (↑x_3 % M) * (x x_1 * (φ (a x_1) (↑x_3 / M) * φ (b x_1) (↑x_3 % M))) = ∑ x_1, ∑ x_2, ∑ x_3, ∑ i, x x_1 * (T (↑x_3 / M) (↑x_3 % M) (↑i / M) (↑i % M) * (φ (a x_1) (↑x_3 / M) * φ (b x_1) (↑x_3 % M) * (φ (a x_2) (↑i / M) * φ (b x_2) (↑i % M)))) * x x_2
  rw [sum_comm]; congr! 4; ring
end

lemma Grid.appr (G : Grid) (f : ℕ → ℝ) (z : f G.n = 0) (κ : Type) :
    Appr (κ := κ) (fun _ x => f (G.idx ‖x‖)) fun _ => ∑ j ∈ range G.n, (G.r (j + 1) ^ 3 - G.r j ^ 3) * f j :=
  (Appr.sum G.n fun j => ((appr_one (G.pos (j + 1))).add ((appr_one (G.pos j)).mul (-1))).mul (f j)).congr
    (fun _ x => by rw [← G.shell_sum f z]; congr! 1; ring) fun _ => by congr! 1; /-> x✝ : ℕ;  a✝ : x✝ ∈ range G.n  ⊢ f x✝ * (G.r (x✝ + 1) ^ 3 + -1 * G.r x✝ ^ 3) = (G.r (x✝ + 1) ^ 3 - G.r x✝ ^ 3) * f x✝ -/ ring
lemma Grid.appr2 (E G : Grid) (v : ℕ → ℕ → ℝ) (z : ∀ m, v E.n m = 0) :
    Appr (fun (k : {k : Space // 0 < ‖k‖}) x => G.lin (v (E.idx ‖x‖)) (‖x - k‖ ^ 2)) fun k => ∑ j ∈ range E.n, (G.ball (v j) ‖k.1‖ (E.r (j + 1)) - G.ball (v j) ‖k.1‖ (E.r j)) := by
  have a (v) (j) : Appr (fun (k : {k : Space // 0 < ‖k‖}) x => inb (E.r j) x * G.lin v (‖x - k‖ ^ 2)) fun k => G.ball v ‖k.1‖ (E.r j) :=
    (((appr_one (E.pos j)).mul (v G.n)).add (Appr.sum G.n fun m => (appr_ramp (E.pos j) (G.pos (m + 1))).mul (G.slope v m - G.slope v (m + 1)))).congr
      (fun k x => by simp only [G.lin_ramp (sq_nonneg _), mul_left_comm _ (inb _ _), ← mul_sum]; ring) fun _ => rfl
  exact (Appr.sum E.n fun j => (a (v j) (j + 1)).add ((a (v j) j).mul (-1))).congr
    (fun k x => by rw [← E.shell_sum (fun j => G.lin (v j) (‖x - k‖ ^ 2)) (by simp [lin, slope, z])]; congr! 1; ring) fun _ => by congr! 1; /-> x✝¹ : { k // 0 < ‖k‖ };  x✝ : ℕ;  a✝ : x✝ ∈ range E.n  ⊢ G.ball (v x✝) ‖↑x✝¹‖ (E.r (x✝ + 1)) + -1 * G.ball (v x✝) ‖↑x✝¹‖ (E.r x✝) = G.ball (v x✝) ‖↑x✝¹‖ (E.r (x✝ + 1)) - G.ball (v x✝) ‖↑x✝¹‖ (E.r x✝) -/ ring

lemma Grid.between (E G : Grid) {v : ℕ → ℕ → ℝ} {B : ℕ → ℝ} (h : ∀ j < E.n, ∀ m ≤ G.n, |v j m| ≤ B j) {A : ℝ → ℝ}
    (hA : ∀ k, A k = ∑ j ∈ range E.n, (G.ball (v j) k (E.r (j + 1)) - G.ball (v j) k (E.r j))) {a r b : ℝ} (a0 : 0 < a) (l : a ≤ r) (u : r ≤ b) :
    A r ≤ max (A a) (A b) + (∑ j ∈ range E.n, B j * E.r (j + 1) * (6 * E.r (j + 1) + 12 * b)) * (b - a) ^ 2 / (4 * a) := by
  choose! f g d using fun j (hj : j ∈ range E.n) i => G.ball_smooth (E.pos i) (h j (mem_range.1 hj))
  --> f g : ℕ → ℕ → ℝ → ℝ
  --> d : ∀ j ∈ range E.n, ∀ (i : ℕ), ∀ k > 0, HasDerivAt (fun k => k * G.ball (v j) k (E.r i)) (f j i k) k ∧ HasDerivAt (f j i) (g j i k) k ∧ |g j i k| ≤ B j * E.r i * (6 * E.r i + 12 * k)
  have b0 : 0 < b := by linarith
  have B0 (j) (hj : j ∈ range E.n) : 0 ≤ B j := (abs_nonneg _).trans (h j (mem_range.1 hj) _ le_rfl)
  set C := ∑ j ∈ range E.n, B j * E.r (j + 1) * (6 * E.r (j + 1) + 12 * b)
  --> ⊢ A r ≤ max (A a) (A b) + C * (b - a) ^ 2 / (4 * a)
  have C0 : 0 ≤ C := sum_nonneg fun j hj => by have := B0 j hj; have := E.pos (j + 1); /-> j : ℕ;  hj : j ∈ range E.n;  this✝ : 0 ≤ B j;  this : 0 ≤ E.r (j + 1)  ⊢ 0 ≤ B j * E.r (j + 1) * (6 * E.r (j + 1) + 12 * b) -/ positivity
  have m1 := le_max_left (A a) (A b); have m2 := le_max_right (A a) (A b)
  --> m1 : A a ≤ max (A a) (A b);  m2 : A b ≤ max (A a) (A b)
  generalize max (A a) (A b) = M at *
  --> M : ℝ;  m1 : A a ≤ M;  m2 : A b ≤ M  ⊢ A r ≤ M + C * (b - a) ^ 2 / (4 * a)
  have d1 (k) (hk : k ∈ Set.Icc a b) : HasDerivAt (fun k => k * A k - k * M + C * ((k - a) * (k - b))) (∑ j ∈ range E.n, (f j (j + 1) k - f j j k) + k * (2 * C) - (M + C * (a + b))) k := by
    simp only [hA, mul_sum, mul_sub _ (G.ball _ _ _)]
    --> ⊢ HasDerivAt (fun k => ∑ x ∈ range E.n, (k * G.ball (v x) k (E.r (x + 1)) - k * G.ball (v x) k (E.r x)) - k * M + C * ((k - a) * (k - b))) … k
    exact (((HasDerivAt.fun_sum fun j hj => (d j hj (j + 1) k (a0.trans_le hk.1)).1.sub (d j hj j k (a0.trans_le hk.1)).1).sub (hasDerivAt_mul_const M)).add
      ((((hasDerivAt_id' k).sub_const a).mul ((hasDerivAt_id' k).sub_const b)).const_mul C)).congr_deriv (by ring)
  have cv := convexOn_of_hasDerivWithinAt2_nonneg (convex_Icc a b) (fun k hk => (d1 k hk).continuousAt.continuousWithinAt) (fun k hk => (d1 k (interior_subset hk)).hasDerivWithinAt)
    (fun k hk => have k0 := a0.trans_le (interior_subset hk).1
      (((HasDerivAt.fun_sum fun j hj => (d j hj (j + 1) k k0).2.1.sub (d j hj j k k0).2.1).add (hasDerivAt_mul_const (2 * C))).sub_const _).hasDerivWithinAt) fun k hk => by
      --> k : ℝ;  hk : k ∈ interior (Set.Icc a b)  ⊢ 0 ≤ ∑ i ∈ range E.n, (g i (i + 1) k - g i i k) + 2 * C
      obtain ⟨k1, k2⟩ := interior_subset hk
      --> k1 : a ≤ k;  k2 : k ≤ b
      have k0 := a0.trans_le k1
      --> k0 : 0 < k
      simp only [C, mul_sum, ← sum_add_distrib]
      --> ⊢ 0 ≤ ∑ x ∈ range E.n, (g x (x + 1) k - g x x k + 2 * (B x * E.r (x + 1) * (6 * E.r (x + 1) + 12 * b)))
      refine sum_nonneg fun j hj => ?_
      --> j : ℕ;  hj : j ∈ range E.n
      --> ⊢ 0 ≤ g j (j + 1) k - g j j k + 2 * (B j * E.r (j + 1) * (6 * E.r (j + 1) + 12 * b))
      have this (i) (hi : E.r i ≤ E.r (j + 1)) : |g j i k| ≤ B j * E.r (j + 1) * (6 * E.r (j + 1) + 12 * b) :=
        (d j hj i k k0).2.2.trans (by have := B0 j hj; have := E.pos i; have := E.pos (j + 1); /-> i : ℕ;  hi : E.r i ≤ E.r (j + 1);  this✝¹ : 0 ≤ B j;  this✝ : 0 ≤ E.r i;  this : 0 ≤ E.r (j + 1)  ⊢ B j * E.r i * (6 * E.r i + 12 * k) ≤ B j * E.r (j + 1) * (6 * E.r (j + 1) + 12 * b) -/ gcongr)
      linarith [(abs_le.1 (this _ le_rfl)).1, (abs_le.1 (this j (E.lt j (mem_range.1 hj)).le)).2]
  --> cv : ConvexOn ℝ (Set.Icc a b) fun k => k * A k - k * M + C * ((k - a) * (k - b))
  have := (cv.le_max_of_mem_Icc ⟨le_rfl, l.trans u⟩ ⟨l.trans u, le_rfl⟩ ⟨l, u⟩).trans (max_le (c := 0) (by nlinarith) (by nlinarith))
  --> this : r * A r - r * M + C * ((r - a) * (r - b)) ≤ 0
  rw [← sub_le_iff_le_add', le_div_iff₀ (by positivity)]
  --> ⊢ (A r - M) * (4 * a) ≤ C * (b - a) ^ 2
  rcases le_total (A r) M with k | k <;> nlinarith [mul_nonneg C0 (sq_nonneg (b - a)), mul_nonneg C0 (sq_nonneg (2 * r - a - b))]

theorem lattice (E G D : Grid) {T : ℕ → T4} {K Q S : T4} {w A : ℕ → ℝ} {o : ℕ → ℕ} {F : ℕ → ℕ → ℕ → ℝ} {Qd L : ℕ → ℕ → ℝ} {μ : ℝ}
    (hG : ∀ m ≤ G.n, PK fun a b c d => T m a b c d + w m) (hQ : PK Q) (hP : PK fun a b c d => S a b c d + S b a c d - K c a b d - Q a b c d)
    (odd : ∀ m a b c d, T m c a b d + T m d b a c = K c a b d + K d b a c) (hD : ∀ i j, Qd i j = Q i j i j - Q i j j i)
    (hF : ∀ i j m, F i j m = T m j i j i - (Qd i j + Qd j i)) (z : ∀ i m, F i E.n m = 0 ∧ F E.n i m = 0 ∧ Qd i E.n = 0 ∧ Qd E.n i = 0)
    (top : D.r D.n = E.r E.n) (hμ : μ ≤ E.r E.n ^ 2 / 2) (ho : ∀ u < D.n, o u < E.n ∧ E.r (o u) ≤ D.r u ∧ D.r (u + 1) ≤ E.r (o u + 1))
    (hL : ∀ i < E.n, ∀ j < E.n, ∀ m ≤ G.n, |F i j m| ≤ L i j)
    (hA : ∀ u, A u = if D.r u = 0 then ∑ j ∈ range E.n, (E.r (j + 1) ^ 3 - E.r j ^ 3) * L (o u) j else
      max (∑ j ∈ range E.n, (G.ball (F (o u) j) (D.r u) (E.r (j + 1)) - G.ball (F (o u) j) (D.r u) (E.r j)))
        (∑ j ∈ range E.n, (G.ball (F (o u) j) (D.r (u + 1)) (E.r (j + 1)) - G.ball (F (o u) j) (D.r (u + 1)) (E.r j))) +
      (∑ j ∈ range E.n, L (o u) j * E.r (j + 1) * (6 * E.r (j + 1) + 12 * D.r (u + 1))) * (D.r (u + 1) - D.r u) ^ 2 / (4 * D.r u)) :
    Lattice (G.lin w) μ (∑ u ∈ range D.n, (D.r (u + 1) ^ 3 - D.r u ^ 3) * (min (D.r u ^ 2 / 2 - μ - A u) 0 -
      ∑ j ∈ range E.n, (E.r (j + 1) ^ 3 - E.r j ^ 3) * Qd (o u) j)) := by
  let B (u) := ∑ j ∈ range E.n, (E.r (j + 1) ^ 3 - E.r j ^ 3) * Qd (o u) j
  change Lattice _ _ (∑ u ∈ range D.n, (D.r (u + 1) ^ 3 - D.r u ^ 3) * (min (D.r u ^ 2 / 2 - μ - A u) 0 - B u))
  --> ⊢ Lattice (G.lin w) μ (∑ u ∈ range D.n, (D.r (u + 1) ^ 3 - D.r u ^ 3) * (min (D.r u ^ 2 / 2 - μ - A u) 0 - B u))
  intro ε e0
  --> ε : ℝ;  e0 : ε > 0
  --> ⊢ ∀ᶠ (h : ℝ) in 𝓝[>] 0, ∀ᶠ (Λ : Finset Z3) in atTop, ∀ (Z : ℝ) (γ : ↥Λ → ↥Λ → ℝ) (Γ : ↥Λ → ↥Λ → ↥Λ → ↥Λ → ℝ), RDM Z γ Γ → ∀ (W : Z3 → ℝ), (∀ (q : Z3), G.lin w (‖h • zp q‖ ^ 2) ≤ W q) → (∑ u ∈ range D.n, … - ε) / nu h * Z ≤ ∑ a, (‖h • zp ↑a‖ ^ 2 / 2 - μ + nu h * ∑ c, W (↑c - ↑a)) * γ a a + nu h * CS Subtype.val fun a b c d => W (↑c - ↑a) * Γ a b c d
  obtain ⟨δ, d0, d1⟩ := exists_pos_mul_lt e0 (2 * ∑ u ∈ range D.n, (D.r (u + 1) ^ 3 - D.r u ^ 3) + 1)
  --> δ : ℝ;  d0 : 0 < δ;  d1 : (2 * ∑ u ∈ range D.n, (D.r (u + 1) ^ 3 - D.r u ^ 3) + 1) * δ < ε
  have one (u) (hu : u ∈ range D.n) : ∀ᶠ h : ℝ in 𝓝[>] 0, ∀ᶠ Λ : Finset Z3 in atTop, ∀ p : Space, D.r u ≤ ‖p‖ ∧ ‖p‖ < D.r (u + 1) →
      nu h * ∑ c : Λ, G.lin (F (o u) (E.idx ‖h • zp c‖)) (‖h • zp c - p‖ ^ 2) ≤ A u + δ ∧ nu h * ∑ c : Λ, Qd (o u) (E.idx ‖h • zp c‖) ≤ B u + δ := by
    have o1 := (ho u (mem_range.1 hu)).1
    --> o1 : o u < E.n
    filter_upwards [E.appr2 G (F (o u)) (fun m => (z _ m).1) δ d0, E.appr (fun j => if j < E.n then L (o u) j else 0) (by simp) Unit δ d0,
      E.appr (Qd (o u)) (z _ 0).2.2.1 Unit δ d0, self_mem_nhdsWithin] with h a c b (h0 : 0 < h)
    --> h : ℝ
    --> a : ∀ᶠ (Λ : Finset Z3) in atTop, ∀ (k : { k // 0 < ‖k‖ }), |nu h * ∑ c, G.lin (F (o u) (E.idx ‖h • zp ↑c‖)) (‖h • zp ↑c - ↑k‖ ^ 2) - ∑ j ∈ range E.n, (G.ball (F (o u) j) ‖↑k‖ (E.r (j + 1)) - G.ball (F (o u) j) ‖↑k‖ (E.r j))| ≤ δ
    --> c : ∀ᶠ (Λ : Finset Z3) in atTop, ∀ (k : Unit), |(nu h * ∑ c, if E.idx ‖h • zp ↑c‖ < E.n then L (o u) (E.idx ‖h • zp ↑c‖) else 0) - ∑ j ∈ range E.n, (E.r (j + 1) ^ 3 - E.r j ^ 3) * if j < E.n then L (o u) j else 0| ≤ δ
    --> b : ∀ᶠ (Λ : Finset Z3) in atTop, ∀ (k : Unit), |nu h * ∑ c, Qd (o u) (E.idx ‖h • zp ↑c‖) - ∑ j ∈ range E.n, (E.r (j + 1) ^ 3 - E.r j ^ 3) * Qd (o u) j| ≤ δ
    --> h0 : 0 < h
    filter_upwards [a, b, c] with Λ a b c p hp
    --> Λ : Finset Z3
    --> a : ∀ (k : { k // 0 < ‖k‖ }), |nu h * ∑ c, G.lin (F (o u) (E.idx ‖h • zp ↑c‖)) (‖h • zp ↑c - ↑k‖ ^ 2) - ∑ j ∈ range E.n, (G.ball (F (o u) j) ‖↑k‖ (E.r (j + 1)) - G.ball (F (o u) j) ‖↑k‖ (E.r j))| ≤ δ
    --> b : ∀ (k : Unit), |nu h * ∑ c, Qd (o u) (E.idx ‖h • zp ↑c‖) - ∑ j ∈ range E.n, (E.r (j + 1) ^ 3 - E.r j ^ 3) * Qd (o u) j| ≤ δ
    --> c : ∀ (k : Unit), |(nu h * ∑ c, if E.idx ‖h • zp ↑c‖ < E.n then L (o u) (E.idx ‖h • zp ↑c‖) else 0) - ∑ j ∈ range E.n, (E.r (j + 1) ^ 3 - E.r j ^ 3) * if j < E.n then L (o u) j else 0| ≤ δ
    --> p : Space;  hp : D.r u ≤ ‖p‖ ∧ ‖p‖ < D.r (u + 1)
    refine ⟨?_, by linarith [(abs_le.1 (b ())).2]⟩
    --> ⊢ nu h * ∑ c, G.lin (F (o u) (E.idx ‖h • zp ↑c‖)) (‖h • zp ↑c - p‖ ^ 2) ≤ A u + δ
    rw [hA]; split_ifs with r0
    --> r0 : D.r u = 0  ⊢ … ≤ ∑ j ∈ range E.n, (E.r (j + 1) ^ 3 - E.r j ^ 3) * L (o u) j + δ
    · refine le_trans (mul_le_mul_of_nonneg_left (sum_le_sum fun c _ => ?_) (by unfold nu; positivity)) ((sub_le_iff_le_add'.1 (abs_le.1 (c ())).2).trans_eq ?_)
      swap; /-> ⊢ (∑ j ∈ range E.n, (E.r (j + 1) ^ 3 - E.r j ^ 3) * if j < E.n then L (o u) j else 0) + δ = … -/ · congr! 3 with j hj; /-> j : ℕ;  hj : j ∈ range E.n  ⊢ (if j < E.n then L (o u) j else 0) = L (o u) j -/ rw [if_pos (mem_range.1 hj)]
      --> c : ↥Λ;  x✝ : c ∈ univ  ⊢ … ≤ if E.idx ‖h • zp ↑c‖ < E.n then L (o u) (E.idx ‖h • zp ↑c‖) else 0
      generalize h • zp c = x
      --> x : Space
      --> ⊢ G.lin (F (o u) (E.idx ‖x‖)) (‖x - p‖ ^ 2) ≤ if E.idx ‖x‖ < E.n then L (o u) (E.idx ‖x‖) else 0
      rcases (E.idx_le ‖x‖).eq_or_lt with e | e
      --> e : E.idx ‖x‖ = E.n
      · simp [e, Grid.lin, Grid.slope, (z _ _).1]
      --> e : E.idx ‖x‖ < E.n
      · rw [if_pos e]; /-> ⊢ G.lin (F (o u) (E.idx ‖x‖)) (‖x - p‖ ^ 2) ≤ L (o u) (E.idx ‖x‖) -/ exact (le_abs_self _).trans (G.lin_bound (sq_nonneg _) (hL _ o1 _ e))
    --> r0 : ¬D.r u = 0
    --> ⊢ … ≤ max (∑ j ∈ range E.n, (G.ball (F (o u) j) (D.r u) (E.r (j + 1)) - G.ball (F (o u) j) (D.r u) (E.r j))) (∑ j ∈ range E.n, (G.ball (F (o u) j) (D.r (u + 1)) (E.r (j + 1)) - G.ball (F (o u) j) (D.r (u + 1)) (E.r j))) + (∑ j ∈ range E.n, L (o u) j * E.r (j + 1) * (6 * E.r (j + 1) + 12 * D.r (u + 1))) * (D.r (u + 1) - D.r u) ^ 2 / (4 * D.r u) + δ
    · have r0 := (D.pos u).lt_of_ne' r0
      --> r0 : 0 < D.r u
      linarith [(abs_le.1 (a ⟨p, r0.trans_le hp.1⟩)).2, E.between G (hL _ o1) (fun _ => rfl) r0 hp.1 hp.2.le]
  filter_upwards [(eventually_all_finset _).2 one, D.appr (fun u => if u < D.n then min (D.r u ^ 2 / 2 - μ - A u) 0 - B u - 2 * δ else 0) (by simp) Unit δ d0,
    self_mem_nhdsWithin] with h a b (h0 : 0 < h)
  --> h : ℝ
  --> a : ∀ i ∈ range D.n, ∀ᶠ (Λ : Finset Z3) in atTop, ∀ (p : Space), D.r i ≤ ‖p‖ ∧ ‖p‖ < D.r (i + 1) → nu h * ∑ c, G.lin (F (o i) (E.idx ‖h • zp ↑c‖)) (‖h • zp ↑c - p‖ ^ 2) ≤ A i + δ ∧ nu h * ∑ c, Qd (o i) (E.idx ‖h • zp ↑c‖) ≤ B i + δ
  --> b : ∀ᶠ (Λ : Finset Z3) in atTop, ∀ (k : Unit), |(nu h * ∑ c, if D.idx ‖h • zp ↑c‖ < D.n then min (D.r (D.idx ‖h • zp ↑c‖) ^ 2 / 2 - μ - A (D.idx ‖h • zp ↑c‖)) 0 - B (D.idx ‖h • zp ↑c‖) - 2 * δ else 0) - ∑ j ∈ range D.n, (D.r (j + 1) ^ 3 - D.r j ^ 3) * if j < D.n then min (D.r j ^ 2 / 2 - μ - A j) 0 - B j - 2 * δ else 0| ≤ δ
  --> h0 : 0 < h
  filter_upwards [(eventually_all_finset _).2 a, b] with Λ a b Z γ Γ r W hW
  --> Λ : Finset Z3;  a : ∀ i ∈ range D.n, …
  --> b : ∀ (k : Unit), |(nu h * ∑ c, if D.idx ‖h • zp ↑c‖ < D.n then min (D.r (D.idx ‖h • zp ↑c‖) ^ 2 / 2 - μ - A (D.idx ‖h • zp ↑c‖)) 0 - B (D.idx ‖h • zp ↑c‖) - 2 * δ else 0) - ∑ j ∈ range D.n, (D.r (j + 1) ^ 3 - D.r j ^ 3) * if j < D.n then min (D.r j ^ 2 / 2 - μ - A j) 0 - B j - 2 * δ else 0| ≤ δ
  --> Z : ℝ;  γ : ↥Λ → ↥Λ → ℝ;  Γ : ↥Λ → ↥Λ → ↥Λ → ↥Λ → ℝ;  r : RDM Z γ Γ;  W : Z3 → ℝ
  --> hW : ∀ (q : Z3), G.lin w (‖h • zp q‖ ^ 2) ≤ W q
  have n0 : 0 < nu h := by unfold nu; /-> ⊢ 0 < 3 / (4 * π) * h ^ 3 -/ positivity
  set s := fun a : Λ => E.idx ‖h • zp a‖
  have l := r.sos Subtype.val Subtype.val_injective (W := W) (G := fun q a b c d => G.lin (fun m => T m (s a) (s b) (s c) (s d)) (‖h • zp q‖ ^ 2))
    (K := fun a b c d => K (s a) (s b) (s c) (s d)) (Q := fun a b c d => Q (s a) (s b) (s c) (s d)) (S := fun a b c d => S (s a) (s b) (s c) (s d))
    (fun q x => by
      --> q : Z3;  x : ↥Λ × ↥Λ → ℝ
      --> ⊢ 0 ≤ ∑ i, ∑ j, x i * (fun i j => G.lin (fun m => T m (s i.1) (s i.2) (s j.1) (s j.2)) (‖h • zp q‖ ^ 2) + W q) i j * x j
      obtain ⟨m, hm, n, hn, t, t0, t1, e⟩ := G.lin_convex (sq_nonneg ‖h • zp q‖)
      --> m : ℕ;  hm : m ≤ G.n;  n : ℕ;  hn : n ≤ G.n;  t : ℝ;  t0 : 0 ≤ t;  t1 : t ≤ 1
      --> e : ∀ (v : ℕ → ℝ), G.lin v (‖h • zp q‖ ^ 2) = (1 - t) * v m + t * v n
      have := add_nonneg (add_nonneg (mul_nonneg (sub_nonneg.2 t1) (hG m hm _ (s ·.1) (s ·.2) x)) (mul_nonneg t0 (hG n hn _ (s ·.1) (s ·.2) x)))
        (mul_nonneg (sub_nonneg.2 (hW q)) (mul_self_nonneg (∑ i, x i)))
      --> this : 0 ≤ (1 - t) * ∑ i, ∑ j, x i * (fun i j => (fun a b c d => T m a b c d + w m) (s i.1) (s i.2) (s j.1) (s j.2)) i j * x j + t * ∑ i, ∑ j, x i * (fun i j => (fun a b c d => T n a b c d + w n) (s i.1) (s i.2) (s j.1) (s j.2)) i j * x j + (W q - G.lin w (‖h • zp q‖ ^ 2)) * ((∑ i, x i) * ∑ i, x i)
      rw [sum_mul_sum] at this
      --> this : 0 ≤ … + (W q - G.lin w (‖h • zp q‖ ^ 2)) * ∑ i, ∑ j, x i * x j
      simp only [mul_sum, ← sum_add_distrib, e] at this ⊢
      --> this : 0 ≤ ∑ x_1, ∑ x_2, ((1 - t) * (x x_1 * (T m (s x_1.1) (s x_1.2) (s x_2.1) (s x_2.2) + w m) * x x_2) + t * (x x_1 * (T n (s x_1.1) (s x_1.2) (s x_2.1) (s x_2.2) + w n) * x x_2) + (W q - ((1 - t) * w m + t * w n)) * (x x_1 * x x_2))
      --> ⊢ 0 ≤ ∑ x_1, ∑ x_2, x x_1 * ((1 - t) * T m (s x_1.1) (s x_1.2) (s x_2.1) (s x_2.2) + t * T n (s x_1.1) (s x_1.2) (s x_2.1) (s x_2.2) + W q) * x x_2
      exact this.trans_eq (by congr! 2; /-> x✝¹ : ↥Λ × ↥Λ;  a✝¹ : x✝¹ ∈ univ;  x✝ : ↥Λ × ↥Λ;  a✝ : x✝ ∈ univ  ⊢ (1 - t) * (x x✝¹ * (T m (s x✝¹.1) (s x✝¹.2) (s x✝.1) (s x✝.2) + w m) * x x✝) + t * (x x✝¹ * (T n (s x✝¹.1) (s x✝¹.2) (s x✝.1) (s x✝.2) + w n) * x x✝) + (W q - ((1 - t) * w m + t * w n)) * (x x✝¹ * x x✝) = x x✝¹ * ((1 - t) * T m (s x✝¹.1) (s x✝¹.2) (s x✝.1) (s x✝.2) + t * T n (s x✝¹.1) (s x✝¹.2) (s x✝.1) (s x✝.2) + W q) * x x✝ -/ ring))
    (hQ (Λ × Λ) (s ·.1) (s ·.2)) (hP (Λ × Λ) (s ·.1) (s ·.2)) fun q a b c d => by
      --> q : Z3;  a b c d : ↥Λ
      --> ⊢ G.lin (fun m => T m (s c) (s a) (s b) (s d)) (‖h • zp q‖ ^ 2) + G.lin (fun m => T m (s d) (s b) (s a) (s c)) (‖h • zp (-q)‖ ^ 2) = K (s c) (s a) (s b) (s d) + K (s d) (s b) (s a) (s c)
      obtain ⟨m, -, n, -, t, -, -, e⟩ := G.lin_convex (sq_nonneg ‖h • zp q‖)
      --> m n : ℕ;  t : ℝ;  e : ∀ (v : ℕ → ℝ), G.lin v (‖h • zp q‖ ^ 2) = (1 - t) * v m + t * v n
      simp only [map_neg, smul_neg, norm_neg, e]
      --> ⊢ (1 - t) * T m (s c) (s a) (s b) (s d) + t * T n (s c) (s a) (s b) (s d) + ((1 - t) * T m (s d) (s b) (s a) (s c) + t * T n (s d) (s b) (s a) (s c)) = …
      linear_combination (1 - t) * odd m (s a) (s b) (s c) (s d) + t * odd n (s a) (s b) (s c) (s d)
  --> l : 0 ≤ (CS Subtype.val fun a b c d => W (↑c - ↑a) * Γ a b c d) + ∑ a, ∑ c, (γ a a * (G.lin (fun m => T m (s c) (s a) (s c) (s a)) (‖h • zp (↑c - ↑a)‖ ^ 2) + W (↑c - ↑a) - (Q (s a) (s c) (s a) (s c) - Q (s a) (s c) (s c) (s a)) - (Q (s c) (s a) (s c) (s a) - Q (s c) (s a) (s a) (s c))) + Z * (Q (s a) (s c) (s a) (s c) - Q (s a) (s c) (s c) (s a)))
  have e1 (i j x) : G.lin (fun m => T m j i j i) x = G.lin (F i j) x + (Qd i j + Qd j i) := by simp only [Grid.lin, Grid.slope, hF, sub_sub_sub_cancel_right]; ring
  simp only [← hD, e1, show ∀ a b c d : ℝ, a + (b + c) + d - b - c = a + d by intros; ring, map_sub, smul_sub] at l
  --> l : 0 ≤ … + ∑ x, ∑ x_1, (γ x x * (G.lin (F (s x) (s x_1)) (‖h • zp ↑x_1 - h • zp ↑x‖ ^ 2) + W (↑x_1 - ↑x)) + Z * Qd (s x) (s x_1))
  have each (p : Λ) : Z * (if D.idx ‖h • zp p‖ < D.n then min (D.r (D.idx ‖h • zp p‖) ^ 2 / 2 - μ - A (D.idx ‖h • zp p‖)) 0 - B (D.idx ‖h • zp p‖) - 2 * δ else 0) +
      nu h * ∑ c : Λ, (γ p p * (G.lin (F (s p) (s c)) (‖h • zp c - h • zp p‖ ^ 2) + W (c - p)) + Z * Qd (s p) (s c)) ≤ (‖h • zp p‖ ^ 2 / 2 - μ + nu h * ∑ c : Λ, W (c - p)) * γ p p := by
    simp only [sum_add_distrib, ← mul_sum]
    --> ⊢ … + nu h * (γ p p * (∑ x, G.lin (F (s p) (s x)) (‖h • zp ↑x - h • zp ↑p‖ ^ 2) + ∑ x, W (↑x - ↑p)) + Z * ∑ i, Qd (s p) (s i)) ≤ (‖h • zp ↑p‖ ^ 2 / 2 - μ + nu h * ∑ x, W (↑x - ↑p)) * γ p p
    have g0 := r.n0 p; have g1 := r.n1 p
    --> g0 : 0 ≤ γ p p;  g1 : γ p p ≤ Z
    split_ifs with hu
    --> hu : D.idx ‖h • zp ↑p‖ < D.n  ⊢ Z * (… - 2 * δ) + … ≤ …
    · have m := (D.idx_eq hu (norm_nonneg _)).1 rfl
      --> m : D.r (D.idx ‖h • zp ↑p‖) ≤ ‖h • zp ↑p‖ ∧ ‖h • zp ↑p‖ < D.r (D.idx ‖h • zp ↑p‖ + 1)
      generalize D.idx ‖h • zp p‖ = u at *
      --> u : ℕ;  hu : u < D.n;  m : D.r u ≤ ‖h • zp ↑p‖ ∧ ‖h • zp ↑p‖ < D.r (u + 1)
      --> ⊢ Z * (min (D.r u ^ 2 / 2 - μ - A u) 0 - B u - 2 * δ) + … ≤ …
      obtain ⟨o1, o2, o3⟩ := ho u hu
      --> o1 : o u < E.n;  o2 : E.r (o u) ≤ D.r u;  o3 : D.r (u + 1) ≤ E.r (o u + 1)
      obtain ⟨a1, a2⟩ := a u (mem_range.2 hu) _ m
      --> a1 : nu h * ∑ c, G.lin (F (o u) (E.idx ‖h • zp ↑c‖)) (‖h • zp ↑c - h • zp ↑p‖ ^ 2) ≤ A u + δ
      --> a2 : nu h * ∑ c, Qd (o u) (E.idx ‖h • zp ↑c‖) ≤ B u + δ
      rw [show s p = o u from (E.idx_eq o1 (norm_nonneg _)).2 ⟨o2.trans m.1, m.2.trans_le o3⟩]
      --> ⊢ … + nu h * (γ p p * (∑ x, G.lin (F (o u) (s x)) (‖h • zp ↑x - h • zp ↑p‖ ^ 2) + ∑ x, W (↑x - ↑p)) + Z * ∑ i, Qd (o u) (s i)) ≤ …
      linarith [mul_le_mul_of_nonneg_left a1 g0, mul_le_mul_of_nonneg_left a2 (g0.trans g1), mul_le_mul_of_nonneg_left (pow_le_pow_left₀ (D.pos u) m.1 2) g0, mul_le_mul_of_nonneg_left g1 d0.le,
        mul_le_mul_of_nonneg_left (min_le_left (D.r u ^ 2 / 2 - μ - A u) 0) g0, mul_le_mul_of_nonneg_left (min_le_right (D.r u ^ 2 / 2 - μ - A u) 0) (sub_nonneg.2 g1)]
    --> hu : ¬D.idx ‖h • zp ↑p‖ < D.n
    --> ⊢ Z * 0 + nu h * (γ p p * (∑ x, G.lin (F (s p) (s x)) (‖h • zp ↑x - h • zp ↑p‖ ^ 2) + ∑ x, W (↑x - ↑p)) + Z * ∑ i, Qd (s p) (s i)) ≤ (‖h • zp ↑p‖ ^ 2 / 2 - μ + nu h * ∑ x, W (↑x - ↑p)) * γ p p
    · have big : E.r E.n ≤ ‖h • zp p‖ := top ▸ not_lt.1 fun l => by
        --> l : ‖h • zp ↑p‖ < D.r D.n  ⊢ False
        obtain ⟨m, hm, k⟩ := find_bin (e := D.r) (by simp [D.z]) l
        --> m : ℕ;  hm : m < D.n;  k : D.r m ≤ ‖h • zp ↑p‖ ∧ ‖h • zp ↑p‖ < D.r (m + 1)
        exact hu ((D.idx_eq hm (norm_nonneg _)).2 k ▸ hm)
      rw [show s p = E.n from (E.idx_le _).antisymm (le_of_forall_lt fun m hm => E.lt_idx.2 ⟨hm, (E.mono hm le_rfl).trans big⟩)]
      --> ⊢ Z * 0 + nu h * (γ p p * (∑ x, G.lin (F E.n (s x)) (‖h • zp ↑x - h • zp ↑p‖ ^ 2) + ∑ x, W (↑x - ↑p)) + Z * ∑ i, Qd E.n (s i)) ≤ …
      simp only [show ∀ j x, G.lin (F E.n j) x = 0 by simp [Grid.lin, Grid.slope, (z _ _).2.1], (z _ 0).2.2.2, sum_const_zero]
      --> ⊢ Z * 0 + nu h * (γ p p * (0 + ∑ x, W (↑x - ↑p)) + Z * 0) ≤ …
      linarith [mul_le_mul_of_nonneg_left (pow_le_pow_left₀ (E.pos _) big 2) g0, mul_le_mul_of_nonneg_left hμ g0]
  have tot := sum_le_sum (s := univ) fun p _ => each p
  --> tot : ∑ i, ((Z * if D.idx ‖h • zp ↑i‖ < D.n then min (D.r (D.idx ‖h • zp ↑i‖) ^ 2 / 2 - μ - A (D.idx ‖h • zp ↑i‖)) 0 - B (D.idx ‖h • zp ↑i‖) - 2 * δ else 0) + nu h * ∑ c, (γ i i * (G.lin (F (s i) (s c)) (‖h • zp ↑c - h • zp ↑i‖ ^ 2) + W (↑c - ↑i)) + Z * Qd (s i) (s c))) ≤ ∑ i, (‖h • zp ↑i‖ ^ 2 / 2 - μ + nu h * ∑ c, W (↑c - ↑i)) * γ i i
  rw [sum_add_distrib, ← mul_sum, ← mul_sum] at tot
  --> tot : (Z * ∑ i, …) + nu h * ∑ i, … ≤ …
  have b := (abs_le.1 (b ())).1
  --> b : -δ ≤ (nu h * ∑ c, if D.idx ‖h • zp ↑c‖ < D.n then min (D.r (D.idx ‖h • zp ↑c‖) ^ 2 / 2 - μ - A (D.idx ‖h • zp ↑c‖)) 0 - B (D.idx ‖h • zp ↑c‖) - 2 * δ else 0) - ∑ j ∈ range D.n, (D.r (j + 1) ^ 3 - D.r j ^ 3) * if j < D.n then min (D.r j ^ 2 / 2 - μ - A j) 0 - B j - 2 * δ else 0
  rw [sum_congr (s₁ := range D.n) rfl fun u hu => by rw [if_pos (mem_range.1 hu), mul_sub], sum_sub_distrib, ← sum_mul] at b
  --> b : -δ ≤ … - (∑ x ∈ range D.n, (D.r (x + 1) ^ 3 - D.r x ^ 3) * (min (D.r x ^ 2 / 2 - μ - A x) 0 - B x) - (∑ i ∈ range D.n, (D.r (i + 1) ^ 3 - D.r i ^ 3)) * (2 * δ))
  have fin {v x : ℝ} (l : v ≤ nu h * x) : v / nu h * Z ≤ Z * x := by rw [mul_comm]; /-> ⊢ Z * (v / nu h) ≤ Z * x -/ exact mul_le_mul_of_nonneg_left ((div_le_iff₀' n0).2 l) r.z0
  refine le_trans (fin ?_) (le_trans (le_sub_iff_add_le.2 tot) (by linarith [mul_nonneg n0.le l]))
  --> ⊢ … - ε ≤ nu h * ∑ i, if D.idx ‖h • zp ↑i‖ < D.n then min (D.r (D.idx ‖h • zp ↑i‖) ^ 2 / 2 - μ - A (D.idx ‖h • zp ↑i‖)) 0 - B (D.idx ‖h • zp ↑i‖) - 2 * δ else 0
  linarith

lemma gh_band {a b s : ℝ} (a0 : 0 < a) (ab : a ≤ b) (s0 : 0 < s) :
    2 / √π * ∫ t in a..b, gh t s = 4 * π / s * exp (-s / (4 * b ^ 2)) - 4 * π / s * exp (-s / (4 * a ^ 2)) := by
  rw [← intervalIntegral.integral_const_mul]
  --> ⊢ ∫ (x : ℝ) in a..b, 2 / √π * gh x s = 4 * π / s * rexp (-s / (4 * b ^ 2)) - 4 * π / s * rexp (-s / (4 * a ^ 2))
  exact intervalIntegral.integral_eq_sub_of_hasDerivAt (fun t ht => gh_deriv s0 (a0.trans_le (Set.uIcc_of_le ab ▸ ht).1)) ((gh_ii a0 ab s).const_mul _)
lemma gh_anti {t s u : ℝ} (t0 : 0 < t) (h : s ≤ u) : gh t u ≤ gh t s := by unfold gh; /-> ⊢ (√π / t) ^ 3 * rexp (-u / (4 * t ^ 2)) ≤ (√π / t) ^ 3 * rexp (-s / (4 * t ^ 2)) -/ gcongr

def erf (x : ℝ) : ℝ := … (left out)
lemma erf_le {x y : ℝ} (x0 : 0 ≤ x) (h : x ≤ y) : erf x ≤ erf y ∧ erf y ≤ 1 := by
  have i : Integrable fun t : ℝ => exp (-t ^ 2) := by simpa using integrable_exp_neg_mul_sq one_pos
  have e : 2 / √π * ∫ t in Set.Ioi 0, exp (-t ^ 2) = 1 := by have := integral_gaussian_Ioi 1; simp at this; rw [this]; /-> this : ∫ (x : ℝ) in Set.Ioi 0, rexp (-x ^ 2) = √π / 2  ⊢ 2 / √π * (√π / 2) = 1 -/ field_simp
  rw [← e, erf, erf, intervalIntegral.integral_of_le x0, intervalIntegral.integral_of_le (x0.trans h)]
  --> ⊢ 2 / √π * ∫ (x : ℝ) in Set.Ioc 0 x, rexp (-x ^ 2) ∂volume ≤ 2 / √π * ∫ (x : ℝ) in Set.Ioc 0 y, rexp (-x ^ 2) ∂volume ∧ 2 / √π * ∫ (x : ℝ) in Set.Ioc 0 y, rexp (-x ^ 2) ∂volume ≤ 2 / √π * ∫ (t : ℝ) in Set.Ioi 0, rexp (-t ^ 2)
  constructor <;> refine mul_le_mul_of_nonneg_left (setIntegral_mono_set i.integrableOn (ae_of_all _ fun _ => exp_nonneg _) (HasSubset.Subset.eventuallyLE ?_)) (by positivity)
  --> ⊢ Set.Ioc 0 x ⊆ Set.Ioc 0 y
  exacts [Set.Ioc_subset_Ioc_right h, Set.Ioc_subset_Ioi_self]

lemma Pot.below (P : Pot) {n : ℕ} {d : ℝ} (d0 : 0 < d) (n0 : 0 < P.n) (t0 : ∀ j < P.n, P.t 0 ≤ P.t j)
    (h : ∀ u < n, 0 ≤ (1 - erf (P.b * ((u + 1) * d))) / ((u + 1) * d) + ∑ j ∈ range P.n, P.c j * exp (-P.t j ^ 2 * (if 0 ≤ P.c j then (u + 1) * d else u * d) ^ 2))
    (k : 0 ≤ P.c 0 * exp (-P.t 0 ^ 2 * (n * d) ^ 2) + ∑ j ∈ range P.n, min (P.c j) 0 * exp (-P.t j ^ 2 * (n * d) ^ 2)) : P.Below := fun x x0 => by
  --> ⊢ (2 / √π * ∫ (t : ℝ) in 0..P.b, gs t x) - ∑ j ∈ range P.n, P.c j * gs (P.t j) x ≤ vc x
  have r0 := norm_pos_iff.2 x0
  --> r0 : 0 < ‖x‖
  unfold gs vc; generalize ‖x‖ = r at *
  --> r : ℝ;  r0 : 0 < r
  --> ⊢ (2 / √π * ∫ (t : ℝ) in 0..P.b, rexp (-t ^ 2 * r ^ 2)) - ∑ j ∈ range P.n, P.c j * rexp (-P.t j ^ 2 * r ^ 2) ≤ r⁻¹
  have e : 2 / √π * ∫ t in 0..P.b, exp (-t ^ 2 * r ^ 2) = erf (P.b * r) / r := by
    simp only [neg_mul, ← mul_pow]; rw [intervalIntegral.integral_comp_mul_right (fun t => exp (-t ^ 2)) r0.ne', erf]; simp; ring
  have b0 := P.a0.trans_le P.ab
  --> b0 : 0 < P.b
  suffices 0 ≤ (1 - erf (P.b * r)) / r + ∑ j ∈ range P.n, P.c j * exp (-P.t j ^ 2 * r ^ 2) by rw [e]; /-> this : 0 ≤ (1 - erf (P.b * r)) / r + ∑ j ∈ range P.n, P.c j * rexp (-P.t j ^ 2 * r ^ 2)  ⊢ erf (P.b * r) / r - ∑ j ∈ range P.n, P.c j * rexp (-P.t j ^ 2 * r ^ 2) ≤ r⁻¹ -/ linear_combination this
  rcases lt_or_ge r (n * d) with l | l
  --> l : r < ↑n * d
  · obtain ⟨u, hu, a, b⟩ := find_bin (e := fun u => u * d) (by simpa using r0.le) l
    --> u : ℕ;  hu : u < n;  a : ↑u * d ≤ r;  b : r < ↑(u + 1) * d
    push_cast at b
    --> b : r < (↑u + 1) * d
    have := erf_le (mul_pos b0 r0).le (mul_le_mul_of_nonneg_left b.le b0.le)
    --> this : erf (P.b * r) ≤ erf (P.b * ((↑u + 1) * d)) ∧ erf (P.b * ((↑u + 1) * d)) ≤ 1
    refine (h u hu).trans (add_le_add (div_le_div₀ (by linarith) (by linarith) r0 b.le) (sum_le_sum fun j _ => ?_))
    --> j : ℕ;  x✝ : j ∈ range P.n
    --> ⊢ P.c j * rexp (-P.t j ^ 2 * (if 0 ≤ P.c j then (↑u + 1) * d else ↑u * d) ^ 2) ≤ P.c j * rexp (-P.t j ^ 2 * r ^ 2)
    simp only [neg_mul]; split_ifs with c
    --> c : 0 ≤ P.c j
    --> ⊢ P.c j * rexp (-(P.t j ^ 2 * ((↑u + 1) * d) ^ 2)) ≤ P.c j * rexp (-(P.t j ^ 2 * r ^ 2))
    · gcongr
    --> c : ¬0 ≤ P.c j  ⊢ P.c j * rexp (-(P.t j ^ 2 * (↑u * d) ^ 2)) ≤ P.c j * rexp (-(P.t j ^ 2 * r ^ 2))
    · exact mul_le_mul_of_nonpos_left (by gcongr) (by linarith)
  --> l : ↑n * d ≤ r
  refine add_nonneg (div_nonneg (by linarith [(erf_le (mul_pos b0 r0).le le_rfl).2]) r0.le) ((mul_nonneg k (exp_nonneg (-P.t 0 ^ 2 * (r ^ 2 - (n * d) ^ 2)))).trans ?_)
  --> ⊢ (P.c 0 * rexp (-P.t 0 ^ 2 * (↑n * d) ^ 2) + ∑ j ∈ range P.n, min (P.c j) 0 * rexp (-P.t j ^ 2 * (↑n * d) ^ 2)) * rexp (-P.t 0 ^ 2 * (r ^ 2 - (↑n * d) ^ 2)) ≤ …
  refine le_trans ?_ (sum_add_distrib.symm.trans (sum_congr rfl fun j _ => show max (P.c j) 0 * exp (-P.t j ^ 2 * r ^ 2) + min (P.c j) 0 * exp (-P.t j ^ 2 * r ^ 2) = _ by
    rw [← add_mul, max_add_min, add_zero])).le
  --> ⊢ … ≤ ∑ x ∈ range P.n, max (P.c x) 0 * rexp (-P.t x ^ 2 * r ^ 2) + ∑ x ∈ range P.n, min (P.c x) 0 * rexp (-P.t x ^ 2 * r ^ 2)
  rw [add_mul, sum_mul]; simp only [mul_assoc, ← exp_add]
  --> ⊢ P.c 0 * rexp (-P.t 0 ^ 2 * (↑n * d) ^ 2 + -P.t 0 ^ 2 * (r ^ 2 - (↑n * d) ^ 2)) + ∑ x ∈ range P.n, min (P.c x) 0 * rexp (-P.t x ^ 2 * (↑n * d) ^ 2 + -P.t 0 ^ 2 * (r ^ 2 - (↑n * d) ^ 2)) ≤ …
  refine add_le_add (le_trans ?_ (single_le_sum (fun _ _ => by positivity) (mem_range.2 n0))) (sum_le_sum fun j hj => mul_le_mul_of_nonpos_left (exp_le_exp.2 ?_) (min_le_right _ _))
  --> ⊢ … ≤ max (P.c 0) 0 * rexp (-P.t 0 ^ 2 * r ^ 2)
  · rw [← mul_add, add_sub_cancel]; gcongr; /-> ⊢ P.c 0 ≤ max (P.c 0) 0 -/ simp
  --> j : ℕ;  hj : j ∈ range P.n
  --> ⊢ -P.t j ^ 2 * r ^ 2 ≤ -P.t j ^ 2 * (↑n * d) ^ 2 + -P.t 0 ^ 2 * (r ^ 2 - (↑n * d) ^ 2)
  · nlinarith [pow_le_pow_left₀ (P.a0.le.trans (P.mem 0 n0).1) (t0 j (mem_range.1 hj)) 2, pow_le_pow_left₀ (by positivity) l 2]

lemma Pot.hat (P : Pot) {a s b : ℝ} (s0 : 0 < s) (l : a ≤ s) (u : s ≤ b) : 4 * π / b * exp (-b / (4 * P.b ^ 2)) - 4 * π / b * exp (-b / (4 * P.a ^ 2)) -
    ∑ j ∈ range P.n, P.c j * gh (P.t j) (if 0 ≤ P.c j then a else b) ≤ P.L (gh · s) := by
  rw [← gh_band P.a0 P.ab (s0.trans_le u)]
  --> ⊢ (2 / √π * ∫ (t : ℝ) in P.a..P.b, gh t b) - … ≤ P.L fun x => gh x s
  refine sub_le_sub (mul_le_mul_of_nonneg_left (intervalIntegral.integral_mono_on P.ab (gh_ii P.a0 P.ab _) (gh_ii P.a0 P.ab _)
    fun t ht => gh_anti (P.a0.trans_le ht.1) u) (by positivity)) (sum_le_sum fun j hj => ?_)
  --> j : ℕ;  hj : j ∈ range P.n
  --> ⊢ P.c j * (fun x => gh x s) (P.t j) ≤ P.c j * gh (P.t j) (if 0 ≤ P.c j then a else b)
  have t0 := P.a0.trans_le (P.mem j (mem_range.1 hj)).1
  --> t0 : 0 < P.t j
  split_ifs with c
  --> c : 0 ≤ P.c j  ⊢ P.c j * (fun x => gh x s) (P.t j) ≤ P.c j * gh (P.t j) a
  exacts [mul_le_mul_of_nonneg_left (gh_anti t0 l) c, mul_le_mul_of_nonpos_left (gh_anti t0 u) (by linarith)]

lemma Pot.tail (P : Pot) {c u s : ℝ} (u0 : 0 < u) (l : u ≤ s) (ac : P.a ≤ c) (cb : c ≤ P.b) (tc : ∀ j < P.n, P.t j ≤ c)
    (h : ∑ j ∈ range P.n, max (P.c j) 0 * gh (P.t j) u ≤ 4 * π / u * exp (-u / (4 * P.b ^ 2)) - 4 * π / u * exp (-u / (4 * c ^ 2))) : 0 ≤ P.L (gh · s) := by
  have c0 := P.a0.trans_le ac
  --> c0 : 0 < c
  have e (t) : gh t s = gh t u * exp (-((s - u) / (4 * t ^ 2))) := by simp only [gh, mul_assoc, ← exp_add]; congr 2; /-> ⊢ -s / (4 * t ^ 2) = -u / (4 * t ^ 2) + -((s - u) / (4 * t ^ 2)) -/ ring
  have su := sub_nonneg.2 l
  --> su : 0 ≤ s - u
  replace h := mul_le_mul_of_nonneg_right h (exp_nonneg (-((s - u) / (4 * c ^ 2))))
  --> h : (∑ j ∈ range P.n, max (P.c j) 0 * gh (P.t j) u) * rexp (-((s - u) / (4 * c ^ 2))) ≤ (… - 4 * π / u * rexp (-u / (4 * c ^ 2))) * rexp (-((s - u) / (4 * c ^ 2)))
  rw [← gh_band c0 cb u0, sum_mul, mul_assoc, ← intervalIntegral.integral_mul_const] at h
  --> h : ∑ i ∈ range P.n, max (P.c i) 0 * gh (P.t i) u * rexp (-((s - u) / (4 * c ^ 2))) ≤ 2 / √π * ∫ (x : ℝ) in c..P.b, gh x u * rexp (-((s - u) / (4 * c ^ 2)))
  refine sub_nonneg.2 (le_trans (sum_le_sum fun j hj => ?_) (h.trans (mul_le_mul_of_nonneg_left ?_ (by positivity))))
  --> j : ℕ;  hj : j ∈ range P.n
  --> ⊢ P.c j * (fun x => gh x s) (P.t j) ≤ max (P.c j) 0 * gh (P.t j) u * rexp (-((s - u) / (4 * c ^ 2)))
  · rw [mem_range] at hj
    --> hj : j < P.n
    have t0 := P.a0.trans_le (P.mem j hj).1; have := gh_pos t0 u; have := tc j hj
    --> t0 : 0 < P.t j;  this✝ : 0 < gh (P.t j) u;  this : P.t j ≤ c
    simp only [e, ← mul_assoc]; gcongr; /-> ⊢ P.c j ≤ max (P.c j) 0 -/ simp
  --> ⊢ ∫ (x : ℝ) in c..P.b, gh x u * rexp (-((s - u) / (4 * c ^ 2))) ≤ ∫ (t : ℝ) in P.a..P.b, (fun x => gh x s) t
  rw [← intervalIntegral.integral_add_adjacent_intervals (gh_ii P.a0 ac s) (gh_ii c0 cb s)]
  --> ⊢ … ≤ (∫ (x : ℝ) in P.a..c, gh x s) + ∫ (x : ℝ) in c..P.b, gh x s
  refine le_add_of_nonneg_of_le (intervalIntegral.integral_nonneg ac fun t ht => (gh_pos (P.a0.trans_le ht.1) _).le)
    (intervalIntegral.integral_mono_on cb ((gh_ii c0 cb u).mul_const _) (gh_ii c0 cb s) fun t ht => ?_)
  --> t : ℝ;  ht : t ∈ Set.Icc c P.b  ⊢ gh t u * rexp (-((s - u) / (4 * c ^ 2))) ≤ gh t s
  have := gh_pos (c0.trans_le ht.1) u
  --> this : 0 < gh t u
  rw [e]; gcongr; /-> ⊢ c ≤ t -/ exact ht.1

end Gas
end

/-! Filling the thin frame between two cubes costs nothing per electron. -/
noncomputable section
namespace Gas
open MeasureTheory Real Filter Finset
open scoped RealInnerProductSpace

def Loc (B R : ℝ) (f : Ch) : Prop := (∀ x, |f x| ≤ B) ∧ ∀ x, f x ≠ 0 → ‖x‖ ≤ R
variable {B R : ℝ} {f : Ch}
lemma ballCh_nonneg (R x) : 0 ≤ ballCh R x := by rw [ballCh_apply]; /-> ⊢ 0 ≤ if ‖x‖ ≤ R then 1 else 0 -/ positivity
lemma mass_ballCh (R) : 0 ≤ mass (ballCh R) := integral_nonneg (ballCh_nonneg R)
lemma Loc.le (h : Loc B R f) (x) : |f x| ≤ B * ballCh R x := by
  rw [ballCh_apply]; split_ifs with k
  --> k : ‖x‖ ≤ R  ⊢ |↑f x| ≤ B * 1
  · simpa using h.1 x
  --> k : ¬‖x‖ ≤ R  ⊢ |↑f x| ≤ B * 0
  · simpa using not_imp_comm.1 (h.2 x) k
lemma Loc.test (h : Loc B R f) {u : Space → ℝ} {M : ℝ} (k : ∀ y, ‖y‖ ≤ R → |u y| ≤ M) : |∫ y, f y * u y| ≤ B * mass (ballCh R) * M := by
  rw [mass_eq, ← integral_const_mul, ← integral_mul_const]
  --> ⊢ |∫ (y : Space), ↑f y * u y| ≤ ∫ (a : Space), B * ↑(ballCh R) a * M
  refine norm_integral_le_of_norm_le (f := fun y => f y * u y) (((ballCh R).int.const_mul _).mul_const _) (ae_of_all _ fun y => ?_)
  --> y : Space  ⊢ ‖↑f y * u y‖ ≤ B * ↑(ballCh R) y * M
  rw [Real.norm_eq_abs, abs_mul]
  --> ⊢ |↑f y| * |u y| ≤ B * ↑(ballCh R) y * M
  by_cases hy : ‖y‖ ≤ R
  --> hy : ‖y‖ ≤ R
  · exact mul_le_mul (h.le y) (k y hy) (abs_nonneg _) ((abs_nonneg _).trans (h.le y))
  --> hy : ¬‖y‖ ≤ R
  · simp [ballCh_apply, hy, not_imp_comm.1 (h.2 y) hy]

lemma pot_decay (B0 : 0 ≤ B) (R1 : 1 ≤ R) (n : ℕ) : ∃ C, 0 ≤ C ∧ ∀ f, Loc B R f →
    (∀ x : Space, 2 * R ≤ ‖x‖ → ∃ p : Space → ℝ, Continuous p ∧ ∫ y, f y * p y = 0 ∧ ∀ y, ‖y‖ ≤ R → |vc (x - y) - p y| ≤ 3 * R ^ 2 / ‖x‖ ^ n) →
    ∀ x, |pot vc f x| ≤ C * dw x ^ n := by
  obtain ⟨A, a⟩ := (vc_ker.bm (ballCh R)).2
  --> A : ℝ;  a : ∀ (x : Space), |pot vc (ballCh R) x| ≤ A
  have A0 : 0 ≤ A := (abs_nonneg _).trans (a 0)
  have := mass_ballCh R
  --> this : 0 ≤ mass (ballCh R)
  refine ⟨B * A * (1 + 2 * R) ^ n + B * mass (ballCh R) * (3 * R ^ 2 * 2 ^ n), by positivity, fun f h k x => ?_⟩
  --> f : Ch;  h : Loc B R f
  --> k : ∀ (x : Space), 2 * R ≤ ‖x‖ → ∃ p, Continuous p ∧ ∫ (y : Space), ↑f y * p y = 0 ∧ ∀ (y : Space), ‖y‖ ≤ R → |vc (x - y) - p y| ≤ 3 * R ^ 2 / ‖x‖ ^ n
  --> x : Space
  --> ⊢ |pot vc f x| ≤ (B * A * (1 + 2 * R) ^ n + B * mass (ballCh R) * (3 * R ^ 2 * 2 ^ n)) * dw x ^ n
  have := dw_pos x
  --> this : 0 < dw x
  rw [add_mul]
  --> ⊢ |pot vc f x| ≤ B * A * (1 + 2 * R) ^ n * dw x ^ n + B * mass (ballCh R) * (3 * R ^ 2 * 2 ^ n) * dw x ^ n
  rcases le_total (2 * R) ‖x‖ with l | l
  --> l : 2 * R ≤ ‖x‖
  · obtain ⟨p, p1, p2, p3⟩ := k x l
    --> p : Space → ℝ;  p1 : Continuous p;  p2 : ∫ (y : Space), ↑f y * p y = 0
    --> p3 : ∀ (y : Space), ‖y‖ ≤ R → |vc (x - y) - p y| ≤ 3 * R ^ 2 / ‖x‖ ^ n
    have t := h.test p3
    --> t : |∫ (y : Space), ↑f y * (vc (x - y) - p y)| ≤ B * mass (ballCh R) * (3 * R ^ 2 / ‖x‖ ^ n)
    simp only [mul_sub] at t
    --> t : |∫ (y : Space), ↑f y * vc (x - y) - ↑f y * p y| ≤ B * mass (ballCh R) * (3 * R ^ 2 / ‖x‖ ^ n)
    rw [integral_sub (vc_ker.int f x) (f.intc p1), p2, sub_zero] at t
    --> t : |∫ (a : Space), ↑f a * vc (x - a)| ≤ B * mass (ballCh R) * (3 * R ^ 2 / ‖x‖ ^ n)
    refine le_add_of_nonneg_of_le (by positivity) (t.trans ?_)
    --> ⊢ B * mass (ballCh R) * (3 * R ^ 2 / ‖x‖ ^ n) ≤ B * mass (ballCh R) * (3 * R ^ 2 * 2 ^ n) * dw x ^ n
    rw [mul_assoc (B * _), mul_assoc (3 * _), ← mul_pow, div_eq_mul_inv, ← inv_pow]; gcongr
    --> ⊢ ‖x‖⁻¹ ≤ 2 * dw x
    rw [dw, ← div_eq_mul_inv, inv_eq_one_div, div_le_div_iff₀] <;> linarith
  --> l : ‖x‖ ≤ 2 * R
  · have t : |pot vc f x| ≤ ∫ y, B * (ballCh R y * vc (x - y)) :=
      norm_integral_le_of_norm_le (f := fun y => f y * vc (x - y)) ((vc_ker.int _ x).const_mul B) (ae_of_all _ fun y => by
        --> y : Space  ⊢ ‖↑f y * vc (x - y)‖ ≤ B * (↑(ballCh R) y * vc (x - y))
        rw [norm_mul, norm_of_nonneg (vc_nonneg _), ← mul_assoc]; /-> ⊢ ‖↑f y‖ * vc (x - y) ≤ B * ↑(ballCh R) y * vc (x - y) -/ exact mul_le_mul_of_nonneg_right (h.le y) (vc_nonneg _))
    rw [integral_const_mul] at t
    --> t : |pot vc f x| ≤ B * ∫ (a : Space), ↑(ballCh R) a * vc (x - a)
    refine le_add_of_le_of_nonneg ((t.trans (mul_le_mul_of_nonneg_left ((le_abs_self _).trans (a x)) B0)).trans ?_) (by positivity)
    --> ⊢ B * A ≤ B * A * (1 + 2 * R) ^ n * dw x ^ n
    rw [mul_assoc (B * A), ← mul_pow]
    --> ⊢ B * A ≤ B * A * ((1 + 2 * R) * dw x) ^ n
    exact le_mul_of_one_le_right (by positivity) (one_le_pow₀ (by simpa [dw] using dw_near (u := 0) (v := x) (r := 2 * R) (by simpa)))

lemma pot_mono (B0 : 0 ≤ B) (R1 : 1 ≤ R) : ∃ C, 0 ≤ C ∧ ∀ f, Loc B R f → mass f = 0 → ∀ x, |pot vc f x| ≤ C * dw x ^ 2 := by
  obtain ⟨C, C0, h⟩ := pot_decay B0 R1 2
  --> C : ℝ;  C0 : 0 ≤ C
  --> h : ∀ (f : Ch), Loc B R f → (∀ (x : Space), 2 * R ≤ ‖x‖ → ∃ p, Continuous p ∧ ∫ (y : Space), ↑f y * p y = 0 ∧ ∀ (y : Space), ‖y‖ ≤ R → |vc (x - y) - p y| ≤ 3 * R ^ 2 / ‖x‖ ^ 2) → ∀ (x : Space), |pot vc f x| ≤ C * dw x ^ 2
  refine ⟨C, C0, fun f l m => h f l fun x hx => ⟨fun _ => vc x, continuous_const, by rw [integral_mul_const, ← mass_eq, m, zero_mul], fun y hy => ?_⟩⟩
  --> f : Ch;  l : Loc B R f;  m : mass f = 0;  x : Space;  hx : 2 * R ≤ ‖x‖;  y : Space;  hy : ‖y‖ ≤ R
  --> ⊢ |vc (x - y) - (fun x_1 => vc x) y| ≤ 3 * R ^ 2 / ‖x‖ ^ 2
  have d : |‖x‖ - ‖x - y‖| ≤ R := (abs_norm_sub_norm_le _ _).trans (by simpa)
  have := abs_le.1 d
  --> this : -R ≤ ‖x‖ - ‖x - y‖ ∧ ‖x‖ - ‖x - y‖ ≤ R
  have a0 : 0 < ‖x‖ := by linarith
  have b0 : 0 < ‖x - y‖ := by linarith
  simp only [vc]
  --> ⊢ |‖x - y‖⁻¹ - ‖x‖⁻¹| ≤ 3 * R ^ 2 / ‖x‖ ^ 2
  rw [inv_sub_inv b0.ne' a0.ne', abs_div, abs_of_pos (mul_pos b0 a0)]
  --> ⊢ |‖x‖ - ‖x - y‖| / (‖x - y‖ * ‖x‖) ≤ 3 * R ^ 2 / ‖x‖ ^ 2
  calc _ ≤ R ^ 2 / (‖x‖ / 3 * ‖x‖) := by gcongr <;> nlinarith
    _ = _ := by field_simp

lemma pot_dip (m : mass f = 0) (dip : ∀ x, ∫ y, f y * ⟪x, y⟫ = 0) : ∃ C, 0 ≤ C ∧ ∀ x, |pot vc f x| ≤ C * dw x ^ 3 := by
  obtain ⟨B, R, B0, R1, l⟩ := f.dom
  --> B R : ℝ;  B0 : 0 ≤ B;  R1 : 1 ≤ R
  --> l : (∀ (x : Space), |↑f x| ≤ B) ∧ ∀ (x : Space), ↑f x ≠ 0 → ‖x‖ ≤ R
  obtain ⟨C, C0, h⟩ := pot_decay B0 R1 3
  --> C : ℝ;  C0 : 0 ≤ C
  --> h : ∀ (f : Ch), Loc B R f → (∀ (x : Space), 2 * R ≤ ‖x‖ → ∃ p, Continuous p ∧ ∫ (y : Space), ↑f y * p y = 0 ∧ ∀ (y : Space), ‖y‖ ≤ R → |vc (x - y) - p y| ≤ 3 * R ^ 2 / ‖x‖ ^ 3) → ∀ (x : Space), |pot vc f x| ≤ C * dw x ^ 3
  refine ⟨C, C0, h f l fun x hx => ⟨fun y => vc x + ⟪x, y⟫ / ‖x‖ ^ 3, by fun_prop, ?_, fun y hy => ?_⟩⟩
  --> x : Space;  hx : 2 * R ≤ ‖x‖  ⊢ ∫ (y : Space), ↑f y * (fun y => vc x + ⟪x, y⟫ / ‖x‖ ^ 3) y = 0
  · simp only [mul_add, ← mul_div_assoc]
    --> ⊢ ∫ (y : Space), ↑f y * vc x + ↑f y * ⟪x, y⟫ / ‖x‖ ^ 3 = 0
    rw [integral_add (f.int.mul_const _) ((f.intc (by fun_prop)).div_const _), integral_div, dip, integral_mul_const, ← mass_eq, m]; /-> ⊢ 0 * vc x + 0 / ‖x‖ ^ 3 = 0 -/ simp
  --> x : Space;  hx : 2 * R ≤ ‖x‖;  y : Space;  hy : ‖y‖ ≤ R
  --> ⊢ |vc (x - y) - (fun y => vc x + ⟪x, y⟫ / ‖x‖ ^ 3) y| ≤ 3 * R ^ 2 / ‖x‖ ^ 3
  have d := abs_le.1 ((abs_norm_sub_norm_le x (x - y)).trans (by simpa using hy))
  --> d : -R ≤ ‖x‖ - ‖x - y‖ ∧ ‖x‖ - ‖x - y‖ ≤ R
  have a0 : 0 < ‖x‖ := by linarith
  have b0 : 0 < ‖x - y‖ := by linarith
  have e : vc (x - y) - (vc x + ⟪x, y⟫ / ‖x‖ ^ 3) = ((‖x‖ - ‖x - y‖) ^ 2 * (‖x‖ / ‖x - y‖ + 1 / 2) - ‖y‖ ^ 2 / 2) / ‖x‖ ^ 3 := by
    rw [show ⟪x, y⟫ = (‖x‖ ^ 2 + ‖y‖ ^ 2 - ‖x - y‖ ^ 2) / 2 by linarith [norm_sub_sq_real x y]]
    --> ⊢ vc (x - y) - (vc x + (‖x‖ ^ 2 + ‖y‖ ^ 2 - ‖x - y‖ ^ 2) / 2 / ‖x‖ ^ 3) = …
    simp only [vc]; field_simp; /-> ⊢ ‖x‖ ^ 3 * 2 - ‖x - y‖ * (‖x‖ ^ 2 * 2 + (‖x‖ ^ 2 + ‖y‖ ^ 2 - ‖x - y‖ ^ 2)) = (‖x‖ - ‖x - y‖) ^ 2 * (‖x‖ * 2 + ‖x - y‖) - ‖x - y‖ * ‖y‖ ^ 2 -/ ring
  simp only [e]
  --> ⊢ |((‖x‖ - ‖x - y‖) ^ 2 * (‖x‖ / ‖x - y‖ + 1 / 2) - ‖y‖ ^ 2 / 2) / ‖x‖ ^ 3| ≤ 3 * R ^ 2 / ‖x‖ ^ 3
  rw [abs_div, abs_of_pos (pow_pos a0 3)]; gcongr
  --> ⊢ |(‖x‖ - ‖x - y‖) ^ 2 * (‖x‖ / ‖x - y‖ + 1 / 2) - ‖y‖ ^ 2 / 2| ≤ 3 * R ^ 2
  have q1 : ‖x‖ / ‖x - y‖ ≤ 2 := by rw [div_le_iff₀ b0]; /-> ⊢ ‖x‖ ≤ 2 * ‖x - y‖ -/ linarith
  have q0 := div_pos a0 b0
  --> q0 : 0 < ‖x‖ / ‖x - y‖
  have := sq_le_sq' d.1 d.2
  --> this : (‖x‖ - ‖x - y‖) ^ 2 ≤ R ^ 2
  rw [abs_le]; /-> ⊢ -(3 * R ^ 2) ≤ … ∧ (‖x‖ - ‖x - y‖) ^ 2 * (‖x‖ / ‖x - y‖ + 1 / 2) - ‖y‖ ^ 2 / 2 ≤ 3 * R ^ 2 -/ constructor <;> nlinarith [sq_nonneg (‖x‖ - ‖x - y‖), pow_le_pow_left₀ (norm_nonneg _) hy 2, sq_nonneg ‖y‖]

def np (j : Fin 3 → ℕ) : Space := WithLp.toLp 2 fun k => (j k : ℝ)
@[simp] lemma np_apply (j k) : np j k = j k := rfl
lemma mem_cell {a : ℝ} (a0 : 0 < a) {j x} : x ∈ cube (a • np j) a ↔ ∀ k, 0 ≤ x k ∧ ⌊x k / a⌋₊ = j k := by
  refine forall_congr' fun k => ?_
  --> k : Fin 3
  --> ⊢ (a • np j).ofLp k ≤ x.ofLp k ∧ x.ofLp k < (a • np j).ofLp k + a ↔ 0 ≤ x.ofLp k ∧ ⌊x.ofLp k / a⌋₊ = j k
  simp only [PiLp.smul_apply, np_apply, smul_eq_mul]
  --> ⊢ a * ↑(j k) ≤ x.ofLp k ∧ x.ofLp k < a * ↑(j k) + a ↔ 0 ≤ x.ofLp k ∧ ⌊x.ofLp k / a⌋₊ = j k
  by_cases h : 0 ≤ x k
  --> h : 0 ≤ x.ofLp k
  · rw [Nat.floor_eq_iff (by positivity), le_div_iff₀' a0, div_lt_iff₀' a0]; /-> ⊢ … ↔ 0 ≤ x.ofLp k ∧ a * ↑(j k) ≤ x.ofLp k ∧ x.ofLp k < a * (↑(j k) + 1) -/ simp [h, mul_add]
  --> h : ¬0 ≤ x.ofLp k
  · exact iff_of_false (fun l => h (le_trans (by positivity) l.1)) (by simp [h])
lemma cell_disj {a : ℝ} (a0 : 0 < a) {i j x} (h : x ∈ cube (a • np i) a) (k : x ∈ cube (a • np j) a) : i = j :=
  funext fun l => ((mem_cell a0).1 h l).2.symm.trans ((mem_cell a0).1 k l).2
lemma unit_disj {i j x} (h : x ∈ cube (np i) 1) (k : x ∈ cube (np j) 1) : i = j :=
  cell_disj one_pos (x := x) (by simpa) (by simpa)

lemma lattice_sum : ∃ C, 0 ≤ C ∧ ∀ (S : Finset (Fin 3 → ℕ)) (x : Space), ∑ j ∈ S, √(dw (x - np j)) ^ 7 ≤ C := by
  have I : Integrable fun u => √(dw u) ^ 7 := by
    refine (integrable_one_add_norm (E := Space) (μ := volume) (r := 7 / 2) (by simp; norm_num)).congr (ae_of_all _ fun u => ?_)
    --> u : Space  ⊢ (fun x => (1 + ‖x‖) ^ (-(7 / 2))) u = (fun u => √(dw u) ^ 7) u
    simp only [dw]; rw [rpow_neg (by positivity), rpow_div_two_eq_sqrt _ (by positivity)]; /-> ⊢ (√(1 + ‖u‖) ^ 7)⁻¹ = √(1 + ‖u‖)⁻¹ ^ 7 -/ simp
  refine ⟨∫ u, √(1 + 2) ^ 7 * √(dw u) ^ 7, by positivity, fun S x => ?_⟩
  --> S : Finset (Fin 3 → ℕ);  x : Space
  --> ⊢ ∑ j ∈ S, √(dw (x - np j)) ^ 7 ≤ ∫ (u : Space), √(1 + 2) ^ 7 * √(dw u) ^ 7
  have I := (I.const_mul (√(1 + 2) ^ 7)).comp_sub_left x
  --> I : Integrable (fun t => √(1 + 2) ^ 7 * √(dw (x - t)) ^ 7) volume
  rw [← integral_sub_left_eq_self _ _ x]
  --> ⊢ ∑ j ∈ S, √(dw (x - np j)) ^ 7 ≤ ∫ (x_1 : Space), √(1 + 2) ^ 7 * √(dw (x - x_1)) ^ 7 ∂volume
  refine le_trans ?_ (setIntegral_le_integral (s := ⋃ j ∈ S, cube (np j) 1) I (ae_of_all _ fun _ => by positivity))
  --> ⊢ ∑ j ∈ S, √(dw (x - np j)) ^ 7 ≤ ∫ (x_1 : Space) in ⋃ j ∈ S, cube (np j) 1, √(1 + 2) ^ 7 * √(dw (x - x_1)) ^ 7 ∂volume
  rw [integral_biUnion_finset _ (fun _ _ => cube_meas _ _) (fun i _ j _ n => Set.disjoint_left.2 fun x a b => n (unit_disj a b)) fun _ _ => I.integrableOn]
  --> ⊢ ∑ j ∈ S, √(dw (x - np j)) ^ 7 ≤ ∑ i ∈ S, ∫ (x_1 : Space) in cube (np i) 1, √(1 + 2) ^ 7 * √(dw (x - x_1)) ^ 7 ∂volume
  refine sum_le_sum fun j _ => le_trans (by simp [Measure.real, cube_vol]) (setIntegral_ge_of_const_le_real (c := √(dw (x - np j)) ^ 7) (cube_meas _ _) (by simp [cube_vol]) (fun y hy => ?_) I.integrableOn)
  --> j : Fin 3 → ℕ;  x✝ : j ∈ S;  y : Space;  hy : y ∈ cube (np j) 1
  --> ⊢ √(dw (x - np j)) ^ 7 ≤ √(1 + 2) ^ 7 * √(dw (x - y)) ^ 7
  rw [← mul_pow, ← sqrt_mul (by norm_num)]; gcongr
  --> ⊢ dw (x - np j) ≤ (1 + 2) * dw (x - y)
  exact dw_near (by simpa using cube_norm hy)

lemma neutral_sum (B0 : 0 ≤ B) (R1 : 1 ≤ R) {ε : ℝ} (e0 : 0 < ε) : ∀ᶠ L : ℝ in atTop, ∀ (S : Finset (Fin 3 → ℕ)) (f : S → Ch),
    S.card ≤ 6 * L ^ 2 → (∀ j, Loc B R (f j) ∧ mass (f j) = 0) → ‖∑ j, tr (np j.1) (f j)‖ ^ 2 ≤ ε * L ^ 3 := by
  obtain ⟨C, C0, h⟩ := pot_mono B0 R1
  --> C : ℝ;  C0 : 0 ≤ C
  --> h : ∀ (f : Ch), Loc B R f → mass f = 0 → ∀ (x : Space), |pot vc f x| ≤ C * dw x ^ 2
  obtain ⟨A, A0, a⟩ := lattice_sum
  --> A : ℝ;  A0 : 0 ≤ A;  a : ∀ (S : Finset (Fin 3 → ℕ)) (x : Space), ∑ j ∈ S, √(dw (x - np j)) ^ 7 ≤ A
  have := mass_ballCh R
  --> this : 0 ≤ mass (ballCh R)
  set D := B * mass (ballCh R) * C * (1 + R) ^ 2
  obtain ⟨δ, d0, d1⟩ := exists_pos_mul_lt e0 (6 * D * (A + 6))
  --> δ : ℝ;  d0 : 0 < δ;  d1 : 6 * D * (A + 6) * δ < ε
  filter_upwards [eventually_gt_atTop 0, eventually_ge_atTop (1 / δ ^ 7)] with L L0 L1 S f hS hf
  --> L : ℝ;  L0 : 0 < L;  L1 : 1 / δ ^ 7 ≤ L;  S : Finset (Fin 3 → ℕ);  f : ↥S → Ch
  --> hS : ↑(#S) ≤ 6 * L ^ 2;  hf : ∀ (j : ↥S), Loc B R (f j) ∧ mass (f j) = 0
  rw [div_le_iff₀ (by positivity)] at L1
  --> L1 : 1 ≤ L * δ ^ 7
  have key (u : ℝ) (u0 : 0 ≤ u) : (u ^ 2) ^ 2 ≤ δ * L * u ^ 7 + δ / L := by
    rcases le_total 1 (δ * L * u ^ 3) with l | l
    --> l : 1 ≤ δ * L * u ^ 3
    · exact le_add_of_le_of_nonneg (by nlinarith [pow_nonneg u0 4]) (by positivity)
    --> l : δ * L * u ^ 3 ≤ 1
    have : u ≤ δ ^ 2 := le_of_pow_le_pow_left₀ three_ne_zero (by positivity) (le_of_mul_le_mul_left (a := δ * L) (by linarith) (by positivity))
    exact le_add_of_nonneg_of_le (by positivity) ((le_div_iff₀ L0).2 (le_of_mul_le_mul_left (by nlinarith [mul_le_mul_of_nonneg_left l u0]) d0))
  have pr (i j : S) : ⟪tr (np i.1) (f i), tr (np j.1) (f j)⟫ ≤ D * (δ * L * √(dw (np i.1 - np j.1)) ^ 7 + δ / L) := by
    have := (hf i).1.test (u := fun y => pot vc (f j) (np i.1 + y - np j.1)) (M := C * ((1 + R) * dw (np i.1 - np j.1)) ^ 2) fun y hy =>
      (h _ (hf j).1 (hf j).2 _).trans (by gcongr; exact (dw_pos _).le; /-> y : Space;  hy : ‖y‖ ≤ R  ⊢ dw (np ↑i + y - np ↑j) ≤ (1 + R) * dw (np ↑i - np ↑j) -/ exact dw_near (by simpa))
    --> this : |∫ (y : Space), ↑(f i) y * pot vc (f j) (np ↑i + y - np ↑j)| ≤ B * mass (ballCh R) * (C * ((1 + R) * dw (np ↑i - np ↑j)) ^ 2)
    refine le_trans ?_ (mul_le_mul_of_nonneg_left (key _ (sqrt_nonneg _)) (by positivity))
    --> ⊢ ⟪(tr (np ↑i)) (f i), (tr (np ↑j)) (f j)⟫ ≤ D * (√(dw (np ↑i - np ↑j)) ^ 2) ^ 2
    simp only [inner_eq, DK, pot, integral_aff _ one_ne_zero, one_smul, sub_sub, sq_sqrt (dw_pos _).le] at this ⊢
    --> this : |∫ (y : Space), ↑(f i) y * ∫ (y_1 : Space), ↑(f j) y_1 * vc (np ↑i + y - (np ↑j + y_1))| ≤ …
    --> ⊢ ∫ (x : Space), ↑(f i) x * ∫ (x_1 : Space), ↑(f j) x_1 * vc (np ↑i + x - (np ↑j + x_1)) ≤ D * dw (np ↑i - np ↑j) ^ 2
    exact (le_abs_self _).trans (this.trans_eq (by ring))
  rw [← real_inner_self_eq_norm_sq, sum_inner]
  --> ⊢ ∑ i, ⟪(tr (np ↑i)) (f i), ∑ j, (tr (np ↑j)) (f j)⟫ ≤ ε * L ^ 3
  refine (sum_le_card_nsmul _ _ (D * (δ * L * A + 6 * L ^ 2 * (δ / L))) fun i _ => ?_).trans ?_
  --> i : ↥S;  x✝ : i ∈ univ
  --> ⊢ ⟪(tr (np ↑i)) (f i), ∑ j, (tr (np ↑j)) (f j)⟫ ≤ D * (δ * L * A + 6 * L ^ 2 * (δ / L))
  · rw [inner_sum]
    --> ⊢ ∑ i_1, ⟪(tr (np ↑i)) (f i), (tr (np ↑i_1)) (f i_1)⟫ ≤ D * (δ * L * A + 6 * L ^ 2 * (δ / L))
    refine (sum_le_sum fun j _ => pr i j).trans ?_
    --> ⊢ ∑ i_1, D * (δ * L * √(dw (np ↑i - np ↑i_1)) ^ 7 + δ / L) ≤ D * (δ * L * A + 6 * L ^ 2 * (δ / L))
    rw [← mul_sum, sum_add_distrib, ← mul_sum, sum_coe_sort S fun j => √(dw (np i.1 - np j)) ^ 7, sum_const, nsmul_eq_mul, card_univ, Fintype.card_coe]
    --> ⊢ D * (δ * L * ∑ i_1 ∈ S, √(dw (np ↑i - np i_1)) ^ 7 + ↑(#S) * (δ / L)) ≤ D * (δ * L * A + 6 * L ^ 2 * (δ / L))
    gcongr; /-> ⊢ ∑ i_1 ∈ S, √(dw (np ↑i - np i_1)) ^ 7 ≤ A -/ exact a _ _
  --> ⊢ #univ • (D * (δ * L * A + 6 * L ^ 2 * (δ / L))) ≤ ε * L ^ 3
  · rw [nsmul_eq_mul, card_univ, Fintype.card_coe]
    --> ⊢ ↑(#S) * (D * (δ * L * A + 6 * L ^ 2 * (δ / L))) ≤ ε * L ^ 3
    grw [hS, ← d1]; apply le_of_eq; /-> ⊢ 6 * L ^ 2 * (D * (δ * L * A + 6 * L ^ 2 * (δ / L))) = 6 * D * (A + 6) * δ * L ^ 3 -/ field_simp

/-- Any charge that splits into bounded pieces near few sites can be imitated by electrons on those sites. -/
lemma filler (c : ℝ) (R2 : 2 ≤ R) {ε : ℝ} (e0 : 0 < ε) : ∀ᶠ L : ℝ in atTop, ∀ (S : Finset (Fin 3 → ℕ)) (f : S → Ch) (N : ℕ),
    S.card ≤ 6 * L ^ 2 → (∀ j, Loc 1 R (f j) ∧ 0 ≤ mass (f j)) → ∑ j, mass (f j) = N →
    ∃ ρ, Mix c N {x | ∃ j ∈ S, x ∈ cube (np j) 1} (ε * L ^ 3) ρ ∧ ‖ρ - ∑ j, tr (np j.1) (f j)‖ ^ 2 ≤ ε * L ^ 3 := by
  choose e ρ h using fun n => clump n c
  --> e : ℕ → ℝ;  ρ : ℕ → Ch;  h : ∀ (n : ℕ), Mix c n (cube 0 1) (e n) (ρ n)
  choose b hb using fun n => (ρ n).bm.2
  --> b : ℕ → ℝ;  hb : ∀ (n : ℕ) (x : Space), |↑(ρ n) x| ≤ b n
  obtain ⟨M, hM⟩ := exists_nat_ge (mass (ballCh R) + 1)
  --> M : ℕ;  hM : mass (ballCh R) + 1 ≤ ↑M
  obtain ⟨B, hB⟩ := Finite.exists_le fun n : Fin (M + 1) => max (max (e n) (b n)) (8 * ‖box 0 1‖ ^ 2)
  --> B : ℝ;  hB : ∀ (i : Fin (M + 1)), max (max (e ↑i) (b ↑i)) (8 * ‖box 0 1‖ ^ 2) ≤ B
  simp only [max_le_iff, Fin.forall_iff, Nat.lt_succ_iff] at hB
  --> hB : ∀ i ≤ M, (e i ≤ B ∧ b i ≤ B) ∧ 8 * ‖box 0 1‖ ^ 2 ≤ B
  have B8 := (hB 0 (by simp)).2
  --> B8 : 8 * ‖box 0 1‖ ^ 2 ≤ B
  have B0 : 0 ≤ B := le_trans (by positivity) B8
  filter_upwards [neutral_sum (B := B + M + 1) (R := R) (ε := ε / 4) (by positivity) (by linarith) (by positivity),
    eventually_ge_atTop (6 * B / ε)] with L ns L1 S f N hS hf hN
  --> L : ℝ
  --> ns : ∀ (S : Finset (Fin 3 → ℕ)) (f : ↥S → Ch), ↑(#S) ≤ 6 * L ^ 2 → (∀ (j : ↥S), Loc (B + ↑M + 1) R (f j) ∧ mass (f j) = 0) → ‖∑ j, (tr (np ↑j)) (f j)‖ ^ 2 ≤ ε / 4 * L ^ 3
  --> L1 : 6 * B / ε ≤ L;  S : Finset (Fin 3 → ℕ);  f : ↥S → Ch;  N : ℕ;  hS : ↑(#S) ≤ 6 * L ^ 2
  --> hf : ∀ (j : ↥S), Loc 1 R (f j) ∧ 0 ≤ mass (f j);  hN : ∑ j, mass (f j) = ↑N
  rw [div_le_iff₀ e0] at L1
  --> L1 : 6 * B ≤ L * ε
  have small : S.card * B ≤ ε * L ^ 3 := by nlinarith [sq_nonneg L]
  obtain ⟨n, n1, n2, n3⟩ := rounding (fun j : S => tr (np j.1) (box 0 1)) (C := ‖box 0 1‖ ^ 2) (fun _ => by rw [norm_tr]) _ (fun j => (hf j).2) hN
  --> n : ↥S → ℕ;  n1 : ∑ i, n i = N;  n2 : ∀ (i : ↥S), ↑(n i) ≤ mass (f i) + 1
  --> n3 : ‖∑ i, (↑(n i) - mass (f i)) • (tr (np ↑i)) (box 0 1)‖ ^ 2 ≤ ↑(Fintype.card ↥S) * (2 * ‖box 0 1‖ ^ 2)
  have mM (j) : mass (f j) + 1 ≤ M := by
    have := (hf j).1.test (u := fun _ => 1) (M := 1) (by simp)
    --> this : |∫ (y : Space), ↑(f j) y * 1| ≤ 1 * mass (ballCh R) * 1
    simp only [mul_one, one_mul, ← mass_eq] at this; /-> this : |mass (f j)| ≤ mass (ballCh R) -/ linarith [le_abs_self (mass (f j))]
  have nM (j) := (n2 j).trans (mM j)
  --> nM : ∀ (j : ↥S), ↑(n j) ≤ ↑M
  have nB (j) := (hB (n j) (by exact_mod_cast nM j)).1
  --> nB : ∀ (j : ↥S), e (n j) ≤ B ∧ b (n j) ≤ B
  refine ⟨_, (Mix.sum univ (fun j : S => (h (n j)).tr (np j.1)) fun i j x a b => Subtype.ext (unit_disj a b)).mono n1
    (fun x ⟨j, _, k⟩ => ⟨j, j.2, k⟩) ((sum_le_card_nsmul _ _ B fun j _ => (nB j).1).trans (by simpa using small)) rfl, ?_⟩
  --> ⊢ ‖∑ i, (tr (np ↑i)) (ρ (n i)) - ∑ j, (tr (np ↑j)) (f j)‖ ^ 2 ≤ ε * L ^ 3
  have l := ns S (fun j => ρ (n j) - (n j - mass (f j)) • box 0 1 - f j) hS fun j => ⟨⟨fun x => by
      --> j : ↥S;  x : Space  ⊢ |↑(ρ (n j) - (↑(n j) - mass (f j)) • box 0 1 - f j) x| ≤ B + ↑M + 1
      have := abs_le.1 ((hb _ x).trans (nB j).2); have := abs_le.1 ((hf j).1.1 x); have := (hf j).2; have := mM j; have := nM j
      --> this✝³ : -B ≤ ↑(ρ (n j)) x ∧ ↑(ρ (n j)) x ≤ B;  this✝² : -1 ≤ ↑(f j) x ∧ ↑(f j) x ≤ 1
      --> this✝¹ : 0 ≤ mass (f j);  this✝ : mass (f j) + 1 ≤ ↑M;  this : ↑(n j) ≤ ↑M
      have := (n j).cast_nonneg (α := ℝ)
      --> this : 0 ≤ ↑(n j)
      simp only [Ch.sub_apply, Ch.smul_apply, box_apply, abs_le]
      --> ⊢ -(B + ↑M + 1) ≤ (↑(ρ (n j)) x - (↑(n j) - mass (f j)) * if x ∈ cube 0 1 then 1 else 0) - ↑(f j) x ∧ (↑(ρ (n j)) x - (↑(n j) - mass (f j)) * if x ∈ cube 0 1 then 1 else 0) - ↑(f j) x ≤ B + ↑M + 1
      split_ifs <;> constructor <;> linarith, fun x hx => by
      --> j : ↥S;  x : Space;  hx : ↑(ρ (n j) - (↑(n j) - mass (f j)) • box 0 1 - f j) x ≠ 0  ⊢ ‖x‖ ≤ R
      by_cases k : x ∈ cube 0 1
      --> k : x ∈ cube 0 1
      · exact le_trans (by simpa using cube_norm k) R2
      --> k : x ∉ cube 0 1
      · exact (hf j).1.2 x (by simpa [box_apply, k, not_imp_comm.1 ((h (n j)).supp x) k] using hx)⟩, by simp [(h _).mass, mass_box]⟩
  --> l : ‖∑ j, (tr (np ↑j)) (ρ (n j) - (↑(n j) - mass (f j)) • box 0 1 - f j)‖ ^ 2 ≤ ε / 4 * L ^ 3
  refine le_trans (le_of_eq ?_) ((normsq_add_le _ _).trans ((add_le_add (mul_le_mul_of_nonneg_left l two_pos.le) (mul_le_mul_of_nonneg_left n3 two_pos.le)).trans ?_))
  --> ⊢ … = ‖∑ j, (tr (np ↑j)) (ρ (n j) - (↑(n j) - mass (f j)) • box 0 1 - f j) + ∑ i, (↑(n i) - mass (f i)) • (tr (np ↑i)) (box 0 1)‖ ^ 2
  · congr 2; simp only [map_sub, map_smul, sum_sub_distrib]; /-> ⊢ … = ∑ i, (tr (np ↑i)) (ρ (n i)) - ∑ x, (↑(n x) - mass (f x)) • (tr (np ↑x)) (box 0 1) - ∑ j, (tr (np ↑j)) (f j) + ∑ x, (↑(n x) - mass (f x)) • (tr (np ↑x)) (box 0 1) -/ abel
  --> ⊢ 2 * (ε / 4 * L ^ 3) + 2 * (↑(Fintype.card ↥S) * (2 * ‖box 0 1‖ ^ 2)) ≤ ε * L ^ 3
  · rw [Fintype.card_coe]; /-> ⊢ 2 * (ε / 4 * L ^ 3) + 2 * (↑(#S) * (2 * ‖box 0 1‖ ^ 2)) ≤ ε * L ^ 3 -/ nlinarith [S.card.cast_nonneg (α := ℝ)]

def Ch.cut (f : Ch) {u : Space → ℝ} (h : BM u) : Ch := ⟨fun x => f x * u x, f.bm.mul h, f.supp.imp fun _ k x hx => k x (left_ne_zero_of_mul hx)⟩
@[simp] lemma Ch.cut_apply (f : Ch) {u : Space → ℝ} (h : BM u) (x) : f.cut h x = f x * u x := rfl

lemma frame (c : ℝ) {W ε : ℝ} (W0 : 2 ≤ W) (e0 : 0 < ε) : ∀ᶠ L : ℝ in atTop, ∀ (t : Space) (l : ℝ) (N : ℕ),
    (∀ k, 2 ≤ t k ∧ t k + l + 2 ≤ L) → L - W ≤ l → N = L ^ 3 - l ^ 3 →
    ∃ ρ, Mix c N (cube 0 L \ cube t l) (ε * L ^ 3) ρ ∧ ‖ρ - (box 0 L - box t l)‖ ^ 2 ≤ ε * L ^ 3 := by
  filter_upwards [filler c (R := 2 * W) (by linarith) e0, eventually_ge_atTop W] with L h L1 t l N ht hl hN
  --> L : ℝ
  --> h : ∀ (S : Finset (Fin 3 → ℕ)) (f : ↥S → Ch) (N : ℕ), ↑(#S) ≤ 6 * L ^ 2 → (∀ (j : ↥S), Loc 1 (2 * W) (f j) ∧ 0 ≤ mass (f j)) → ∑ j, mass (f j) = ↑N → ∃ ρ, Mix c N {x | ∃ j ∈ S, x ∈ cube (np j) 1} (ε * L ^ 3) ρ ∧ ‖ρ - ∑ j, (tr (np ↑j)) (f j)‖ ^ 2 ≤ ε * L ^ 3
  --> L1 : W ≤ L;  t : Space;  l : ℝ;  N : ℕ;  ht : ∀ (k : Fin 3), 2 ≤ t.ofLp k ∧ t.ofLp k + l + 2 ≤ L
  --> hl : L - W ≤ l;  hN : ↑N = L ^ 3 - l ^ 3
  obtain ⟨M, hM⟩ : ∃ M, ⌊L⌋₊ = M + 2 := Nat.exists_eq_add_of_le' (Nat.le_floor (by simp; /-> ⊢ 2 ≤ L -/ linarith))
  have M1 := Nat.floor_le (show 0 ≤ L by linarith)
  --> M1 : ↑⌊L⌋₊ ≤ L
  have M2 := Nat.lt_floor_add_one L
  --> M2 : L < ↑⌊L⌋₊ + 1
  rw [hM] at M1 M2; push_cast at M1 M2
  --> M1 : ↑M + 2 ≤ L;  M2 : L < ↑M + 2 + 1
  set S := (Fintype.piFinset fun _ : Fin 3 => range (M + 2)) \ Fintype.piFinset fun _ => Icc 1 M
  have mS (j) : j ∈ S ↔ (∀ k, j k ≤ M + 1) ∧ ∃ k, j k = 0 ∨ j k = M + 1 := by simp [S]; /-> ⊢ ((∀ (a : Fin 3), j a < M + 2) ∧ ∃ x, 1 ≤ j x → M < j x) ↔ … -/ grind
  set s := fun (x : Space) k => if x k < t k then 0 else if t k + l ≤ x k then M + 1 else ⌊x k⌋₊
  have ms : Measurable s := measurable_pi_lambda _ fun k => .ite (measurableSet_lt (by fun_prop) (by fun_prop)) measurable_const
    (.ite (measurableSet_le (by fun_prop) (by fun_prop)) measurable_const (Measurable.nat_floor (by fun_prop)))
  set F := box 0 L - box t l
  --> ⊢ ∃ ρ, Mix c N (cube 0 L \ cube t l) (ε * L ^ 3) ρ ∧ ‖ρ - F‖ ^ 2 ≤ ε * L ^ 3
  have sub : cube t l ⊆ cube 0 L := fun x a k => by have := a k; have := ht k; simp; /-> x : Space;  a : x ∈ cube t l;  k : Fin 3;  this✝ : t.ofLp k ≤ x.ofLp k ∧ x.ofLp k < t.ofLp k + l;  this : 2 ≤ t.ofLp k ∧ t.ofLp k + l + 2 ≤ L  ⊢ 0 ≤ x.ofLp k ∧ x.ofLp k < L -/ constructor <;> linarith
  have hF (x) : F x = 0 ∨ F x = 1 ∧ s x ∈ S ∧ ‖x - np (s x)‖ ≤ 2 * W := by
    by_cases a : x ∈ cube t l
    --> a : x ∈ cube t l
    · simp [F, box_apply, a, sub a]
    --> a : x ∉ cube t l
    by_cases b : x ∈ cube 0 L
    swap; /-> b : x ∉ cube 0 L -/ · simp [F, box_apply, a, b]
    --> b : x ∈ cube 0 L
    have b' (k) : 0 ≤ x k ∧ x k < L := by simpa using b k
    refine .inr ⟨by simp [F, box_apply, a, b], (mS _).2 ⟨fun k => ?_, ?_⟩, norm_le_two fun k => ?_⟩
    --> k : Fin 3  ⊢ s x k ≤ M + 1
    · simp only [s]; split_ifs; simp; /-> h✝¹ : ¬x.ofLp k < t.ofLp k;  h✝ : t.ofLp k + l ≤ x.ofLp k  ⊢ M + 1 ≤ M + 1 -/ simp
      --> h✝¹ : ¬x.ofLp k < t.ofLp k;  h✝ : ¬t.ofLp k + l ≤ x.ofLp k  ⊢ ⌊x.ofLp k⌋₊ ≤ M + 1
      exact Nat.floor_le_of_le (by push_cast; /-> ⊢ x.ofLp k ≤ ↑M + 1 -/ linarith [ht k])
    --> ⊢ ∃ k, s x k = 0 ∨ s x k = M + 1
    · obtain ⟨k, hk⟩ := not_forall.1 a
      --> k : Fin 3;  hk : ¬(t.ofLp k ≤ x.ofLp k ∧ x.ofLp k < t.ofLp k + l)
      exact ⟨k, by simp only [s]; split_ifs with p q; simp; simp; /-> p : ¬x.ofLp k < t.ofLp k;  q : ¬t.ofLp k + l ≤ x.ofLp k  ⊢ ⌊x.ofLp k⌋₊ = 0 ∨ ⌊x.ofLp k⌋₊ = M + 1 -/ exact (hk ⟨not_lt.1 p, not_le.1 q⟩).elim⟩
    --> k : Fin 3  ⊢ |(x - np (s x)).ofLp k| ≤ W
    · have := b' k; have := ht k; have := Nat.floor_le (b' k).1; have := Nat.lt_floor_add_one (x k)
      --> this✝² : 0 ≤ x.ofLp k ∧ x.ofLp k < L;  this✝¹ : 2 ≤ t.ofLp k ∧ t.ofLp k + l + 2 ≤ L
      --> this✝ : ↑⌊x.ofLp k⌋₊ ≤ x.ofLp k;  this : x.ofLp k < ↑⌊x.ofLp k⌋₊ + 1
      simp only [PiLp.sub_apply, np_apply, s, abs_le]
      --> ⊢ -W ≤ x.ofLp k - ↑(if x.ofLp k < t.ofLp k then 0 else if t.ofLp k + l ≤ x.ofLp k then M + 1 else ⌊x.ofLp k⌋₊) ∧ x.ofLp k - ↑(if x.ofLp k < t.ofLp k then 0 else if t.ofLp k + l ≤ x.ofLp k then M + 1 else ⌊x.ofLp k⌋₊) ≤ W
      split_ifs <;> push_cast <;> constructor <;> linarith
  set f := fun j => tr (-np j) (F.cut (BM.ind (ms (measurableSet_singleton j))))
  have fa (j x) : f j x = if s (x + np j) = j then F (x + np j) else 0 := by simp [f, Set.indicator]
  have tot : ∑ j : S, tr (np j.1) (f j) = F := by
    rw [sum_coe_sort S fun j => tr (np j) (f j)]
    --> ⊢ ∑ i ∈ S, (tr (np i)) (f i) = F
    ext x; /-> x : Space  ⊢ ↑(∑ i ∈ S, (tr (np i)) (f i)) x = ↑F x -/ rcases hF x with k | k <;> simp [fa, k]
  obtain ⟨ρ, p, q⟩ := h S (f ·) N (by
      --> ⊢ ↑(#S) ≤ 6 * L ^ 2
      rw [card_sdiff_of_subset (Fintype.piFinset_subset _ _ fun _ x => by simp; /-> x✝ : Fin 3;  x : ℕ  ⊢ 1 ≤ x → x ≤ M → x < M + 2 -/ omega)]
      --> ⊢ ↑(#(Fintype.piFinset fun x => range (M + 2)) - #(Fintype.piFinset fun x => Icc 1 M)) ≤ 6 * L ^ 2
      simp [Nat.cast_sub (Nat.pow_le_pow_left (Nat.le_add_right M 2) 3)]; /-> ⊢ (↑M + 2) ^ 3 ≤ 6 * L ^ 2 + ↑M ^ 3 -/ nlinarith [M.cast_nonneg (α := ℝ)])
    (fun j => ⟨⟨fun x => by rw [fa]; split_ifs <;> rcases hF (x + np j.1) with k | k <;> simp [k], fun x hx => by
      --> j : ↥S;  x : Space;  hx : ↑(f ↑j) x ≠ 0  ⊢ ‖x‖ ≤ 2 * W
      rw [fa, ite_ne_right_iff] at hx
      --> hx : s (x + np ↑j) = ↑j ∧ ↑F (x + np ↑j) ≠ 0
      simpa [hx.1] using ((hF _).resolve_left hx.2).2.2⟩,
      integral_nonneg fun x => by simp only [fa]; /-> j : ↥S;  x : Space  ⊢ 0 x ≤ if s (x + np ↑j) = ↑j then ↑F (x + np ↑j) else 0 -/ split_ifs <;> rcases hF (x + np j.1) with k | k <;> simp [k]⟩)
    (by simpa [hN, F, mass_box _ (show 0 ≤ L by linarith), mass_box _ (show 0 ≤ l by linarith)] using congr(mass $tot))
  --> ρ : Ch;  p : Mix c N {x | ∃ j ∈ S, x ∈ cube (np j) 1} (ε * L ^ 3) ρ
  --> q : ‖ρ - ∑ j, (tr (np ↑j)) (f ↑j)‖ ^ 2 ≤ ε * L ^ 3
  refine ⟨ρ, p.mono rfl ?_ le_rfl rfl, by rwa [tot] at q⟩
  --> ⊢ {x | ∃ j ∈ S, x ∈ cube (np j) 1} ⊆ cube 0 L \ cube t l
  rintro x ⟨j, hj, hx⟩
  --> x : Space;  j : Fin 3 → ℕ;  hj : j ∈ S;  hx : x ∈ cube (np j) 1  ⊢ x ∈ cube 0 L \ cube t l
  obtain ⟨j1, k, j2⟩ := (mS j).1 hj
  --> j1 : ∀ (k : Fin 3), j k ≤ M + 1;  k : Fin 3;  j2 : j k = 0 ∨ j k = M + 1
  simp only [cube, Set.mem_setOf, np_apply] at hx
  --> hx : ∀ (k : Fin 3), ↑(j k) ≤ x.ofLp k ∧ x.ofLp k < ↑(j k) + 1
  refine ⟨fun k => ?_, fun a => ?_⟩
  --> j2 : j k✝ = 0 ∨ j k✝ = M + 1  ⊢ WithLp.ofLp 0 k ≤ x.ofLp k ∧ x.ofLp k < WithLp.ofLp 0 k + L
  · have := j1 k; rify at this; simp; /-> this : ↑(j k) ≤ ↑M + 1  ⊢ 0 ≤ x.ofLp k ∧ x.ofLp k < L -/ constructor <;> linarith [hx k, (j k).cast_nonneg (α := ℝ)]
  --> a : x ∈ cube t l  ⊢ False
  · rify at j2; /-> j2 : ↑(j k) = 0 ∨ ↑(j k) = ↑M + 1 -/ rcases j2 with j2 | j2 <;> linarith [hx k, ht k, (a k).1, (a k).2]

end Gas
end

/-! The thermodynamic limit: the energy of any sequence of cubes is reached in all large cubes, with no mean field. -/
noncomputable section
namespace Gas
open MeasureTheory Real Filter Finset
open scoped RealInnerProductSpace

/-- Every large cube has a state with energy `g` per electron and a nearly uniform mean density. -/
def Good (c g : ℝ) : Prop := ∀ ε > 0, ∀ᶠ L : ℝ in atTop, ∀ N : ℕ, N = L ^ 3 →
  ∃ ρ, Mix c N (cube 0 L) ((g + ε) * L ^ 3) ρ ∧ ‖ρ - box 0 L‖ ^ 2 ≤ ε * L ^ 3

variable {c g e a : ℝ} {N J : ℕ} {ρ : Ch}
lemma good_closed (h : ∀ ε > 0, ∃ g' ≤ g + ε, Good c g') : Good c g := fun ε e0 => by
  --> ⊢ ∀ᶠ (L : ℝ) in atTop, ∀ (N : ℕ), ↑N = L ^ 3 → ∃ ρ, Mix c N (cube 0 L) ((g + ε) * L ^ 3) ρ ∧ ‖ρ - box 0 L‖ ^ 2 ≤ ε * L ^ 3
  obtain ⟨g', l, k⟩ := h _ (half_pos e0)
  --> g' : ℝ;  l : g' ≤ g + ε / 2;  k : Good c g'
  filter_upwards [k _ (half_pos e0)] with L k N hN
  --> L : ℝ
  --> k : ∀ (N : ℕ), ↑N = L ^ 3 → ∃ ρ, Mix c N (cube 0 L) ((g' + ε / 2) * L ^ 3) ρ ∧ ‖ρ - box 0 L‖ ^ 2 ≤ ε / 2 * L ^ 3
  --> N : ℕ;  hN : ↑N = L ^ 3
  have : 0 ≤ L ^ 3 := hN ▸ N.cast_nonneg
  obtain ⟨ρ, p, q⟩ := k N hN
  --> ρ : Ch;  p : Mix c N (cube 0 L) ((g' + ε / 2) * L ^ 3) ρ;  q : ‖ρ - box 0 L‖ ^ 2 ≤ ε / 2 * L ^ 3
  exact ⟨ρ, p.mono rfl le_rfl (by nlinarith) rfl, by nlinarith⟩
lemma Good.mono (h : Good c g) (l : g ≤ e) : Good c e := good_closed fun ε _ => ⟨g, by linarith, h⟩

lemma pt_disj (a0 : 0 < a) (i j : Fin 3 → Fin J) (x) (h : x ∈ cube (a • pt i) a) (k : x ∈ cube (a • pt j) a) : i = j :=
  funext fun l => Fin.ext (congr_fun (cell_disj (i := (i ·)) (j := (j ·)) a0 h k) l)
lemma pt_sub (a0 : 0 < a) (j : Fin 3 → Fin J) : cube (a • pt j) a ⊆ cube 0 (J * a) := fun x h k => by
  --> ⊢ WithLp.ofLp 0 k ≤ x.ofLp k ∧ x.ofLp k < WithLp.ofLp 0 k + ↑J * a
  have := h k
  --> this : (a • pt j).ofLp k ≤ x.ofLp k ∧ x.ofLp k < (a • pt j).ofLp k + a
  have l : (j k : ℝ) + 1 ≤ J := by exact_mod_cast (j k).2
  simp at this ⊢
  --> this : a * ↑↑(j k) ≤ x.ofLp k ∧ x.ofLp k < a * ↑↑(j k) + a  ⊢ 0 ≤ x.ofLp k ∧ x.ofLp k < ↑J * a
  exact ⟨le_trans (by positivity) this.1, by nlinarith⟩
lemma arr_box (a0 : 0 < a) (J) : arr a J (box 0 a) = box 0 (J * a) := by
  ext x
  --> x : Space  ⊢ ↑(arr a J (box 0 a)) x = ↑(box 0 (↑J * a)) x
  simp only [arr, tr_box, add_zero, Ch.sum_apply, box_apply]
  --> ⊢ (∑ x_1, if x ∈ cube (a • pt x_1) a then 1 else 0) = if x ∈ cube 0 (↑J * a) then 1 else 0
  split_ifs with h
  --> h : x ∈ cube 0 (↑J * a)  ⊢ (∑ x_1, if x ∈ cube (a • pt x_1) a then 1 else 0) = 1
  · have h (k) : 0 ≤ x k ∧ x k < J * a := by simpa using h k
    let j (k : Fin 3) : Fin J := ⟨⌊x k / a⌋₊, (Nat.floor_lt (div_nonneg (h k).1 a0.le)).2 ((div_lt_iff₀ a0).2 (h k).2)⟩
    have m : x ∈ cube (a • pt j) a := (mem_cell (j := (j ·)) a0).2 fun k => ⟨(h k).1, rfl⟩
    rw [Fintype.sum_eq_single j fun i n => if_neg fun k => n (pt_disj a0 _ _ _ k m), if_pos m]
  --> h : x ∉ cube 0 (↑J * a)  ⊢ (∑ x_1, if x ∈ cube (a • pt x_1) a then 1 else 0) = 0
  · exact sum_eq_zero fun j _ => if_neg fun k => h (pt_sub a0 j k)
lemma arr_sub (f g : Ch) : arr a J (f - g) = arr a J f - arr a J g := by simp [arr]
lemma Mix.array (a0 : 0 < a) {e : (Fin 3 → Fin J) → ℝ} {ρ : (Fin 3 → Fin J) → Ch} (h : ∀ j, Mix c N (cube 0 a) (e j) (ρ j)) :
    Mix c (J ^ 3 * N) (cube 0 (J * a)) (∑ j, e j) (∑ j, Gas.tr (a • pt j) (ρ j)) :=
  (Mix.sum univ (fun j => (h j).tr (a • pt j)) (pt_disj a0)).mono (by simp) (fun x ⟨j, _, k⟩ => pt_sub a0 j k) le_rfl rfl

lemma DK_flip {K : Space → ℝ} (h : BM K) (f g : Ch) : DK K f g = ∫ s, g s * ∫ x, f x * K (x - s) := by
  rw [h.ker.eq, integral_prod_symm _ (h.ker.int2 f g)]; /-> ⊢ ∫ (y : Space) (x : Space), ↑f (x, y).1 * (↑g (x, y).2 * K ((x, y).1 - (x, y).2)) = … -/ simp only [mul_left_comm (f _), integral_const_mul]

def conv (σ b : Ch) : Ch := ⟨pot σ b, σ.bm.ker.bm b, by
  --> ⊢ ∃ R, ∀ (x : Space), pot (↑σ) b x ≠ 0 → ‖x‖ ≤ R
  obtain ⟨R, r⟩ := σ.supp; obtain ⟨S, s⟩ := b.supp
  --> R : ℝ;  r : ∀ (x : Space), ↑σ x ≠ 0 → ‖x‖ ≤ R;  S : ℝ;  s : ∀ (x : Space), ↑b x ≠ 0 → ‖x‖ ≤ S
  refine ⟨R + S, fun x hx => ?_⟩
  --> x : Space;  hx : pot (↑σ) b x ≠ 0  ⊢ ‖x‖ ≤ R + S
  obtain ⟨y, hy⟩ := exists_ne_zero_of_integral_ne_zero hx
  --> y : Space;  hy : ↑b y * ↑σ (x - y) ≠ 0
  linarith [s _ (left_ne_zero_of_mul hy), r _ (right_ne_zero_of_mul hy), norm_sub_norm_le x y]⟩
lemma inner_tr (f σ : Ch) (s) : ⟪f, tr s σ⟫ = ∫ x, f x * pot vc σ (x - s) := by
  simp only [inner_eq, DK, pot, integral_aff _ one_ne_zero, one_smul, sub_sub]
lemma inner_conv (f σ b : Ch) : ⟪f, conv σ b⟫ = ∫ s, b s * ⟪f, tr s σ⟫ := by
  simp only [← real_inner_comm f, inner_eq (conv σ b), inner_eq (tr _ σ), DK, tr_apply]
  --> ⊢ ∫ (x : Space), ↑(conv σ b) x * pot vc f x = ∫ (s : Space), ↑b s * ∫ (x : Space), ↑σ (x - s) * pot vc f x
  simp only [conv, pot.eq_1 σ, ← integral_mul_const, ← integral_const_mul, ← mul_assoc]
  --> ⊢ ∫ (x : Space) (a : Space), ↑b a * ↑σ (x - a) * pot vc f x = ∫ (s : Space) (a : Space), ↑b s * ↑σ (a - s) * pot vc f a
  exact integral_integral_swap (((vc_ker.bm f).comp measurable_fst).int (b.int.convolution_integrand (ContinuousLinearMap.mul ℝ ℝ) σ.int))

lemma conv_small {σ : Ch} (m : mass σ = 0) (dip : ∀ x, ∫ y, σ y * ⟪x, y⟫ = 0) {ε : ℝ} (e0 : 0 < ε) :
    ∀ᶠ L : ℝ in atTop, ∀ p, ‖conv σ (box p L)‖ ^ 2 ≤ ε * L ^ 3 := by
  obtain ⟨C, C0, h⟩ := pot_dip m dip
  --> C : ℝ;  C0 : 0 ≤ C;  h : ∀ (x : Space), |pot vc σ x| ≤ C * dw x ^ 3
  obtain ⟨B, R, B0, R1, l⟩ := σ.dom
  --> B R : ℝ;  B0 : 0 ≤ B;  R1 : 1 ≤ R
  --> l : (∀ (x : Space), |↑σ x| ≤ B) ∧ ∀ (x : Space), ↑σ x ≠ 0 → ‖x‖ ≤ R
  have := mass_ballCh R
  --> this : 0 ≤ mass (ballCh R)
  set I := ∫ u, dw u ^ 4
  have I0 : 0 ≤ I := integral_nonneg fun u => by positivity
  obtain ⟨δ, d0, d1⟩ := exists_pos_mul_lt e0 (16 * R * (B * mass (ballCh R)) * C * (I + 1))
  --> δ : ℝ;  d0 : 0 < δ;  d1 : 16 * R * (B * mass (ballCh R)) * C * (I + 1) * δ < ε
  filter_upwards [eventually_ge_atTop (2 * R), eventually_ge_atTop (1 / δ ^ 4)] with L L2 L1 p
  --> L : ℝ;  L2 : 2 * R ≤ L;  L1 : 1 / δ ^ 4 ≤ L;  p : Space
  have L0 : 0 < L := by linarith
  rw [div_le_iff₀ (by positivity)] at L1
  --> L1 : 1 ≤ L * δ ^ 4
  have key (u : ℝ) (u0 : 0 < u) : u ^ 3 ≤ δ * L * u ^ 4 + δ / L ^ 2 := by
    rcases le_total 1 (δ * L * u) with l | l
    --> l : 1 ≤ δ * L * u
    · exact le_add_of_le_of_nonneg (by nlinarith [pow_pos u0 3]) (by positivity)
    --> l : δ * L * u ≤ 1
    have : u ≤ δ ^ 3 := le_of_mul_le_mul_left (a := δ * L) (by linarith) (by positivity)
    exact le_add_of_nonneg_of_le (by positivity) ((le_div_iff₀ (by positivity)).2 (le_of_mul_le_mul_left
      (by linarith [mul_le_mul_of_nonneg_left (pow_le_one₀ (n := 2) (by positivity) l) u0.le]) (pow_pos d0 2)))
  have b1 (x) : |pot (pot vc σ) (box p L) x| ≤ C * (δ * L * I + δ / L ^ 2 * L ^ 3) := by
    have i1 := (dw_int.comp_sub_left x).const_mul (δ * L)
    --> i1 : Integrable (fun x_1 => δ * L * dw (x - x_1) ^ 4) volume
    have i2 := (box p L).int.const_mul (δ / L ^ 2)
    --> i2 : Integrable (fun x => δ / L ^ 2 * ↑(box p L) x) volume
    refine (norm_integral_le_of_norm_le (f := fun y => box p L y * pot vc σ (x - y)) ((i1.fun_add i2).const_mul C) (ae_of_all _ fun y => ?_)).trans_eq ?_
    --> y : Space
    --> ⊢ ‖↑(box p L) y * pot vc σ (x - y)‖ ≤ C * (δ * L * dw (x - y) ^ 4 + δ / L ^ 2 * ↑(box p L) y)
    · simp only [box_apply]; split_ifs
      --> h✝ : y ∈ cube p L  ⊢ ‖1 * pot vc σ (x - y)‖ ≤ C * (δ * L * dw (x - y) ^ 4 + δ / L ^ 2 * 1)
      · simpa using (h _).trans (mul_le_mul_of_nonneg_left (key _ (dw_pos (x - y))) C0)
      --> h✝ : y ∉ cube p L  ⊢ ‖0 * pot vc σ (x - y)‖ ≤ C * (δ * L * dw (x - y) ^ 4 + δ / L ^ 2 * 0)
      · simp; /-> ⊢ 0 ≤ C * (δ * L * dw (x - y) ^ 4) -/ positivity
    --> ⊢ ∫ (x_1 : Space), C * (δ * L * dw (x - x_1) ^ 4 + δ / L ^ 2 * ↑(box p L) x_1) = C * (δ * L * I + δ / L ^ 2 * L ^ 3)
    · rw [integral_const_mul, integral_add i1 i2, integral_const_mul, integral_const_mul, ← mass_eq, mass_box _ L0.le, integral_sub_left_eq_self (dw · ^ 4)]
  set F := box (p - dg R) (L + 2 * R) - box (p + dg R) (L - 2 * R)
  have b2 (x) : |conv σ (box p L) x| ≤ F x * (B * mass (ballCh R)) := by
    have e : conv σ (box p L) x = ∫ y, σ y * box p L (x - y) := by
      rw [← integral_sub_left_eq_self _ _ x]; /-> ⊢ ↑(conv σ (box p L)) x = ∫ (x_1 : Space), ↑σ (x - x_1) * ↑(box p L) (x - (x - x_1)) ∂volume -/ simp [conv, pot, mul_comm]
    have co {y} (hy : σ y ≠ 0) (k) := abs_le.1 ((coord_le y k).trans (l.2 y hy))
    --> co : ∀ {y : Space}, ↑σ y ≠ 0 → ∀ (k : Fin 3), -R ≤ y.ofLp k ∧ y.ofLp k ≤ R
    rw [e]; simp only [F, Ch.sub_apply, box_apply _ _ x]
    --> ⊢ |∫ (y : Space), ↑σ y * ↑(box p L) (x - y)| ≤ ((if x ∈ cube (p - dg R) (L + 2 * R) then 1 else 0) - if x ∈ cube (p + dg R) (L - 2 * R) then 1 else 0) * (B * mass (ballCh R))
    split_ifs with h1 h2 h2
    --> h1 : x ∈ cube (p - dg R) (L + 2 * R);  h2 : x ∈ cube (p + dg R) (L - 2 * R)
    --> ⊢ |∫ (y : Space), ↑σ y * ↑(box p L) (x - y)| ≤ (1 - 1) * (B * mass (ballCh R))
    · suffices ∫ y, σ y * box p L (x - y) = mass σ by simp [this, m]
      refine integral_congr_ae (ae_of_all _ fun y => ?_)
      --> y : Space  ⊢ (fun y => ↑σ y * ↑(box p L) (x - y)) y = ↑σ y
      by_cases hy : σ y = 0
      --> hy : ↑σ y = 0
      · simp [hy]
      --> hy : ¬↑σ y = 0
      have : x - y ∈ cube p L := fun k => by have := h2 k; have := co hy k; simp only [PiLp.sub_apply, PiLp.add_apply, dg_apply] at *; /-> k : Fin 3;  this✝ : p.ofLp k + R ≤ x.ofLp k ∧ x.ofLp k < p.ofLp k + R + (L - 2 * R);  this : -R ≤ y.ofLp k ∧ y.ofLp k ≤ R  ⊢ p.ofLp k ≤ x.ofLp k - y.ofLp k ∧ x.ofLp k - y.ofLp k < p.ofLp k + L -/ constructor <;> linarith
      simp [box_apply, this]
    --> h1 : x ∈ cube (p - dg R) (L + 2 * R);  h2 : x ∉ cube (p + dg R) (L - 2 * R)
    --> ⊢ |∫ (y : Space), ↑σ y * ↑(box p L) (x - y)| ≤ (1 - 0) * (B * mass (ballCh R))
    · simpa using Loc.test l (u := fun y => box p L (x - y)) (M := 1) fun y _ => by rw [abs_of_nonneg (box_nonneg _ _ _)]; /-> y : Space;  x✝ : ‖y‖ ≤ R  ⊢ ↑(box p L) (x - y) ≤ 1 -/ exact box_le _ _ _
    --> h1 : x ∉ cube (p - dg R) (L + 2 * R);  h2 : x ∈ cube (p + dg R) (L - 2 * R)
    --> ⊢ |∫ (y : Space), ↑σ y * ↑(box p L) (x - y)| ≤ (0 - 1) * (B * mass (ballCh R))
    · exact (h1 fun k => by have := h2 k; simp only [PiLp.sub_apply, PiLp.add_apply, dg_apply] at *; constructor <;> linarith).elim
    --> h1 : x ∉ cube (p - dg R) (L + 2 * R);  h2 : x ∉ cube (p + dg R) (L - 2 * R)
    --> ⊢ |∫ (y : Space), ↑σ y * ↑(box p L) (x - y)| ≤ (0 - 0) * (B * mass (ballCh R))
    · suffices ∀ y, σ y * box p L (x - y) = 0 by simp [this]
      refine fun y => by_contra fun hy => h1 fun k => ?_
      --> y : Space;  hy : ¬↑σ y * ↑(box p L) (x - y) = 0;  k : Fin 3
      --> ⊢ (p - dg R).ofLp k ≤ x.ofLp k ∧ x.ofLp k < (p - dg R).ofLp k + (L + 2 * R)
      have := box_supp (right_ne_zero_of_mul hy) k; have := co (left_ne_zero_of_mul hy) k
      --> this✝ : p.ofLp k ≤ (x - y).ofLp k ∧ (x - y).ofLp k < p.ofLp k + L
      --> this : -R ≤ y.ofLp k ∧ y.ofLp k ≤ R
      simp only [PiLp.sub_apply, dg_apply] at *; /-> this✝ : p.ofLp k ≤ x.ofLp k - y.ofLp k ∧ x.ofLp k - y.ofLp k < p.ofLp k + L  ⊢ p.ofLp k - R ≤ x.ofLp k ∧ x.ofLp k < p.ofLp k - R + (L + 2 * R) -/ constructor <;> linarith
  have mF : mass F ≤ 16 * R * L ^ 2 := by
    rw [map_sub, mass_box _ (by linarith), mass_box _ (by linarith)]
    --> ⊢ (L + 2 * R) ^ 3 - (L - 2 * R) ^ 3 ≤ 16 * R * L ^ 2
    nlinarith [mul_le_mul_of_nonneg_left (pow_le_pow_left₀ (by linarith) L2 2) (show 0 ≤ R by linarith)]
  rw [← real_inner_self_eq_norm_sq, inner_conv]; simp only [inner_tr]
  --> ⊢ ∫ (s : Space), ↑(box p L) s * ∫ (x : Space), ↑(conv σ (box p L)) x * pot vc σ (x - s) ≤ ε * L ^ 3
  rw [← DK_flip (vc_ker.bm σ)]
  --> ⊢ DK (pot vc σ) (conv σ (box p L)) (box p L) ≤ ε * L ^ 3
  refine (integral_mono (((vc_ker.bm σ).ker.bm _).int (Ch.int _)) ((F.int.mul_const _).mul_const _) fun x =>
    (le_abs_self _).trans ((abs_mul _ _).trans_le (mul_le_mul (b2 x) (b1 x) (abs_nonneg _) ((abs_nonneg _).trans (b2 x))))).trans ?_
  --> ⊢ ∫ (x : Space), ↑F x * (B * mass (ballCh R)) * (C * (δ * L * I + δ / L ^ 2 * L ^ 3)) ∂volume ≤ ε * L ^ 3
  rw [integral_mul_const, integral_mul_const, ← mass_eq]
  --> ⊢ mass F * (B * mass (ballCh R)) * (C * (δ * L * I + δ / L ^ 2 * L ^ 3)) ≤ ε * L ^ 3
  grw [mF, ← d1]; apply le_of_eq; /-> ⊢ 16 * R * L ^ 2 * (B * mass (ballCh R)) * … = 16 * R * (B * mass (ballCh R)) * C * (I + 1) * δ * L ^ 3 -/ field_simp

lemma shift_exists (a0 : 0 < a) (J : ℕ) (p : Space) (f σ : Ch) : ∃ t ∈ cube p a, ⟪f, tr t (arr a J σ)⟫ ≤ ⟪f, conv σ (box p (J * a))⟫ / a ^ 3 := by
  have bm : BM fun s => ⟪f, tr s σ⟫ := by
    simp only [inner_tr]; convert ((vc_ker.bm σ).comp measurable_neg).ker.bm f using 2; /-> ⊢ ∫ (x : Space), ↑f x * pot vc σ (x - x✝) = pot (fun x => pot vc σ (-x)) f x✝ -/ simp [pot]
  have e (t) : ⟪f, tr t (arr a J σ)⟫ = ∑ j : Fin 3 → Fin J, ⟪f, tr (a • pt j + t) σ⟫ := by
    rw [← inner_sum]; congr 1; ext; /-> ⊢ ↑((tr t) (arr a J σ)) x✝ = ↑(∑ i, (tr (a • pt i + t)) σ) x✝ -/ simp [arr, sub_sub, add_comm]
  have bj (j : Fin 3 → Fin J) := bm.comp (measurable_const_add (a • pt j))
  --> bj : ∀ (j : Fin 3 → Fin J), BM fun x => ⟪f, (tr (a • pt j + x)) σ⟫
  have fin : volume (cube p a) ≠ ⊤ := by simp [cube_vol]
  obtain ⟨t, ht, l⟩ := exists_le_setAverage (f := fun t => ∑ j : Fin 3 → Fin J, ⟪f, tr (a • pt j + t) σ⟫) (by simpa [cube_vol]) fin
    (by simpa [IntegrableOn] using (BM.sum univ bj).int (integrableOn_const (C := (1 : ℝ)) fin))
  --> t : Space;  ht : t ∈ cube p a
  --> l : ∑ j, ⟪f, (tr (a • pt j + t)) σ⟫ ≤ ⨍ (a_1 : Space) in cube p a, ∑ j, ⟪f, (tr (a • pt j + a_1)) σ⟫
  refine ⟨t, ht, (e t).trans_le (l.trans_eq ?_)⟩
  --> ⊢ ⨍ (a_1 : Space) in cube p a, ∑ j, ⟪f, (tr (a • pt j + a_1)) σ⟫ = ⟪f, conv σ (box p (↑J * a))⟫ / a ^ 3
  have eb : box p (J * a) = ∑ j : Fin 3 → Fin J, tr (a • pt j) (box p a) := by
    simpa [arr, add_comm] using congr(tr p $(arr_box a0 J)).symm
  rw [setAverage_eq, ← integral_box, inner_conv, eb]
  --> ⊢ (volume.real (cube p a))⁻¹ • ∫ (x : Space), ↑(box p a) x * ∑ j, ⟪f, (tr (a • pt j + x)) σ⟫ = (∫ (s : Space), ↑(∑ j, (tr (a • pt j)) (box p a)) s * ⟪f, (tr s) σ⟫) / a ^ 3
  simp only [Ch.sum_apply, sum_mul, mul_sum]
  --> ⊢ (volume.real (cube p a))⁻¹ • ∫ (x : Space), ∑ i, ↑(box p a) x * ⟪f, (tr (a • pt i + x)) σ⟫ = (∫ (s : Space), ∑ i, ↑((tr (a • pt i)) (box p a)) s * ⟪f, (tr s) σ⟫) / a ^ 3
  rw [integral_finset_sum _ fun j _ => (bj j).int (Ch.int _), integral_finset_sum _ fun j _ => bm.int (Ch.int _)]
  --> ⊢ (volume.real (cube p a))⁻¹ • ∑ i, ∫ (a_1 : Space), ↑(box p a) a_1 * ⟪f, (tr (a • pt i + a_1)) σ⟫ ∂volume = (∑ i, ∫ (a_1 : Space), ↑((tr (a • pt i)) (box p a)) a_1 * ⟪f, (tr a_1) σ⟫ ∂volume) / a ^ 3
  simp only [integral_aff _ one_ne_zero]
  --> ⊢ … = (∑ x, ∫ (x_1 : Space), ↑(box p a) x_1 * ⟪f, (tr (a • pt x + 1 • x_1)) σ⟫) / a ^ 3
  simp [Measure.real, cube_vol, a0.le, div_eq_inv_mul]

lemma homog0 : ∃ C, 0 < C ∧ ∀ {c a e : ℝ} {N : ℕ} {ρ}, 1 ≤ a → N = a ^ 3 → Mix c N (cube 0 a) e ρ → (∀ x, ∫ y, (ρ - box 0 a) y * ⟪x, y⟫ = 0) →
    Good c ((e + C * ‖ρ - box 0 a‖ ^ 2) / a ^ 3) := by
  obtain ⟨C, C0, sv⟩ := sieve
  --> C : ℝ;  C0 : 0 < C
  --> sv : ∀ (f : Ch) (a : ℝ) (J : ℕ), 0 < a → mass f = 0 → (∀ (x : Space), ↑f x ≠ 0 → x ∈ cube 0 a) → ‖arr a J f‖ ^ 2 ≤ C * ↑J ^ 3 * ‖f‖ ^ 2
  refine ⟨C, C0, fun {c a e N ρ} a1 hN h dip ε e0 => ?_⟩
  --> c a e : ℝ;  N : ℕ;  ρ : Ch;  a1 : 1 ≤ a;  hN : ↑N = a ^ 3;  h : Mix c N (cube 0 a) e ρ
  --> dip : ∀ (x : Space), ∫ (y : Space), ↑(ρ - box 0 a) y * ⟪x, y⟫ = 0;  ε : ℝ;  e0 : ε > 0
  --> ⊢ ∀ᶠ (L : ℝ) in atTop, ∀ (N : ℕ), ↑N = L ^ 3 → ∃ ρ_1, Mix c N (cube 0 L) (((e + C * ‖ρ - box 0 a‖ ^ 2) / a ^ 3 + ε) * L ^ 3) ρ_1 ∧ ‖ρ_1 - box 0 L‖ ^ 2 ≤ ε * L ^ 3
  have a0 : 0 < a := by linarith
  set σ := ρ - box 0 a
  --> ⊢ ∀ᶠ (L : ℝ) in atTop, ∀ (N : ℕ), ↑N = L ^ 3 → ∃ ρ, Mix c N (cube 0 L) (((e + C * ‖σ‖ ^ 2) / a ^ 3 + ε) * L ^ 3) ρ ∧ ‖ρ - box 0 L‖ ^ 2 ≤ ε * L ^ 3
  have m : mass σ = 0 := by simp [σ, h.mass, hN, mass_box _ a0.le]
  set g := (e + C * ‖σ‖ ^ 2) / a ^ 3
  --> ⊢ ∀ᶠ (L : ℝ) in atTop, ∀ (N : ℕ), ↑N = L ^ 3 → ∃ ρ, Mix c N (cube 0 L) ((g + ε) * L ^ 3) ρ ∧ ‖ρ - box 0 L‖ ^ 2 ≤ ε * L ^ 3
  have d0 : 0 < ε / 36 := by positivity
  obtain ⟨L0, cs⟩ := eventually_atTop.1 (conv_small m dip d0)
  --> L0 : ℝ;  cs : ∀ (b : ℝ), L0 ≤ b → ∀ (p : Space), ‖conv σ (box p b)‖ ^ 2 ≤ ε / 36 * b ^ 3
  filter_upwards [frame c (W := 2 * a + 4) (by linarith) d0, eventually_ge_atTop (2 * a + 4), eventually_ge_atTop (L0 + 2 * a + 4),
    eventually_ge_atTop (6 * |g| * (2 * a + 4) / ε)] with L fr L1 L2 L3 M hM
  --> L : ℝ
  --> fr : ∀ (t : Space) (l : ℝ) (N : ℕ), (∀ (k : Fin 3), 2 ≤ t.ofLp k ∧ t.ofLp k + l + 2 ≤ L) → L - (2 * a + 4) ≤ l → ↑N = L ^ 3 - l ^ 3 → ∃ ρ, Mix c N (cube 0 L \ cube t l) (ε / 36 * L ^ 3) ρ ∧ ‖ρ - (box 0 L - box t l)‖ ^ 2 ≤ ε / 36 * L ^ 3
  --> L1 : 2 * a + 4 ≤ L;  L2 : L0 + 2 * a + 4 ≤ L;  L3 : 6 * |g| * (2 * a + 4) / ε ≤ L;  M : ℕ
  --> hM : ↑M = L ^ 3  ⊢ ∃ ρ, Mix c M (cube 0 L) ((g + ε) * L ^ 3) ρ ∧ ‖ρ - box 0 L‖ ^ 2 ≤ ε * L ^ 3
  rw [div_le_iff₀ e0] at L3
  --> L3 : 6 * |g| * (2 * a + 4) ≤ L * ε
  have Lp : 0 < L := by linarith
  set J := ⌊(L - 4 - a) / a⌋₊
  have J1 : J * a ≤ L - 4 - a := (le_div_iff₀ a0).1 (Nat.floor_le (div_nonneg (by linarith) a0.le))
  have J2 : L - 4 - a < (J + 1) * a := (div_lt_iff₀ a0).1 (Nat.lt_floor_add_one _)
  have J3 : (J * a) ^ 3 ≤ L ^ 3 := by gcongr; /-> ⊢ ↑J * a ≤ L -/ linarith
  obtain ⟨F, rfl⟩ : ∃ F, M = J ^ 3 * N + F := Nat.exists_eq_add_of_le (by rify; rw [hN, hM]; /-> ⊢ ↑J ^ 3 * a ^ 3 ≤ L ^ 3 -/ linarith)
  --> ⊢ ∃ ρ, Mix c (J ^ 3 * N + F) (cube 0 L) ((g + ε) * L ^ 3) ρ ∧ ‖ρ - box 0 L‖ ^ 2 ≤ ε * L ^ 3
  have sv := sv σ a J a0 m fun x hx => by_contra fun k => hx (by simp [σ, box_apply, k, not_imp_comm.1 (h.supp x) k])
  --> sv : ‖arr a J σ‖ ^ 2 ≤ C * ↑J ^ 3 * ‖σ‖ ^ 2
  have eg : J ^ 3 * (e + C * ‖σ‖ ^ 2) ≤ (g + ε / 2) * L ^ 3 := by
    have e1 : J ^ 3 * (e + C * ‖σ‖ ^ 2) = g * (J * a) ^ 3 := by simp only [g]; /-> ⊢ ↑J ^ 3 * (e + C * ‖σ‖ ^ 2) = (e + C * ‖σ‖ ^ 2) / a ^ 3 * (↑J * a) ^ 3 -/ field_simp
    have e2 : L ^ 3 - (J * a) ^ 3 ≤ 3 * L ^ 2 * (2 * a + 4) := by
      have : 0 ≤ (L - J * a) ^ 2 * (2 * L + J * a) := by positivity
      linarith [mul_le_mul_of_nonneg_left J2.le (sq_nonneg L)]
    linarith [mul_le_mul (neg_le_abs g) e2 (by linarith) (abs_nonneg g), mul_le_mul_of_nonneg_left L3 (sq_nonneg L)]
  have pos : 0 < ε / 36 * L ^ 3 := by positivity
  obtain ⟨r, p, q⟩ := Mix.maurey (c := c) (N := J ^ 3 * N + F) (A := cube 0 L) (e := (g + ε) * L ^ 3) (box 0 L)
    (D := 2 * (C * J ^ 3 * ‖σ‖ ^ 2) + 2 * (ε / 36 * L ^ 3)) (d := 2 * √(ε / 36 * L ^ 3)) (by positivity) fun f => by
    --> f : Ch
    --> ⊢ ∃ ρ, Mix c (J ^ 3 * N + F) (cube 0 L) ((g + ε) * L ^ 3 - ‖ρ - box 0 L‖ ^ 2 / 2) ρ ∧ ‖ρ - box 0 L‖ ^ 2 ≤ 2 * (C * ↑J ^ 3 * ‖σ‖ ^ 2) + 2 * (ε / 36 * L ^ 3) ∧ ⟪f, ρ - box 0 L⟫ ≤ 2 * √(ε / 36 * L ^ 3) * ‖f‖
    obtain ⟨t, ht, l⟩ := shift_exists a0 J (dg 2) f σ
    --> t : Space;  ht : t ∈ cube (dg 2) a
    --> l : ⟪f, (tr t) (arr a J σ)⟫ ≤ ⟪f, conv σ (box (dg 2) (↑J * a))⟫ / a ^ 3
    have ht (k) : 2 ≤ t k ∧ t k + J * a + 2 ≤ L := ⟨(ht k).1, by have := (ht k).2; simp at this; /-> k : Fin 3;  this : t.ofLp k < 2 + a  ⊢ t.ofLp k + ↑J * a + 2 ≤ L -/ linarith⟩
    obtain ⟨r, p, q⟩ := fr t (J * a) F ht (by linarith) (by push_cast [hN] at hM; /-> hM : ↑J ^ 3 * a ^ 3 + ↑F = L ^ 3  ⊢ ↑F = L ^ 3 - (↑J * a) ^ 3 -/ linarith)
    --> r : Ch;  p : Mix c F (cube 0 L \ cube t (↑J * a)) (ε / 36 * L ^ 3) r
    --> q : ‖r - (box 0 L - box t (↑J * a))‖ ^ 2 ≤ ε / 36 * L ^ 3
    have eq : tr t (arr a J ρ) + r - box 0 L = tr t (arr a J σ) + (r - (box 0 L - box t (J * a))) := by
      simp only [σ, arr_sub, arr_box a0, map_sub, tr_box, add_zero]; /-> ⊢ (tr t) (arr a J ρ) + r - box 0 L = (tr t) (arr a J ρ) - box t (↑J * a) + (r - (box 0 L - box t (↑J * a))) -/ abel
    have b := normsq_add_le (tr t (arr a J σ)) (r - (box 0 L - box t (J * a)))
    --> b : ‖(tr t) (arr a J σ) + (r - (box 0 L - box t (↑J * a)))‖ ^ 2 ≤ 2 * ‖(tr t) (arr a J σ)‖ ^ 2 + 2 * ‖r - (box 0 L - box t (↑J * a))‖ ^ 2
    rw [norm_tr, ← eq] at b
    --> b : ‖(tr t) (arr a J ρ) + r - box 0 L‖ ^ 2 ≤ 2 * ‖arr a J σ‖ ^ 2 + 2 * ‖r - (box 0 L - box t (↑J * a))‖ ^ 2
    refine ⟨tr t (arr a J ρ) + r, (((Mix.array (J := J) a0 fun _ => h).tr t).add p Set.disjoint_sdiff_right).mono rfl
      (Set.union_subset (fun x a k => by have := a k; have := ht k; simp; constructor <;> linarith) Set.diff_subset) ?_ rfl, by linarith, ?_⟩
    --> ⊢ ∑ j, e + ε / 36 * L ^ 3 ≤ (g + ε) * L ^ 3 - ‖(tr t) (arr a J ρ) + r - box 0 L‖ ^ 2 / 2
    · rw [show ∑ _ : Fin 3 → Fin J, e = J ^ 3 * e by simp]; /-> ⊢ ↑J ^ 3 * e + ε / 36 * L ^ 3 ≤ (g + ε) * L ^ 3 - ‖(tr t) (arr a J ρ) + r - box 0 L‖ ^ 2 / 2 -/ linarith
    --> ⊢ ⟪f, (tr t) (arr a J ρ) + r - box 0 L⟫ ≤ 2 * √(ε / 36 * L ^ 3) * ‖f‖
    · rw [eq, inner_add_right]
      --> ⊢ ⟪f, (tr t) (arr a J σ)⟫ + ⟪f, r - (box 0 L - box t (↑J * a))⟫ ≤ 2 * √(ε / 36 * L ^ 3) * ‖f‖
      have l1 := (real_inner_le_norm f _).trans (mul_le_mul_of_nonneg_left (le_sqrt_of_sq_le q) (norm_nonneg f))
      --> l1 : ⟪f, r - (box 0 L - box t (↑J * a))⟫ ≤ ‖f‖ * √(ε / 36 * L ^ 3)
      have l2 := (real_inner_le_norm f _).trans (mul_le_mul_of_nonneg_left (le_sqrt_of_sq_le
        ((cs (J * a) (by linarith) (dg 2)).trans (mul_le_mul_of_nonneg_left J3 d0.le))) (norm_nonneg f))
      --> l2 : ⟪f, conv σ (box (dg 2) (↑J * a))⟫ ≤ ‖f‖ * √(ε / 36 * L ^ 3)
      have l3 := (div_le_div_of_nonneg_right l2 (pow_pos a0 3).le).trans (div_le_self (by positivity) (one_le_pow₀ a1))
      --> l3 : ⟪f, conv σ (box (dg 2) (↑J * a))⟫ / a ^ 3 ≤ ‖f‖ * √(ε / 36 * L ^ 3)
      linarith
  --> r : Ch;  p : Mix c (J ^ 3 * N + F) (cube 0 L) ((g + ε) * L ^ 3) r
  --> q : ‖r - box 0 L‖ ≤ 3 * (2 * √(ε / 36 * L ^ 3))
  exact ⟨r, p, (pow_le_pow_left₀ (norm_nonneg _) q 2).trans_eq (by rw [mul_pow, mul_pow, sq_sqrt pos.le]; /-> ⊢ 3 ^ 2 * (2 ^ 2 * (ε / 36 * L ^ 3)) = ε * L ^ 3 -/ ring)⟩

lemma reflect_ae (a : ℝ) : ∀ᵐ x : Space, dg a - x ∈ cube 0 a ↔ x ∈ cube 0 a := by
  have n (b : ℝ) : ∀ᵐ x : Space, ∀ k, x k ≠ b := ae_all_iff.2 fun k =>
    (PiLp.volume_preserving_ofLp _).quasiMeasurePreserving.ae (Measure.ae_eval_ne (fun _ => volume) k b)
  filter_upwards [n 0, n a] with x h0 h1
  --> x : Space;  h0 : ∀ (k : Fin 3), x.ofLp k ≠ 0;  h1 : ∀ (k : Fin 3), x.ofLp k ≠ a
  refine forall_congr' fun k => ?_
  --> k : Fin 3
  --> ⊢ WithLp.ofLp 0 k ≤ (dg a - x).ofLp k ∧ (dg a - x).ofLp k < WithLp.ofLp 0 k + a ↔ WithLp.ofLp 0 k ≤ x.ofLp k ∧ x.ofLp k < WithLp.ofLp 0 k + a
  have := h0 k; have := h1 k; simp; /-> this✝ : x.ofLp k ≠ 0;  this : x.ofLp k ≠ a  ⊢ x.ofLp k ≤ a ∧ 0 < x.ofLp k ↔ 0 ≤ x.ofLp k ∧ x.ofLp k < a -/ grind

lemma homog : ∃ C, 0 < C ∧ ∀ {c a e : ℝ} {N : ℕ} {ρ}, 1 ≤ a → N = a ^ 3 → Mix c N (cube 0 a) e ρ → Good c ((e + C * ‖ρ - box 0 a‖ ^ 2) / a ^ 3) := by
  obtain ⟨C, C0, H⟩ := homog0
  --> C : ℝ;  C0 : 0 < C
  --> H : ∀ {c a e : ℝ} {N : ℕ} {ρ : Ch}, 1 ≤ a → ↑N = a ^ 3 → Mix c N (cube 0 a) e ρ → (∀ (x : Space), ∫ (y : Space), ↑(ρ - box 0 a) y * ⟪x, y⟫ = 0) → Good c ((e + C * ‖ρ - box 0 a‖ ^ 2) / a ^ 3)
  refine ⟨C + 1 / 2, by positivity, fun {c a e N ρ} a1 hN h => ?_⟩
  --> c a e : ℝ;  N : ℕ;  ρ : Ch;  a1 : 1 ≤ a;  hN : ↑N = a ^ 3;  h : Mix c N (cube 0 a) e ρ
  --> ⊢ Good c ((e + (C + 1 / 2) * ‖ρ - box 0 a‖ ^ 2) / a ^ 3)
  have a0 : 0 < a := by linarith
  have ne : (-1 : ℝ) ≠ 0 := by simp
  have cg {f g : Ch} (k : ∀ᵐ x, f x = g x) (u : Space → ℝ) : ∫ x, f x * u x = ∫ x, g x * u x := integral_congr_ae (k.mono fun x k => by simp only [k])
  have cn {f g : Ch} (k : ∀ᵐ x, f x = g x) : ‖f‖ ^ 2 = ‖g‖ ^ 2 := by simp only [normsq_eq, DK, pot, cg k]
  set σ := ρ - box 0 a
  --> ⊢ Good c ((e + (C + 1 / 2) * ‖σ‖ ^ 2) / a ^ 3)
  have m : mass σ = 0 := by simp [σ, h.mass, hN, mass_box _ a0.le]
  set r := (aff (dg a) (-1) ρ).cut (box 0 a).bm
  have r1 : ∀ᵐ x, r x = aff (dg a) (-1) ρ x := (reflect_ae a).mono fun x k => by
    --> x : Space;  k : dg a - x ∈ cube 0 a ↔ x ∈ cube 0 a  ⊢ ↑r x = ↑((aff (dg a) (-1)) ρ) x
    have := h.supp (dg a - x)
    --> this : ↑ρ (dg a - x) ≠ 0 → dg a - x ∈ cube 0 a
    have e : aff (dg a) (-1) ρ x = ρ (dg a - x) := by rw [aff_apply]; /-> ⊢ (|(-1)| ^ 3)⁻¹ * ↑ρ ((-1)⁻¹ • (x - dg a)) = ↑ρ (dg a - x) -/ norm_num
    simp only [r, Ch.cut_apply, e, box_apply]; split_ifs with hx
    --> hx : x ∈ cube 0 a  ⊢ ↑ρ (dg a - x) * 1 = ↑ρ (dg a - x)
    · simp
    --> hx : x ∉ cube 0 a  ⊢ ↑ρ (dg a - x) * 0 = ↑ρ (dg a - x)
    · simp [not_imp_comm.1 this (mt k.1 hx)]
  have r2 : ∀ᵐ x, (r - box 0 a) x = aff (dg a) (-1) σ x := by
    filter_upwards [r1, reflect_ae a] with x k l
    --> x : Space;  k : ↑r x = ↑((aff (dg a) (-1)) ρ) x;  l : dg a - x ∈ cube 0 a ↔ x ∈ cube 0 a
    by_cases x ∈ cube 0 a <;> simp [k, σ, aff_apply, box_apply, l, *]
  have k := h.aff (B := {x | ∀ k, x k ∈ Set.Icc 0 a}) (dg a) ne fun x hx k => by have := hx k; simp at this ⊢; /-> x : Space;  hx : (-1)⁻¹ • (x - dg a) ∈ cube 0 a;  k : Fin 3;  this : x.ofLp k ≤ a ∧ 0 < x.ofLp k  ⊢ 0 ≤ x.ofLp k ∧ x.ofLp k ≤ a -/ exact ⟨this.2.le, this.1⟩
  --> k : Mix (c * |(-1)|) N {x | ∀ (k : Fin 3), x.ofLp k ∈ Set.Icc 0 a} (e / |(-1)|) ((aff (dg a) (-1)) ρ)
  simp only [abs_neg, abs_one, mul_one, div_one] at k
  --> k : Mix c N {x | ∀ (k : Fin 3), x.ofLp k ∈ Set.Icc 0 a} e ((aff (dg a) (-1)) ρ)
  have hr : Mix c N (cube 0 a) e r := ⟨by rw [← k.mass]; simpa [mass_eq] using cg r1 fun _ => 1, fun x hx => box_supp (right_ne_zero_of_mul hx), fun f => by
    --> f : Ch  ⊢ ∃ e' ρ', Pure c N (cube 0 a) e' ρ' ∧ e' + ‖ρ' - f‖ ^ 2 / 2 ≤ e + ‖r - f‖ ^ 2 / 2
    obtain ⟨e', ρ', ⟨ψ, t, w, h1, h2, h3, h4⟩, l⟩ := k.ex f
    --> e' : ℝ;  ρ' : Ch;  l : e' + ‖ρ' - f‖ ^ 2 / 2 ≤ e + ‖(aff (dg a) (-1)) ρ - f‖ ^ 2 / 2
    --> ψ : (Fin N → Space) → ℝ;  t w : ℝ;  h1 : WF ψ t w ρ';  h2 : Anti ψ
    --> h3 : ∀ (x : Fin N → Space), ψ x ≠ 0 → ∀ (i : Fin N), x i ∈ {x | ∀ (k : Fin 3), x.ofLp k ∈ Set.Icc 0 a}
    --> h4 : c * t + w - ‖ρ'‖ ^ 2 / 2 ≤ e'
    exact ⟨e', ρ', ⟨ψ, t, w, h1, h2, open_supp h1.cont h3, h4⟩, by rwa [cn (f := r - f) (g := aff (dg a) (-1) ρ - f) (by simpa using r1)]⟩⟩
  have nr : ‖r - box 0 a‖ ^ 2 = ‖σ‖ ^ 2 := by rw [cn r2, norm_aff _ (by simp)]
  have av := Mix.avg (c := c) (N := N) (A := cube 0 a) (e := e + ‖σ‖ ^ 2 / 2) (box 0 a) (ρ := ![ρ, r]) (by simpa [Fin.forall_fin_two, nr, σ] using ⟨h, hr⟩)
  --> av : Mix c N (cube 0 a) (e + ‖σ‖ ^ 2 / 2) ((↑(Fintype.card (Fin (Nat.succ 0).succ)))⁻¹ • ∑ i, (![ρ, r] i - box 0 a) + box 0 a)
  simp only [Fintype.card_fin, Fin.sum_univ_two, Matrix.cons_val_zero, Matrix.cons_val_one] at av
  --> av : Mix c N (cube 0 a) (e + ‖σ‖ ^ 2 / 2) ((↑(Nat.succ 0).succ)⁻¹ • (ρ - box 0 a + (r - box 0 a)) + box 0 a)
  refine (H a1 hN av fun x => ?_).mono (div_le_div_of_nonneg_right ?_ (by positivity)) <;> rw [add_sub_cancel_right]
  --> x : Space  ⊢ ∫ (y : Space), ↑((↑(Nat.succ 0).succ)⁻¹ • (ρ - box 0 a + (r - box 0 a))) y * ⟪x, y⟫ = 0
  · simp only [Ch.smul_apply, Ch.add_apply, mul_assoc, add_mul, integral_const_mul]
    --> ⊢ (↑(Nat.succ 0).succ)⁻¹ * ∫ (a_1 : Space), ↑(ρ - box 0 a) a_1 * ⟪x, a_1⟫ + ↑(r - box 0 a) a_1 * ⟪x, a_1⟫ = 0
    rw [integral_add (Ch.intc _ (by fun_prop)) (Ch.intc _ (by fun_prop)), cg r2, integral_aff _ ne,
      ← integral_add (σ.intc (by fun_prop)) (σ.intc (by fun_prop))]
    --> ⊢ (↑(Nat.succ 0).succ)⁻¹ * ∫ (a_1 : Space), ↑σ a_1 * ⟪x, a_1⟫ + ↑σ a_1 * ⟪x, dg a + -1 • a_1⟫ = 0
    simp [← mul_add, inner_add_right, integral_mul_const, ← mass_eq, m]
  --> ⊢ e + ‖σ‖ ^ 2 / 2 + C * ‖(↑(Nat.succ 0).succ)⁻¹ • (ρ - box 0 a + (r - box 0 a))‖ ^ 2 ≤ e + (C + 1 / 2) * ‖σ‖ ^ 2
  · have := normsq_add_le σ (r - box 0 a)
    --> this : ‖σ + (r - box 0 a)‖ ^ 2 ≤ 2 * ‖σ‖ ^ 2 + 2 * ‖r - box 0 a‖ ^ 2
    rw [norm_smul, mul_pow]; norm_num; /-> ⊢ e + ‖σ‖ ^ 2 / 2 + C * (1 / 4 * ‖ρ - box 0 a + (r - box 0 a)‖ ^ 2) ≤ e + (C + 1 / 2) * ‖σ‖ ^ 2 -/ nlinarith

/-- Cubes with a mean field can be diluted in material without one. -/
theorem thermo {E B : ℝ} (h : ∃ᶠ m : ℕ in atTop, ∃ e ρ, Mix c (m ^ 3) (cube 0 m) e ρ ∧ e + ‖ρ - box 0 m‖ ^ 2 / 2 ≤ E * m ^ 3 ∧
    ‖ρ - box 0 m‖ ^ 2 ≤ B * m ^ 3) : Good c E := by
  obtain ⟨C, C0, H⟩ := homog
  --> C : ℝ;  C0 : 0 < C
  --> H : ∀ {c a e : ℝ} {N : ℕ} {ρ : Ch}, 1 ≤ a → ↑N = a ^ 3 → Mix c N (cube 0 a) e ρ → Good c ((e + C * ‖ρ - box 0 a‖ ^ 2) / a ^ 3)
  obtain ⟨Q, Q0, sv⟩ := sieve
  --> Q : ℝ;  Q0 : 0 < Q
  --> sv : ∀ (f : Ch) (a : ℝ) (J : ℕ), 0 < a → mass f = 0 → (∀ (x : Space), ↑f x ≠ 0 → x ∈ cube 0 a) → ‖arr a J f‖ ^ 2 ≤ Q * ↑J ^ 3 * ‖f‖ ^ 2
  refine good_closed fun ε e0 => ?_
  --> ε : ℝ;  e0 : ε > 0  ⊢ ∃ g' ≤ E + ε, Good c g'
  obtain ⟨K, K1, K2⟩ := ((eventually_ge_atTop 1).and (((tendsto_pow_atTop three_ne_zero).comp (tendsto_natCast_atTop_atTop (R := ℝ))).eventually_ge_atTop (8 * C * Q * B / ε))).exists
  --> K : ℕ;  K1 : 1 ≤ K;  K2 : 8 * C * Q * B / ε ≤ ((fun x => x ^ 3) ∘ Nat.cast) K
  have : NeZero K := ⟨by omega⟩
  have K1 : (1 : ℝ) ≤ K := by exact_mod_cast K1
  have V1 : (1 : ℝ) ≤ K ^ 3 := one_le_pow₀ K1
  have card : (Fintype.card (Fin 3 → Fin K) : ℝ) = K ^ 3 := by simp
  rw [Function.comp, div_le_iff₀ e0] at K2
  --> K2 : 8 * C * Q * B ≤ ↑K ^ 3 * ε
  set V : ℝ := K ^ 3
  have step (g) (G : Good c g) : Good c (E + ε / 2 + (1 - V⁻¹) * (g - (E + ε / 2))) := by
    have : ∀ᶠ δ : ℝ in nhds 0, (V - 1) * δ ^ 2 + √B * ((V + 1) * δ) + (2 * C + 1 / 2) * ((V + 1) * δ) ^ 2 < ε / 4 :=
      ContinuousAt.eventually_lt (by fun_prop) continuousAt_const (by simpa)
    obtain ⟨δ, d0, d1⟩ := this.exists_gt
    --> δ : ℝ;  d0 : 0 < δ
    --> d1 : (V - 1) * δ ^ 2 + √B * ((V + 1) * δ) + (2 * C + 1 / 2) * ((V + 1) * δ) ^ 2 < ε / 4
    obtain ⟨m, ⟨e, ρ, hb, he, hB⟩, m1, G⟩ := (h.and_eventually (tendsto_natCast_atTop_atTop.eventually ((eventually_ge_atTop 1).and (G (δ ^ 2) (by positivity))))).exists
    --> m : ℕ;  e : ℝ;  ρ : Ch;  hb : Mix c (m ^ 3) (cube 0 ↑m) e ρ
    --> he : e + ‖ρ - box 0 ↑m‖ ^ 2 / 2 ≤ E * ↑m ^ 3;  hB : ‖ρ - box 0 ↑m‖ ^ 2 ≤ B * ↑m ^ 3;  m1 : 1 ≤ ↑m
    --> G : ∀ (N : ℕ), ↑N = ↑m ^ 3 → ∃ ρ, Mix c N (cube 0 ↑m) ((g + δ ^ 2) * ↑m ^ 3) ρ ∧ ‖ρ - box 0 ↑m‖ ^ 2 ≤ δ ^ 2 * ↑m ^ 3
    obtain ⟨r, hg, hd⟩ := G (m ^ 3) (by simp)
    --> r : Ch;  hg : Mix c (m ^ 3) (cube 0 ↑m) ((g + δ ^ 2) * ↑m ^ 3) r
    --> hd : ‖r - box 0 ↑m‖ ^ 2 ≤ δ ^ 2 * ↑m ^ 3
    have m0 : (0 : ℝ) < m := by linarith
    obtain ⟨s, s0, hs⟩ : ∃ s > 0, (m : ℝ) ^ 3 = s ^ 2 := ⟨√(m ^ 3), by positivity, (sq_sqrt (by positivity)).symm⟩
    set σ := ρ - box 0 m
    set τ := r - box 0 m
    have n1 : ‖σ‖ ≤ √B * s := (le_sqrt_of_sq_le hB).trans_eq (by rw [hs, sqrt_mul' _ (sq_nonneg s), sqrt_sq s0.le])
    have n2 : ‖τ‖ ≤ δ * s := le_of_sq_le_sq (by rwa [mul_pow, ← hs]) (by positivity)
    set R := fun j : Fin 3 → Fin K => arr m K τ - tr ((m : ℝ) • pt j) τ
    have n3 (j) : ‖R j‖ ≤ (V + 1) * δ * s := by
      have : ‖arr m K τ‖ ≤ V * ‖τ‖ := (norm_sum_le _ _).trans (by simp [V])
      refine (norm_sub_le _ _).trans ?_
      --> ⊢ ‖arr (↑m) K τ‖ + ‖(tr (↑m • pt j)) τ‖ ≤ (V + 1) * δ * s
      rw [norm_tr]; /-> ⊢ ‖arr (↑m) K τ‖ + ‖τ‖ ≤ (V + 1) * δ * s -/ nlinarith
    have av := Mix.avg (c := c) (N := K ^ 3 * m ^ 3) (A := cube 0 (K * m)) (box 0 (K * m)) (ρ := fun j => tr ((m : ℝ) • pt j) σ + R j + box 0 (K * m))
      (e := (E + (V - 1) * (g + δ ^ 2) + √B * ((V + 1) * δ) + ((V + 1) * δ) ^ 2 / 2) * s ^ 2) fun j => by
      --> j : Fin 3 → Fin K
      --> ⊢ Mix c (K ^ 3 * m ^ 3) (cube 0 (↑K * ↑m)) ((E + (V - 1) * (g + δ ^ 2) + √B * ((V + 1) * δ) + ((V + 1) * δ) ^ 2 / 2) * s ^ 2 - ‖(tr (↑m • pt j)) σ + R j + box 0 (↑K * ↑m) - box 0 (↑K * ↑m)‖ ^ 2 / 2) ((tr (↑m • pt j)) σ + R j + box 0 (↑K * ↑m))
      refine (Mix.array (N := m ^ 3) (c := c) m0 (e := fun i => (g + δ ^ 2) * m ^ 3 + if i = j then e - (g + δ ^ 2) * m ^ 3 else 0)
        (ρ := fun i => r + if i = j then ρ - r else 0) fun i => by split_ifs <;> simpa).mono rfl le_rfl ?_ ?_
      --> ⊢ ∑ j_1, ((g + δ ^ 2) * ↑m ^ 3 + if j_1 = j then e - (g + δ ^ 2) * ↑m ^ 3 else 0) ≤ … - …
      · rw [add_sub_cancel_right, sum_add_distrib, sum_const, card_univ, nsmul_eq_mul, card, Fintype.sum_ite_eq', norm_add_sq_real, norm_tr]
        --> ⊢ V * ((g + δ ^ 2) * ↑m ^ 3) + (e - (g + δ ^ 2) * ↑m ^ 3) ≤ … - (‖σ‖ ^ 2 + 2 * ⟪(tr (↑m • pt j)) σ, R j⟫ + ‖R j‖ ^ 2) / 2
        have := (real_inner_le_norm (tr ((m : ℝ) • pt j) σ) (R j)).trans (mul_le_mul ((norm_tr _ _).trans_le n1) (n3 j) (norm_nonneg _) (by positivity))
        --> this : ⟪(tr (↑m • pt j)) σ, R j⟫ ≤ √B * s * ((V + 1) * δ * s)
        rw [hs] at he ⊢; /-> he : e + ‖σ‖ ^ 2 / 2 ≤ E * s ^ 2  ⊢ V * ((g + δ ^ 2) * s ^ 2) + (e - (g + δ ^ 2) * s ^ 2) ≤ … -/ linarith [pow_le_pow_left₀ (norm_nonneg _) (n3 j) 2]
      --> ⊢ ∑ j_1, (tr (↑m • pt j_1)) (r + if j_1 = j then ρ - r else 0) = (tr (↑m • pt j)) σ + R j + box 0 (↑K * ↑m)
      · simp only [R, τ, σ, arr_sub, arr_box m0]
        --> ⊢ … = (tr (↑m • pt j)) (ρ - box 0 ↑m) + (arr (↑m) K r - box 0 (↑K * ↑m) - (tr (↑m • pt j)) (r - box 0 ↑m)) + box 0 (↑K * ↑m)
        simp only [map_add, apply_ite (tr _), map_zero, sum_add_distrib, Fintype.sum_ite_eq', map_sub, arr]; /-> ⊢ ∑ x, (tr (↑m • pt x)) r + ((tr (↑m • pt j)) ρ - (tr (↑m • pt j)) r) = (tr (↑m • pt j)) ρ - (tr (↑m • pt j)) (box 0 ↑m) + (∑ x, (tr (↑m • pt x)) r - box 0 (↑K * ↑m) - ((tr (↑m • pt j)) r - (tr (↑m • pt j)) (box 0 ↑m))) + box 0 (↑K * ↑m) -/ abel
    --> av : Mix c (K ^ 3 * m ^ 3) (cube 0 (↑K * ↑m)) ((E + (V - 1) * (g + δ ^ 2) + √B * ((V + 1) * δ) + ((V + 1) * δ) ^ 2 / 2) * s ^ 2) ((↑(Fintype.card (Fin 3 → Fin K)))⁻¹ • ∑ i, ((tr (↑m • pt i)) σ + R i + box 0 (↑K * ↑m) - box 0 (↑K * ↑m)) + box 0 (↑K * ↑m))
    refine (H (one_le_mul_of_one_le_of_one_le K1 m1) (by push_cast; ring) av).mono ?_
    --> ⊢ ((E + (V - 1) * (g + δ ^ 2) + √B * ((V + 1) * δ) + ((V + 1) * δ) ^ 2 / 2) * s ^ 2 + C * ‖(↑(Fintype.card (Fin 3 → Fin K)))⁻¹ • ∑ i, ((tr (↑m • pt i)) σ + R i + box 0 (↑K * ↑m) - box 0 (↑K * ↑m)) + box 0 (↑K * ↑m) - box 0 (↑K * ↑m)‖ ^ 2) / (↑K * ↑m) ^ 3 ≤ E + ε / 2 + (1 - V⁻¹) * (g - (E + ε / 2))
    simp only [add_sub_cancel_right, card, sum_add_distrib, smul_add]
    --> ⊢ (… + C * ‖V⁻¹ • ∑ x, (tr (↑m • pt x)) σ + V⁻¹ • ∑ x, R x‖ ^ 2) / (↑K * ↑m) ^ 3 ≤ …
    have l1 : C * ‖V⁻¹ • arr m K σ‖ ^ 2 ≤ ε / 8 * s ^ 2 := by
      have := sv σ m K m0 (by simp [σ, hb.mass, mass_box]) fun x hx => by_contra fun k => hx (by simp [σ, box_apply, k, not_imp_comm.1 (hb.supp x) k])
      --> this : ‖arr (↑m) K σ‖ ^ 2 ≤ Q * ↑K ^ 3 * ‖σ‖ ^ 2
      rw [norm_smul, mul_pow, norm_of_nonneg (by positivity)]; grw [this, hB, hs]
      --> ⊢ C * (V⁻¹ ^ 2 * (Q * ↑K ^ 3 * (B * s ^ 2))) ≤ ε / 8 * s ^ 2
      change _ * (_ * (Q * V * _)) ≤ _
      --> ⊢ C * (V⁻¹ ^ 2 * (Q * V * (B * s ^ 2))) ≤ ε / 8 * s ^ 2
      field_simp; /-> ⊢ C * Q * B * 8 ≤ V * ε -/ linarith
    have l2 : ‖V⁻¹ • ∑ j, R j‖ ≤ (V + 1) * δ * s := by
      rw [norm_smul, norm_of_nonneg (by positivity), inv_mul_le_iff₀ (by positivity)]
      --> ⊢ ‖∑ j, R j‖ ≤ V * ((V + 1) * δ * s)
      exact (norm_sum_le_of_le _ fun j _ => n3 j).trans (by simp [V])
    have l3 := mul_le_mul_of_nonneg_left (normsq_add_le (V⁻¹ • arr m K σ) (V⁻¹ • ∑ j, R j)) C0.le
    --> l3 : C * ‖V⁻¹ • arr (↑m) K σ + V⁻¹ • ∑ j, R j‖ ^ 2 ≤ C * (2 * ‖V⁻¹ • arr (↑m) K σ‖ ^ 2 + 2 * ‖V⁻¹ • ∑ j, R j‖ ^ 2)
    have l4 := mul_le_mul_of_nonneg_left (pow_le_pow_left₀ (norm_nonneg _) l2 2) C0.le
    --> l4 : C * ‖V⁻¹ • ∑ j, R j‖ ^ 2 ≤ C * ((V + 1) * δ * s) ^ 2
    have e1 : (E + ε / 2 + (1 - V⁻¹) * (g - (E + ε / 2))) * (K * m) ^ 3 = (E + ε / 2 + (V - 1) * g) * s ^ 2 := by
      rw [mul_pow, hs]; simp only [V]; field_simp; /-> ⊢ (E * 2 + ε) * ↑K ^ 3 + (↑K ^ 3 - 1) * (2 * g - (E * 2 + ε)) = E * 2 + ε + 2 * (↑K ^ 3 - 1) * g -/ ring
    rw [div_le_iff₀ (by positivity), e1]
    --> ⊢ … + … ≤ (E + ε / 2 + (V - 1) * g) * s ^ 2
    unfold arr at l1 l3
    --> l1 : C * ‖V⁻¹ • ∑ j, (tr (↑m • pt j)) σ‖ ^ 2 ≤ ε / 8 * s ^ 2
    --> l3 : C * ‖V⁻¹ • ∑ j, (tr (↑m • pt j)) σ + V⁻¹ • ∑ j, R j‖ ^ 2 ≤ C * (2 * ‖V⁻¹ • ∑ j, (tr (↑m • pt j)) σ‖ ^ 2 + 2 * ‖V⁻¹ • ∑ j, R j‖ ^ 2)
    linarith [mul_le_mul_of_nonneg_right d1.le (sq_nonneg s)]
  obtain ⟨e, ρ, a⟩ := atom c
  --> e : ℝ;  ρ : Ch;  a : Mix c 1 (cube 0 1) e ρ
  obtain ⟨g, G⟩ : ∃ g, Good c g := ⟨_, H le_rfl (by simp) a⟩
  have it (n : ℕ) : Good c (E + ε / 2 + (1 - V⁻¹) ^ n * (g - (E + ε / 2))) := by
    induction n with
    --> ⊢ Good c (E + ε / 2 + (1 - V⁻¹) ^ 0 * (g - (E + ε / 2)))
    | zero => simpa
    --> ih : Good c (E + ε / 2 + (1 - V⁻¹) ^ n * (g - (E + ε / 2)))
    --> ⊢ Good c (E + ε / 2 + (1 - V⁻¹) ^ (n + 1) * (g - (E + ε / 2)))
    | succ n ih => exact (step _ ih).mono (le_of_eq (by ring))
  obtain ⟨n, hn⟩ := (((tendsto_pow_atTop_nhds_zero_of_lt_one (r := 1 - V⁻¹) (sub_nonneg.2 (inv_le_one_of_one_le₀ V1))
    (sub_lt_self _ (by positivity))).mul_const (g - (E + ε / 2))).eventually_le_const (u := ε / 2) (by simpa)).exists
  --> n : ℕ;  hn : (1 - V⁻¹) ^ n * (g - (E + ε / 2)) ≤ ε / 2
  exact ⟨_, by linarith, it n⟩

lemma good_exists (c) : ∃ g, Good c g := by
  obtain ⟨C, -, H⟩ := homog
  --> C : ℝ
  --> H : ∀ {c a e : ℝ} {N : ℕ} {ρ : Ch}, 1 ≤ a → ↑N = a ^ 3 → Mix c N (cube 0 a) e ρ → Good c ((e + C * ‖ρ - box 0 a‖ ^ 2) / a ^ 3)
  obtain ⟨e, ρ, a⟩ := atom c
  --> e : ℝ;  ρ : Ch;  a : Mix c 1 (cube 0 1) e ρ
  exact ⟨_, H le_rfl (by simp) a⟩

end Gas
end

/-! Two dilated copies of the polarised gas make an unpolarised one. -/
noncomputable section
namespace Gas
open MeasureTheory Real Filter Finset Topology
open scoped RealInnerProductSpace

lemma aff_box {s : ℝ} (s0 : 0 < s) (L) : aff 0 s (box 0 L) = (s ^ 3)⁻¹ • box 0 (s * L) := by
  ext; /-> x✝ : Space  ⊢ ↑((aff 0 s) (box 0 L)) x✝ = ↑((s ^ 3)⁻¹ • box 0 (s * L)) x✝ -/ classical rw [aff_apply, Ch.smul_apply, box_apply, box_apply, smul_mem_cube s0, abs_of_pos s0]
lemma jel_aff {s : ℝ} (s0 : 0 < s) (w ρ b) : jel (w / |s|) (aff 0 s ρ) (aff 0 s b) = jel w ρ b / s := by
  simp only [jel, ← map_sub, normsq_aff 0 s0.ne', abs_of_pos s0]; /-> ⊢ w / s - ‖ρ‖ ^ 2 / s / 2 + ‖ρ - b‖ ^ 2 / s / 2 = (w - ‖ρ‖ ^ 2 / 2 + ‖ρ - b‖ ^ 2 / 2) / s -/ ring

lemma energy_eq (s0 : 0 < side) {N} {ψ : (Fin N → Space) → ℝ} {t w ρ} (h : WF ψ t w ρ) (n : ℕ) :
    energy (coulomb n) ψ = t + jel w ρ (aff 0 side (box 0 n)) := by
  have e (u : Space → ℝ) : ∫ t in Set.Icc (0 : Fin 3 → ℝ) (fun _ => n), u (∑ k, t k • edge k) = ∫ y, aff 0 side (box 0 n) y * u y := by
    rw [integral_aff _ s0.ne', integral_box, cube_eq]
    --> ⊢ … = ∫ (x : Space) in WithLp.ofLp ⁻¹' Set.univ.pi fun k => Set.Ico (WithLp.ofLp 0 k) (WithLp.ofLp 0 k + ↑n), u (0 + side • x)
    refine (setIntegral_congr_set (μ := volume) (Measure.univ_pi_Ico_ae_eq_Icc (f := 0) (g := fun _ : Fin 3 => (n : ℝ)))).symm.trans ?_
    --> ⊢ ∫ (x : Fin 3 → ℝ) in Set.univ.pi fun i => Set.Ico (0 i) ↑n, u (∑ k, x k • edge k) = …
    rw [← (PiLp.volume_preserving_ofLp _).setIntegral_preimage_emb (MeasurableEquiv.toLp 2 _).symm.measurableEmbedding]
    --> ⊢ ∫ (x : WithLp 2 (Fin 3 → ℝ)) in WithLp.ofLp ⁻¹' …, u (∑ k, x.ofLp k • edge k) ∂volume = …
    simp only [PiLp.zero_apply, Pi.zero_apply, zero_add]
    --> ⊢ ∫ (x : WithLp 2 (Fin 3 → ℝ)) in WithLp.ofLp ⁻¹' Set.univ.pi fun i => Set.Ico 0 ↑n, u (∑ k, x.ofLp k • edge k) ∂volume = ∫ (x : Space) in WithLp.ofLp ⁻¹' Set.univ.pi fun k => Set.Ico 0 ↑n, u (side • x)
    refine integral_congr_ae (ae_of_all _ fun x => congr_arg u ?_)
    --> x : WithLp 2 (Fin 3 → ℝ)  ⊢ ∑ k, x.ofLp k • edge k = side • x
    ext k; /-> k : Fin 3  ⊢ (∑ k, x.ofLp k • edge k).ofLp k = (side • x).ofLp k -/ fin_cases k <;> simp [edge, Fin.sum_univ_three, mul_comm]
  --> e : ∀ (u : Space → ℝ), ∫ (t : Fin 3 → ℝ) in Set.Icc 0 fun x => ↑n, u (∑ k, t k • edge k) = ∫ (y : Space), ↑((aff 0 side) (box 0 ↑n)) y * u y
  generalize aff 0 side (box 0 n) = b at *
  --> b : Ch;  e : ∀ (u : Space → ℝ), … = ∫ (y : Space), ↑b y * u y  ⊢ energy (coulomb n) ψ = t + jel w ρ b
  have e1 : background n = pot vc b := funext fun r => (e fun y => 1 / ‖r - y‖).trans (by simp [pot, vc])
  have e2 (x : Fin N → Space) : pairs vc x = 2 * ∑ i, ∑ j ∈ Iio i, 1 / ‖x i - x j‖ := by
    simp only [← filter_gt_eq_Iio, sum_filter]
    --> ⊢ pairs vc x = 2 * ∑ x_1, ∑ a, if a < x_1 then 1 / ‖x x_1 - x a‖ else 0
    rw [two_mul]; nth_rw 1 [sum_comm]; simp only [← sum_add_distrib]
    --> ⊢ pairs vc x = ∑ x_1, ∑ x_2, ((if x_1 < x_2 then 1 / ‖x x_2 - x x_1‖ else 0) + if x_2 < x_1 then 1 / ‖x x_1 - x x_2‖ else 0)
    refine sum_congr rfl fun i _ => sum_congr rfl fun j _ => ?_
    --> i : Fin N;  x✝¹ : i ∈ univ;  j : Fin N;  x✝ : j ∈ univ
    --> ⊢ vc (x i - x j) = (if i < j then 1 / ‖x j - x i‖ else 0) + if j < i then 1 / ‖x i - x j‖ else 0
    rcases lt_trichotomy i j with l | l | l
    --> l : i < j
    · simp [l, l.not_gt, vc, norm_sub_rev]
    --> l : i = j
    · simp [l, vc]
    --> l : j < i
    · simp [l, l.not_gt, vc]
  have := (((HI.mul ⟨h.pint, h.rep⟩ 2⁻¹).sub (h.hi (vc_ker.bm b))).add (HI.mul ⟨h.int, h.one⟩ (‖b‖ ^ 2 / 2))).congr (g := fun x => coulomb n x * ψ x ^ 2)
    (fun x => by rw [coulomb, e, e1, e2, normsq_eq, DK]; ring) rfl
  --> this : HI (fun x => coulomb n x * ψ x ^ 2) ((2⁻¹ * (2 * w) - ∫ (y : Space), ↑ρ y * pot vc b y) + ‖b‖ ^ 2 / 2 * 1)
  rw [energy, this.2, show kinetic ψ = 1 / 2 * ∫ x, grad2 ψ x from rfl, h.kin, jel, norm_sub_sq_real, inner_eq, DK]; /-> ⊢ 1 / 2 * (2 * t) + ((2⁻¹ * (2 * w) - ∫ (y : Space), ↑ρ y * pot vc b y) + ‖b‖ ^ 2 / 2 * 1) = t + (w - ‖ρ‖ ^ 2 / 2 + ((‖ρ‖ ^ 2 - 2 * ∫ (x : Space), ↑ρ x * pot vc b x) + ‖b‖ ^ 2) / 2) -/ ring

lemma gas_anti {n ψ} (h : IsGas n (n ^ 3) ψ) : Anti ψ := fun σ => by
  --> ⊢ ∀ (x : Fin (n ^ 3) → Space), ψ (x ∘ ⇑σ) = sg σ * ψ x
  induction σ using Equiv.Perm.swap_induction_on with
  --> ⊢ ∀ (x : Fin (n ^ 3) → Space), ψ (x ∘ ⇑1) = sg 1 * ψ x
  | one => simp [sg]
  | swap_mul σ i j ne ih =>
    --> i j : Fin (n ^ 3);  ne : i ≠ j;  ih : ∀ (x : Fin (n ^ 3) → Space), ψ (x ∘ ⇑σ) = sg σ * ψ x
    --> ⊢ ∀ (x : Fin (n ^ 3) → Space), ψ (x ∘ ⇑(Equiv.swap i j * σ)) = sg (Equiv.swap i j * σ) * ψ x
    intro x; rw [Equiv.Perm.coe_mul, ← Function.comp_assoc, ih, h.1.2.2.1 i j ne (by simp), sg_mul]; /-> x : Fin (n ^ 3) → Space  ⊢ sg σ * -ψ x = sg (Equiv.swap i j) * sg σ * ψ x -/ simp [sg, ne]

/-- A polarised state with its kinetic and Coulomb energy at unit density. -/
def Pol (n : ℕ) (t v : ℝ) : Prop := ∃ (ψ : (Fin (n ^ 3) → Space) → ℝ) (w : ℝ) (ρ : Ch), WF ψ t w ρ ∧ Anti ψ ∧ (∀ x, 0 ≤ ρ x) ∧
  (∀ x, ψ x ≠ 0 → ∀ i, x i ∈ cube 0 n) ∧ (∀ x, ρ x ≠ 0 → x ∈ cube 0 n) ∧ v = jel w ρ (box 0 n)

lemma gas_pol (s0 : 0 < side) {n ψ} (h : IsGas n (n ^ 3) ψ) : ∃ t v, Pol n t v ∧ energy (coulomb n) ψ = t / side ^ 2 + v / side := by
  have st : St ψ := ⟨h.1.1, h.1.2.1, h.1.2.2.2⟩
  have su := open_supp st.cont h.2
  --> su : ∀ (x : Fin (n ^ 3) → Space), ψ x ≠ 0 → ∀ (i : Fin (n ^ 3)), x i ∈ cube 0 (side * ↑n)
  obtain ⟨t, w, ρ, k, p, q⟩ := st.wf su
  --> t w : ℝ;  ρ : Ch;  k : WF ψ t w ρ;  p : ∀ (y : Space), 0 ≤ ↑ρ y
  --> q : ∀ (y : Space), ↑ρ y ≠ 0 → y ∈ cube 0 (side * ↑n)
  have i0 := inv_pos.2 s0
  --> i0 : 0 < side⁻¹
  obtain ⟨c, g⟩ := k.aff 0 i0.ne'
  --> c : ℝ
  --> g : WF (fun x => c * ψ (side⁻¹⁻¹ • (x - fun x => 0))) (t / side⁻¹ ^ 2) (w / |side⁻¹|) ((aff 0 side⁻¹) ρ)
  have m (x : Space) (h : side⁻¹⁻¹ • (x - 0) ∈ cube 0 (side * n)) : x ∈ cube 0 n := by rwa [smul_mem_cube i0, inv_mul_cancel_left₀ s0.ne'] at h
  refine ⟨_, _, ⟨_, _, _, g, fun σ x => by rw [mul_left_comm, ← gas_anti h]; rfl, fun x => mul_nonneg (by positivity) (p _),
    fun x hx i => m _ (su _ (right_ne_zero_of_mul hx) i), fun x hx => m _ (q _ (right_ne_zero_of_mul hx)), rfl⟩, ?_⟩
  --> ⊢ energy (coulomb n) ψ = t / side⁻¹ ^ 2 / side ^ 2 + jel (w / |side⁻¹|) ((aff 0 side⁻¹) ρ) (box 0 ↑n) / side
  have : box 0 n = aff 0 side⁻¹ (aff 0 side (box 0 n)) := by ext; /-> x✝ : Space  ⊢ ↑(box 0 ↑n) x✝ = ↑((aff 0 side⁻¹) ((aff 0 side) (box 0 ↑n))) x✝ -/ simp [aff_apply, s0.ne']
  conv_rhs => rw [this, jel_aff i0]
  --> ⊢ energy (coulomb n) ψ = t / side⁻¹ ^ 2 / side ^ 2 + jel w ρ ((aff 0 side) (box 0 ↑n)) / side⁻¹ / side
  rw [energy_eq s0 k]; /-> ⊢ t + jel w ρ ((aff 0 side) (box 0 ↑n)) = … -/ field_simp

lemma Lower.pol {lam E κ e : ℝ} (h : Lower lam E) (k0 : 0 < κ) (k3 : κ ^ 3 = 6 * π ^ 2) (l : e < E) :
    ∀ᶠ n : ℕ in atTop, ∀ t v, Pol n t v → e * n ^ 3 ≤ t / κ ^ 2 + lam * (v / κ) := by
  filter_upwards [(tendsto_natCast_atTop_atTop.const_mul_atTop k0).eventually (h e l), eventually_ge_atTop 2] with n h n2
  --> n : ℕ
  --> h : ∀ {N : ℕ} {ψ : (Fin N → Space) → ℝ} {T w : ℝ} {ρ : Ch}, WF ψ T w ρ → Anti ψ → (∀ (x : Space), 0 ≤ ↑ρ x) → (∀ (x : Fin N → Space), ψ x ≠ 0 → ∀ (i : Fin N), x i ∈ cube 0 (κ * ↑n)) → 2 ≤ N → ↑N = (6 * π ^ 2)⁻¹ * (κ * ↑n) ^ 3 → e * ↑N ≤ T + lam * jel w ρ ((6 * π ^ 2)⁻¹ • box 0 (κ * ↑n))
  --> n2 : 2 ≤ n
  rintro t v ⟨ψ, w, ρ, k, a, p, s, -, rfl⟩
  --> t : ℝ;  ψ : (Fin (n ^ 3) → Space) → ℝ;  w : ℝ;  ρ : Ch;  k : WF ψ t w ρ;  a : Anti ψ
  --> p : ∀ (x : Space), 0 ≤ ↑ρ x
  --> s : ∀ (x : Fin (n ^ 3) → Space), ψ x ≠ 0 → ∀ (i : Fin (n ^ 3)), x i ∈ cube 0 ↑n
  --> ⊢ e * ↑n ^ 3 ≤ t / κ ^ 2 + lam * (jel w ρ (box 0 ↑n) / κ)
  obtain ⟨c, g⟩ := k.aff 0 k0.ne'
  --> c : ℝ;  g : WF (fun x => c * ψ (κ⁻¹ • (x - fun x => 0))) (t / κ ^ 2) (w / |κ|) ((aff 0 κ) ρ)
  have := h g (fun σ x => by rw [mul_left_comm, ← a]; rfl) (fun x => mul_nonneg (by positivity) (p _))
    (fun x hx i => (smul_mem_cube k0).1 (s _ (right_ne_zero_of_mul hx) i)) (n2.trans (Nat.le_self_pow (by simp) n)) (by rw [← k3]; push_cast; /-> ⊢ ↑n ^ 3 = (κ ^ 3)⁻¹ * (κ * ↑n) ^ 3 -/ field_simp)
  --> this : e * ↑(n ^ 3) ≤ t / κ ^ 2 + lam * jel (w / |κ|) ((aff 0 κ) ρ) ((6 * π ^ 2)⁻¹ • box 0 (κ * ↑n))
  rwa [← k3, ← aff_box k0, jel_aff k0, Nat.cast_pow] at this

lemma Good.half (s0 : 0 < side) {c g p ε : ℝ} (G : Good c g) (p0 : 0 < p) (p3 : p ^ 3 = 2) (c1 : 1 < c * (side * p)) (e0 : 0 < ε) :
    ∀ᶠ n : ℕ in atTop, ∀ N : ℕ, |2 * (N : ℝ) - n ^ 3| ≤ 1 → ∃ c' ≥ 1, ∃ ρ, Mix c' N (cube 0 (side * n)) ((g / (side * p) / 2 + ε) * n ^ 3) ρ ∧
      ‖ρ - (N / n ^ 3 : ℝ) • aff 0 side (box 0 n)‖ ^ 2 ≤ ε * n ^ 3 := by
  obtain ⟨δ, d0, d1⟩ := exists_pos_mul_lt e0 (p⁻¹ ^ 4 / side)
  --> δ : ℝ;  d0 : 0 < δ;  d1 : p⁻¹ ^ 4 / side * δ < ε
  have q3 : p⁻¹ ^ 3 = 2⁻¹ := by rw [inv_pow, p3]
  have ev : ∀ᶠ x : ℝ in 𝓝 p⁻¹, p⁻¹ / 2 < x ∧ x < c * side ∧ x ^ 4 / side * δ < ε ∧ x ^ 4 / side * (g + δ) < g / (side * p) / 2 + ε :=
    (eventually_gt_nhds (half_lt_self (by positivity))).and <| (eventually_lt_nhds (by rw [inv_lt_iff_one_lt_mul₀ p0]; linarith)).and <|
    (ContinuousAt.eventually_lt (f := fun x => x ^ 4 / side * δ) (by fun_prop) continuousAt_const d1).and (ContinuousAt.eventually_lt (by fun_prop) continuousAt_const (by
      --> ⊢ p⁻¹ ^ 4 / side * (g + δ) < g / (side * p) / 2 + ε
      linear_combination d1 + p⁻¹ / side * g * q3))
  have ct := (continuous_rpow_const (q := (3 : ℕ)⁻¹) (by positivity)).tendsto (p⁻¹ ^ 3)
  --> ct : Tendsto (fun x => x ^ (↑3)⁻¹) (𝓝 (p⁻¹ ^ 3)) (𝓝 ((p⁻¹ ^ 3) ^ (↑3)⁻¹))
  rw [pow_rpow_inv_natCast (by positivity) (by simp), q3] at ct
  --> ct : Tendsto (fun x => x ^ (↑3)⁻¹) (𝓝 2⁻¹) (𝓝 p⁻¹)
  obtain ⟨r, r0, ev⟩ := Metric.eventually_nhds_iff.1 (ct.eventually ev)
  --> r : ℝ;  r0 : r > 0
  --> ev : ∀ ⦃y : ℝ⦄, dist y 2⁻¹ < r → p⁻¹ / 2 < y ^ (↑3)⁻¹ ∧ y ^ (↑3)⁻¹ < c * side ∧ (y ^ (↑3)⁻¹) ^ 4 / side * δ < ε ∧ (y ^ (↑3)⁻¹) ^ 4 / side * (g + δ) < g / (side * p) / 2 + ε
  obtain ⟨L0, G⟩ := eventually_atTop.1 (G δ d0)
  --> L0 : ℝ
  --> G : ∀ (b : ℝ), L0 ≤ b → ∀ (N : ℕ), ↑N = b ^ 3 → ∃ ρ, Mix c N (cube 0 b) ((g + δ) * b ^ 3) ρ ∧ ‖ρ - box 0 b‖ ^ 2 ≤ δ * b ^ 3
  filter_upwards [tendsto_natCast_atTop_atTop.eventually ((eventually_gt_atTop 0).and (((tendsto_pow_atTop three_ne_zero).eventually_gt_atTop (1 / r)).and
    (eventually_ge_atTop (L0 / (p⁻¹ / 2)))))] with n ⟨n0, n1, n2⟩ N hN
  --> n : ℕ;  n0 : 0 < ↑n;  n1 : 1 / r < ↑n ^ 3;  n2 : L0 / (p⁻¹ / 2) ≤ ↑n;  N : ℕ
  --> hN : |2 * ↑N - ↑n ^ 3| ≤ 1
  rw [div_lt_iff₀ r0] at n1; rw [div_le_iff₀ (by positivity)] at n2
  --> n1 : 1 < ↑n ^ 3 * r;  n2 : L0 ≤ ↑n * (p⁻¹ / 2)
  have x3 := rpow_inv_natCast_pow (x := N / n ^ 3) (by positivity) three_ne_zero
  --> x3 : ((↑N / ↑n ^ 3) ^ (↑3)⁻¹) ^ 3 = ↑N / ↑n ^ 3
  obtain ⟨x1, x2, x4, x5⟩ := @ev (N / n ^ 3) (by
    --> ⊢ dist (↑N / ↑n ^ 3) 2⁻¹ < r
    rw [Real.dist_eq, show (N / n ^ 3 - 2⁻¹ : ℝ) = (2 * N - n ^ 3) / (2 * n ^ 3) by field_simp, abs_div, abs_of_pos (a := 2 * _) (by positivity), div_lt_iff₀ (by positivity)]; /-> ⊢ |2 * ↑N - ↑n ^ 3| < r * (2 * ↑n ^ 3) -/ linarith)
  --> x1 : p⁻¹ / 2 < (↑N / ↑n ^ 3) ^ (↑3)⁻¹;  x2 : (↑N / ↑n ^ 3) ^ (↑3)⁻¹ < c * side
  --> x4 : ((↑N / ↑n ^ 3) ^ (↑3)⁻¹) ^ 4 / side * δ < ε
  --> x5 : ((↑N / ↑n ^ 3) ^ (↑3)⁻¹) ^ 4 / side * (g + δ) < g / (side * p) / 2 + ε
  generalize (N / n ^ 3 : ℝ) ^ ((3 : ℕ)⁻¹ : ℝ) = x at *
  --> x : ℝ;  x3 : x ^ 3 = ↑N / ↑n ^ 3;  x1 : p⁻¹ / 2 < x;  x2 : x < c * side;  x4 : x ^ 4 / side * δ < ε
  --> x5 : x ^ 4 / side * (g + δ) < g / (side * p) / 2 + ε
  have x0 : 0 < x := lt_trans (by positivity) x1
  obtain ⟨ρ, m, l⟩ := G (x * n) (by nlinarith) N (by rw [mul_pow, x3]; /-> ⊢ ↑N = ↑N / ↑n ^ 3 * ↑n ^ 3 -/ field_simp)
  --> ρ : Ch;  m : Mix c N (cube 0 (x * ↑n)) ((g + δ) * (x * ↑n) ^ 3) ρ
  --> l : ‖ρ - box 0 (x * ↑n)‖ ^ 2 ≤ δ * (x * ↑n) ^ 3
  have t0 := div_pos s0 x0
  --> t0 : 0 < side / x
  have sx : side / x * (x * n) = side * n := by field_simp
  refine ⟨_, ?_, _, (m.aff 0 t0.ne' fun y h => (smul_mem_cube t0).1 h).mono rfl (by rw [sx]) ?_ rfl, ?_⟩
  --> ⊢ c * |side / x| ≥ 1
  · rw [abs_of_pos t0, ← mul_div_assoc, ge_iff_le, one_le_div x0]; /-> ⊢ x ≤ c * side -/ exact x2.le
  --> ⊢ (g + δ) * (x * ↑n) ^ 3 / |side / x| ≤ (g / (side * p) / 2 + ε) * ↑n ^ 3
  · grw [abs_of_pos t0, ← x5]; apply le_of_eq; /-> ⊢ (g + δ) * (x * ↑n) ^ 3 / (side / x) = x ^ 4 / side * (g + δ) * ↑n ^ 3 -/ field_simp
  --> ⊢ ‖(aff 0 (side / x)) ρ - (↑N / ↑n ^ 3) • (aff 0 side) (box 0 ↑n)‖ ^ 2 ≤ ε * ↑n ^ 3
  · have : (N / n ^ 3 : ℝ) • aff 0 side (box 0 n) = aff 0 (side / x) (box 0 (x * n)) := by
      rw [aff_box s0, aff_box t0, sx, smul_smul, ← x3]; congr 1; /-> ⊢ x ^ 3 * (side ^ 3)⁻¹ = ((side / x) ^ 3)⁻¹ -/ field_simp
    grw [this, ← map_sub, normsq_aff _ t0.ne', l, ← x4, abs_of_pos t0]; apply le_of_eq; /-> ⊢ δ * (x * ↑n) ^ 3 / (side / x) = x ^ 4 / side * δ * ↑n ^ 3 -/ field_simp

lemma Good.gas (s0 : 0 < side) {c g p u : ℝ} (G : Good c g) (p0 : 0 < p) (p3 : p ^ 3 = 2) (c1 : 1 < c * (side * p)) (hu : g / (side * p) < u) :
    ∀ᶠ n : ℕ in atTop, ∃ φ, IsGas n (n ^ 3 / 2) φ ∧ energy (coulomb n) φ ≤ u * n ^ 3 := by
  filter_upwards [G.half s0 p0 p3 c1 (ε := (u - g / (side * p)) / 4) (by linarith), eventually_gt_atTop 0] with n h n0
  --> n : ℕ
  --> h : ∀ (N : ℕ), |2 * ↑N - ↑n ^ 3| ≤ 1 → ∃ c' ≥ 1, ∃ ρ, Mix c' N (cube 0 (side * ↑n)) ((g / (side * p) / 2 + (u - g / (side * p)) / 4) * ↑n ^ 3) ρ ∧ ‖ρ - (↑N / ↑n ^ 3) • (aff 0 side) (box 0 ↑n)‖ ^ 2 ≤ (u - g / (side * p)) / 4 * ↑n ^ 3
  --> n0 : 0 < n
  obtain ⟨A, B, hA, hB, l1, l2⟩ : ∃ A B, A = n ^ 3 / 2 ∧ A + B = n ^ 3 ∧ A ≤ B ∧ B ≤ A + 1 := ⟨_, n ^ 3 - n ^ 3 / 2, rfl, by omega⟩
  have hB' : (A + B : ℝ) = n ^ 3 := by exact_mod_cast hB
  rify at l1 l2
  --> l1 : ↑A ≤ ↑B;  l2 : ↑B ≤ ↑A + 1
  obtain ⟨c, c1, ρ, m, l⟩ := h A (abs_le.2 ⟨by linarith, by linarith⟩)
  --> G : Good c✝ g;  c1✝ : 1 < c✝ * (side * p);  c1 : c ≥ 1;  ρ : Ch
  --> m : Mix c A (cube 0 (side * ↑n)) ((g / (side * p) / 2 + (u - g / (side * p)) / 4) * ↑n ^ 3) ρ
  --> l : ‖ρ - (↑A / ↑n ^ 3) • (aff 0 side) (box 0 ↑n)‖ ^ 2 ≤ (u - g / (side * p)) / 4 * ↑n ^ 3
  obtain ⟨c', c1', ρ', m', l'⟩ := h B (abs_le.2 ⟨by linarith, by linarith⟩)
  --> c' : ℝ;  c1' : c' ≥ 1;  ρ' : Ch
  --> m' : Mix c' B (cube 0 (side * ↑n)) ((g / (side * p) / 2 + (u - g / (side * p)) / 4) * ↑n ^ 3) ρ'
  --> l' : ‖ρ' - (↑B / ↑n ^ 3) • (aff 0 side) (box 0 ↑n)‖ ^ 2 ≤ (u - g / (side * p)) / 4 * ↑n ^ 3
  obtain ⟨e, r, ⟨φ, t, w, k, ha, hs, he⟩, q⟩ := m.ex (aff 0 side (box 0 n) - ρ')
  --> e : ℝ;  r : Ch
  --> q : e + ‖r - ((aff 0 side) (box 0 ↑n) - ρ')‖ ^ 2 / 2 ≤ (g / (side * p) / 2 + (u - g / (side * p)) / 4) * ↑n ^ 3 + ‖ρ - ((aff 0 side) (box 0 ↑n) - ρ')‖ ^ 2 / 2
  --> φ : (Fin A → Space) → ℝ;  t w : ℝ;  k : WF φ t w r;  ha : Anti φ
  --> hs : ∀ (x : Fin A → Space), φ x ≠ 0 → ∀ (i : Fin A), x i ∈ cube 0 (side * ↑n)
  --> he : c * t + w - ‖r‖ ^ 2 / 2 ≤ e
  obtain ⟨e', r', ⟨χ, t', w', k', ha', hs', he'⟩, q'⟩ := m'.ex (aff 0 side (box 0 n) - r)
  --> e' : ℝ;  r' : Ch
  --> q' : e' + ‖r' - ((aff 0 side) (box 0 ↑n) - r)‖ ^ 2 / 2 ≤ (g / (side * p) / 2 + (u - g / (side * p)) / 4) * ↑n ^ 3 + ‖ρ' - ((aff 0 side) (box 0 ↑n) - r)‖ ^ 2 / 2
  --> χ : (Fin B → Space) → ℝ;  t' w' : ℝ;  k' : WF χ t' w' r';  ha' : Anti χ
  --> hs' : ∀ (x : Fin B → Space), χ x ≠ 0 → ∀ (i : Fin B), x i ∈ cube 0 (side * ↑n)
  --> he' : c' * t' + w' - ‖r'‖ ^ 2 / 2 ≤ e'
  obtain ⟨E, E1, E2⟩ : ∃ E : Fin A ⊕ Fin B ≃ Fin (n ^ 3), (∀ i, (E (.inl i)).1 < A) ∧ ∀ i, ¬ (E (.inr i)).1 < A := ⟨finSumFinEquiv.trans (finCongr hB), by simp⟩
  have W := k.mul E k'
  --> W : WF (fun x => φ ((lft E) x) * χ ((rgt E) x)) (t + t') (w + w' + ⟪r, r'⟫) (r + r')
  refine ⟨_, ⟨⟨W.smooth, W.cpt, fun i j ne s x => ?_, W.one⟩, fun x hx i a => ?_⟩, ?_⟩
  --> i j : Fin (n ^ 3);  ne : i ≠ j;  s : ↑i < n ^ 3 / 2 ↔ ↑j < n ^ 3 / 2;  x : Fin (n ^ 3) → Space
  --> ⊢ φ ((lft E) (x ∘ ⇑(Equiv.swap i j))) * χ ((rgt E) (x ∘ ⇑(Equiv.swap i j))) = -(φ ((lft E) x) * χ ((rgt E) x))
  · obtain ⟨i | i, rfl⟩ := E.surjective i <;> obtain ⟨j | j, rfl⟩ := E.surjective j <;> simp only [← hA, E1, E2, true_iff, iff_true] at s
    --> i j : Fin A;  ne : E (Sum.inl i) ≠ E (Sum.inl j);  s : True
    --> ⊢ φ ((lft E) (x ∘ ⇑(Equiv.swap (E (Sum.inl i)) (E (Sum.inl j))))) * χ ((rgt E) (x ∘ ⇑(Equiv.swap (E (Sum.inl i)) (E (Sum.inl j))))) = -(φ ((lft E) x) * χ ((rgt E) x))
    · have e1 : lft E (x ∘ Equiv.swap (E (.inl i)) (E (.inl j))) = lft E x ∘ Equiv.swap i j := by ext1; /-> ⊢ (lft E) (x ∘ ⇑(Equiv.swap (E (Sum.inl i)) (E (Sum.inl j)))) x✝ = ((lft E) x ∘ ⇑(Equiv.swap i j)) x✝ -/ simp [lft, E.injective.swap_apply, Sum.inl_injective.swap_apply]
      have e2 : rgt E (x ∘ Equiv.swap (E (.inl i)) (E (.inl j))) = rgt E x := by ext1; /-> x✝ : Fin B  ⊢ (rgt E) (x ∘ ⇑(Equiv.swap (E (Sum.inl i)) (E (Sum.inl j)))) x✝ = (rgt E) x x✝ -/ simp [rgt, Equiv.swap_apply_def]
      simp [e1, e2, ha _ _, sg, show i ≠ j by simpa using ne]
    --> i j : Fin B;  ne : E (Sum.inr i) ≠ E (Sum.inr j);  s : True
    --> ⊢ φ ((lft E) (x ∘ ⇑(Equiv.swap (E (Sum.inr i)) (E (Sum.inr j))))) * χ ((rgt E) (x ∘ ⇑(Equiv.swap (E (Sum.inr i)) (E (Sum.inr j))))) = -(φ ((lft E) x) * χ ((rgt E) x))
    · have e1 : rgt E (x ∘ Equiv.swap (E (.inr i)) (E (.inr j))) = rgt E x ∘ Equiv.swap i j := by ext1; /-> ⊢ (rgt E) (x ∘ ⇑(Equiv.swap (E (Sum.inr i)) (E (Sum.inr j)))) x✝ = ((rgt E) x ∘ ⇑(Equiv.swap i j)) x✝ -/ simp [rgt, E.injective.swap_apply, Sum.inr_injective.swap_apply]
      have e2 : lft E (x ∘ Equiv.swap (E (.inr i)) (E (.inr j))) = lft E x := by ext1; /-> x✝ : Fin A  ⊢ (lft E) (x ∘ ⇑(Equiv.swap (E (Sum.inr i)) (E (Sum.inr j)))) x✝ = (lft E) x x✝ -/ simp [lft, Equiv.swap_apply_def]
      simp [e1, e2, ha' _ _, sg, show i ≠ j by simpa using ne]
  --> x : Fin (n ^ 3) → Space;  hx : φ ((lft E) x) * χ ((rgt E) x) ≠ 0;  i : Fin (n ^ 3);  a : Fin 3
  --> ⊢ (x i).ofLp a ∈ Set.Icc 0 (side * ↑n)
  · suffices h : x i ∈ cube 0 (side * n) from ⟨(h a).1, by simpa using (h a).2.le⟩
    obtain ⟨i | i, rfl⟩ := E.surjective i
    --> i : Fin A  ⊢ x (E (Sum.inl i)) ∈ cube 0 (side * ↑n)
    exacts [hs _ (left_ne_zero_of_mul hx) i, hs' _ (right_ne_zero_of_mul hx) i]
  --> ⊢ (energy (coulomb n) fun x => φ ((lft E) x) * χ ((rgt E) x)) ≤ u * ↑n ^ 3
  rw [energy_eq s0 W, jel, norm_add_sq_real]
  --> ⊢ t + t' + (w + w' + ⟪r, r'⟫ - (‖r‖ ^ 2 + 2 * ⟪r, r'⟫ + ‖r'‖ ^ 2) / 2 + ‖r + r' - (aff 0 side) (box 0 ↑n)‖ ^ 2 / 2) ≤ u * ↑n ^ 3
  generalize aff 0 side (box 0 n) = b at *
  --> b : Ch
  --> h : ∀ (N : ℕ), |2 * ↑N - ↑n ^ 3| ≤ 1 → ∃ c' ≥ 1, ∃ ρ, … ∧ ‖ρ - (↑N / ↑n ^ 3) • b‖ ^ 2 ≤ (u - g / (side * p)) / 4 * ↑n ^ 3
  --> l : ‖ρ - (↑A / ↑n ^ 3) • b‖ ^ 2 ≤ (u - g / (side * p)) / 4 * ↑n ^ 3
  --> l' : ‖ρ' - (↑B / ↑n ^ 3) • b‖ ^ 2 ≤ (u - g / (side * p)) / 4 * ↑n ^ 3
  --> q : e + ‖r - (b - ρ')‖ ^ 2 / 2 ≤ (g / (side * p) / 2 + (u - g / (side * p)) / 4) * ↑n ^ 3 + ‖ρ - (b - ρ')‖ ^ 2 / 2
  --> q' : e' + ‖r' - (b - r)‖ ^ 2 / 2 ≤ … + ‖ρ' - (b - r)‖ ^ 2 / 2
  --> ⊢ t + t' + (w + w' + ⟪r, r'⟫ - (‖r‖ ^ 2 + 2 * ⟪r, r'⟫ + ‖r'‖ ^ 2) / 2 + ‖r + r' - b‖ ^ 2 / 2) ≤ u * ↑n ^ 3
  have := normsq_add_le (ρ - (A / n ^ 3 : ℝ) • b) (ρ' - (B / n ^ 3 : ℝ) • b)
  --> this : ‖ρ - (↑A / ↑n ^ 3) • b + (ρ' - (↑B / ↑n ^ 3) • b)‖ ^ 2 ≤ 2 * ‖ρ - (↑A / ↑n ^ 3) • b‖ ^ 2 + 2 * ‖ρ' - (↑B / ↑n ^ 3) • b‖ ^ 2
  rw [sub_add_sub_comm, ← add_smul, ← add_div, hB', div_self (by positivity), one_smul] at this
  --> this : ‖ρ + ρ' - b‖ ^ 2 ≤ 2 * ‖ρ - (↑A / ↑n ^ 3) • b‖ ^ 2 + 2 * ‖ρ' - (↑B / ↑n ^ 3) • b‖ ^ 2
  simp only [sub_sub_eq_add_sub, add_comm _ r] at q q'
  --> q : e + ‖r + ρ' - b‖ ^ 2 / 2 ≤ (g / (side * p) / 2 + (u - g / (side * p)) / 4) * ↑n ^ 3 + ‖ρ + ρ' - b‖ ^ 2 / 2
  --> q' : e' + ‖r + r' - b‖ ^ 2 / 2 ≤ (g / (side * p) / 2 + (u - g / (side * p)) / 4) * ↑n ^ 3 + ‖r + ρ' - b‖ ^ 2 / 2
  linarith [mul_le_mul_of_nonneg_right c1 k.t0, mul_le_mul_of_nonneg_right c1' k'.t0]

theorem claim (s0 : 0 < side) {lam E κ p m b : ℝ} (h : Lower lam E) (k0 : 0 < κ) (k3 : κ ^ 3 = 6 * π ^ 2) (p0 : 0 < p) (p3 : p ^ 3 = 2) (m0 : 0 < m)
    (hm : m * lam = (1 - 1 / p) * (κ / side)) (hT : m < (1 - 1 / p ^ 2) * (κ / side) ^ 2) (hb : b < m * E) : Claim b := by
  obtain ⟨e, e1, e2⟩ := exists_between ((div_lt_iff₀' m0).2 hb)
  --> e : ℝ;  e1 : b / m < e;  e2 : e < E
  rw [div_lt_iff₀' m0] at e1
  --> e1 : b < m * e
  obtain ⟨c, hc⟩ : ∃ c, c = side * p * (1 / side ^ 2 - m / κ ^ 2) := ⟨_, rfl⟩
  have c1 : 1 < c * (side * p) := by rw [hc]; field_simp at hT ⊢; /-> hT : m * p ^ 2 * side ^ 2 < (p ^ 2 - 1) * κ ^ 2  ⊢ κ ^ 2 < p ^ 2 * (κ ^ 2 - m * side ^ 2) -/ linarith
  obtain ⟨A, B, B0, ap⟩ := apriori
  --> A B : ℝ;  B0 : 0 ≤ B
  --> ap : ∀ {N : ℕ} {ψ : (Fin N → Space) → ℝ} {T w : ℝ} {ρ : Ch} {L : ℝ}, WF ψ T w ρ → (∀ (x : Space), 0 ≤ ↑ρ x) → mass (box 0 L) = ↑N → 0 ≤ jel w ρ (box 0 L) + A * ↑N ∧ ‖ρ - box 0 L‖ ^ 2 ≤ B * (jel w ρ (box 0 L) + A * ↑N + ↑N + T)
  by_contra no
  --> no : ¬Claim b  ⊢ False
  simp only [Claim, not_eventually] at no; push Not at no
  --> no : ∃ᶠ (x : ℕ) in atTop, ∃ ψ, IsGas x (x ^ 3) ψ ∧ ∀ (φ : (Fin (x ^ 3) → Space) → ℝ), IsGas x (x ^ 3 / 2) φ → energy (coulomb x) ψ < energy (coulomb x) φ + ↑x ^ 3 * b
  let U (u : ℝ) := ∃ᶠ n : ℕ in atTop, ∃ t v, Pol n t v ∧ t / side ^ 2 + v / side ≤ u * n ^ 3
  have up {g u} (G : Good c g) (hu : g / (side * p) + b < u) : U u :=
    (no.and_eventually (G.gas s0 p0 p3 c1 (lt_sub_iff_add_lt.2 hu))).mono fun n ⟨⟨ψ, h, k⟩, φ, a, b⟩ => by
      --> hb : b✝ < m * E;  e1 : b✝ < m * e
      --> no : ∃ᶠ (x : ℕ) in atTop, ∃ ψ, IsGas x (x ^ 3) ψ ∧ ∀ (φ : (Fin (x ^ 3) → Space) → ℝ), IsGas x (x ^ 3 / 2) φ → energy (coulomb x) ψ < energy (coulomb x) φ + ↑x ^ 3 * b✝
      --> g u : ℝ;  G : Good c g;  hu : g / (side * p) + b✝ < u;  n : ℕ
      --> x✝ : (∃ ψ, IsGas n (n ^ 3) ψ ∧ ∀ (φ : (Fin (n ^ 3) → Space) → ℝ), IsGas n (n ^ 3 / 2) φ → energy (coulomb n) ψ < energy (coulomb n) φ + ↑n ^ 3 * b✝) ∧ ∃ φ, IsGas n (n ^ 3 / 2) φ ∧ energy (coulomb n) φ ≤ (u - b✝) * ↑n ^ 3
      --> ψ : (Fin (n ^ 3) → Space) → ℝ;  h : IsGas n (n ^ 3) ψ
      --> k : ∀ (φ : (Fin (n ^ 3) → Space) → ℝ), IsGas n (n ^ 3 / 2) φ → energy (coulomb n) ψ < energy (coulomb n) φ + ↑n ^ 3 * b✝
      --> φ : (Fin (n ^ 3) → Space) → ℝ;  a : IsGas n (n ^ 3 / 2) φ
      --> b : energy (coulomb n) φ ≤ (u - b✝) * ↑n ^ 3
      --> ⊢ ∃ t v, Pol n t v ∧ t / side ^ 2 + v / side ≤ u * ↑n ^ 3
      obtain ⟨t, v, P, q⟩ := gas_pol s0 h
      --> t v : ℝ;  P : Pol n t v;  q : energy (coulomb n) ψ = t / side ^ 2 + v / side
      exact ⟨t, v, P, by linarith [k φ a]⟩
  have down {u} (H : U u) : Good c (side * p * (u - m * e)) := thermo (B := B * (side * u + A + 1 + side * (side * u + A))) <|
    (H.and_eventually (h.pol k0 k3 e2)).mono fun n ⟨⟨t, v, P, l⟩, lb⟩ => by
      --> u : ℝ;  H : U u;  n : ℕ
      --> x✝ : (∃ t v, Pol n t v ∧ t / side ^ 2 + v / side ≤ u * ↑n ^ 3) ∧ ∀ (t v : ℝ), Pol n t v → e * ↑n ^ 3 ≤ t / κ ^ 2 + lam * (v / κ)
      --> t v : ℝ;  P : Pol n t v;  l : t / side ^ 2 + v / side ≤ u * ↑n ^ 3
      --> lb : ∀ (t v : ℝ), Pol n t v → e * ↑n ^ 3 ≤ t / κ ^ 2 + lam * (v / κ)
      --> ⊢ ∃ e_1 ρ, Mix c (n ^ 3) (cube 0 ↑n) e_1 ρ ∧ e_1 + ‖ρ - box 0 ↑n‖ ^ 2 / 2 ≤ side * p * (u - m * e) * ↑n ^ 3 ∧ ‖ρ - box 0 ↑n‖ ^ 2 ≤ B * (side * u + A + 1 + side * (side * u + A)) * ↑n ^ 3
      have lb := mul_le_mul_of_nonneg_left (lb t v P) m0.le
      --> lb : m * (e * ↑n ^ 3) ≤ m * (t / κ ^ 2 + lam * (v / κ))
      obtain ⟨ψ, w, ρ, k, a, r0, s, q, hv⟩ := P
      --> ψ : (Fin (n ^ 3) → Space) → ℝ;  w : ℝ;  ρ : Ch;  k : WF ψ t w ρ;  a : Anti ψ
      --> r0 : ∀ (x : Space), 0 ≤ ↑ρ x
      --> s : ∀ (x : Fin (n ^ 3) → Space), ψ x ≠ 0 → ∀ (i : Fin (n ^ 3)), x i ∈ cube 0 ↑n
      --> q : ∀ (x : Space), ↑ρ x ≠ 0 → x ∈ cube 0 ↑n;  hv : v = jel w ρ (box 0 ↑n)
      have ap := ap (L := n) k r0 (by simp [mass_box])
      --> ap : 0 ≤ jel w ρ (box 0 ↑n) + A * ↑(n ^ 3) ∧ ‖ρ - box 0 ↑n‖ ^ 2 ≤ B * (jel w ρ (box 0 ↑n) + A * ↑(n ^ 3) + ↑(n ^ 3) + t)
      rw [← hv, Nat.cast_pow] at ap
      --> ap : 0 ≤ v + A * ↑n ^ 3 ∧ ‖ρ - box 0 ↑n‖ ^ 2 ≤ B * (v + A * ↑n ^ 3 + ↑n ^ 3 + t)
      refine ⟨c * t + w - ‖ρ‖ ^ 2 / 2, ρ, ⟨by simpa using k.mass, q, fun f => ⟨_, _, ⟨ψ, t, w, k, a, s, le_rfl⟩, le_rfl⟩⟩, ?_, ap.2.trans ?_⟩
      --> ⊢ c * t + w - ‖ρ‖ ^ 2 / 2 + ‖ρ - box 0 ↑n‖ ^ 2 / 2 ≤ side * p * (u - m * e) * ↑n ^ 3
      · have : c * t + v = side * p * (t / side ^ 2 + v / side - m * (t / κ ^ 2 + lam * (v / κ))) := by
          rw [hc, mul_add m, ← mul_assoc m, hm]; field_simp; /-> ⊢ p * (κ ^ 2 - side ^ 2 * m) * t + side * κ ^ 2 * v = p * κ ^ 2 * (t + side * v) - side * (side * p * m * t + κ ^ 2 * v * (p - 1)) -/ ring
        rw [jel] at hv; /-> hv : v = w - ‖ρ‖ ^ 2 / 2 + ‖ρ - box 0 ↑n‖ ^ 2 / 2 -/ linear_combination this - hv + side * p * (l + lb)
      --> ⊢ B * (v + A * ↑n ^ 3 + ↑n ^ 3 + t) ≤ B * (side * u + A + 1 + side * (side * u + A)) * ↑n ^ 3
      · have l1 : t / side + v ≤ side * u * n ^ 3 := by field_simp at l ⊢; /-> l : t + side * v ≤ side ^ 2 * u * ↑n ^ 3  ⊢ t + side * v ≤ side ^ 2 * u * ↑n ^ 3 -/ linarith
        have l2 : t ≤ side * ((side * u + A) * n ^ 3) := (div_le_iff₀' s0).1 (by linarith [ap.1])
        rw [mul_assoc B]; gcongr; /-> ⊢ v + A * ↑n ^ 3 + ↑n ^ 3 + t ≤ (side * u + A + 1 + side * (side * u + A)) * ↑n ^ 3 -/ linarith [div_nonneg k.t0 s0.le]
  obtain ⟨g, G⟩ := good_exists c
  --> g : ℝ;  G : Good c g
  obtain ⟨u, hu⟩ : ∃ u, U u := ⟨_, up G (lt_add_one _)⟩
  have it (k : ℕ) : U (u - k * ((m * e - b) / 2)) := by
    induction k with
    --> ⊢ U (u - ↑0 * ((m * e - b) / 2))
    | zero => simpa using hu
    --> ih : U (u - ↑k * ((m * e - b) / 2))  ⊢ U (u - ↑(k + 1) * ((m * e - b) / 2))
    | succ k ih => exact up (down ih) (by rw [mul_div_cancel_left₀ _ (by positivity)]; push_cast; /-> ⊢ u - ↑k * ((m * e - b) / 2) - m * e + b < u - (↑k + 1) * ((m * e - b) / 2) -/ linarith)
  obtain ⟨k, hk⟩ := exists_nat_gt ((u + A / side) / ((m * e - b) / 2))
  --> k : ℕ;  hk : (u + A / side) / ((m * e - b) / 2) < ↑k
  rw [div_lt_iff₀ (by linarith)] at hk
  --> hk : u + A / side < ↑k * ((m * e - b) / 2)
  obtain ⟨n, ⟨t, v, ⟨ψ, w, ρ, W, -, r0, -, -, rfl⟩, l⟩, n0⟩ := ((it k).and_eventually (eventually_gt_atTop 0)).exists
  --> n : ℕ;  n0 : 0 < n;  t : ℝ;  ψ : (Fin (n ^ 3) → Space) → ℝ;  w : ℝ;  ρ : Ch;  W : WF ψ t w ρ
  --> r0 : ∀ (x : Space), 0 ≤ ↑ρ x
  --> l : t / side ^ 2 + jel w ρ (box 0 ↑n) / side ≤ (u - ↑k * ((m * e - b) / 2)) * ↑n ^ 3
  have l1 := div_nonneg (ap (L := n) W r0 (by simp [mass_box])).1 s0.le
  --> l1 : 0 ≤ (jel w ρ (box 0 ↑n) + A * ↑(n ^ 3)) / side
  rw [Nat.cast_pow] at l1
  --> l1 : 0 ≤ (jel w ρ (box 0 ↑n) + A * ↑n ^ 3) / side
  have l2 := div_nonneg W.t0 (sq_nonneg side)
  --> l2 : 0 ≤ t / side ^ 2
  exact lt_irrefl (0 : ℝ) (by linear_combination l + l1 + l2 + mul_lt_mul_of_pos_right hk (show (0 : ℝ) < n ^ 3 by positivity))

end Gas
end

/-! The numerical facts make a certificate. -/
noncomputable section
namespace Gas
open MeasureTheory Real Filter Finset Topology Numerics

def mkGrid (u : 0 < unit) {n : ℕ} {f : ℕ → ℕ} (h : f 0 = 0 ∧ ∀ i < n, f i < f (i + 1)) : Grid :=
  ⟨n, fun i => unit * f i, by simp [h.1], fun _ => by positivity, fun m hm => by have := h.2 m hm; /-> this : f m < f (m + 1)  ⊢ unit * ↑(f m) < unit * ↑(f (m + 1)) -/ gcongr⟩

lemma run_eq (i j p n) : run i j p n = ∑ m ∈ range n, (Numerics.slope i j m - Numerics.slope i j (m + 1)) * node (m + 1) ^ (if p = 4 then 5 else 2 * p) := by
  induction n with
  --> ⊢ run i j p 0 = ∑ m ∈ range 0, …
  | zero => rw [run]; /-> ⊢ (if 0 = 0 then 0 else run i j p (0 - 1) + (Numerics.slope i j (0 - 1) - Numerics.slope i j 0) * node 0 ^ if p = 4 then 5 else 2 * p) = … -/ simp
  --> ih : run i j p n = ∑ m ∈ range n, (Numerics.slope i j m - Numerics.slope i j (m + 1)) * node (m + 1) ^ if p = 4 then 5 else 2 * p
  --> ⊢ run i j p (n + 1) = ∑ m ∈ range (n + 1), …
  | succ n ih => rw [run, if_neg (by simp), sum_range_succ, ← ih]; /-> ⊢ (run i j p (n + 1 - 1) + (Numerics.slope i j (n + 1 - 1) - Numerics.slope i j (n + 1)) * node (n + 1) ^ if p = 4 then 5 else 2 * p) = run i j p n + (Numerics.slope i j n - Numerics.slope i j (n + 1)) * node (n + 1) ^ if p = 4 then 5 else 2 * p -/ rfl

section
variable (u0 : 0 < unit) (g : inode 0 = 0 ∧ ∀ i < nq, inode i < inode (i + 1))
lemma slope_eq (i j m) : (mkGrid u0 g).slope (F i j) m = Numerics.slope i j m := rfl
include u0 g in
lemma primitive_eq (i j y : ℕ) (k : ℝ) {s : ℝ} (hs : s = 1 ∨ s = -1) :
    primitive i j k s y = ∑ m ∈ range nq, (Numerics.slope i j m - Numerics.slope i j (m + 1)) * prim k (node (m + 1)) (s * (unit * y)) := by
  have e : (∑ l ∈ range nq, if inode (l + 1) ≤ y then 1 else 0) = (mkGrid u0 g).idx (unit * y) := by simp [Grid.idx, mkGrid, u0]
  have r : range ((mkGrid u0 g).idx (unit * y)) = (range nq).filter fun m => node (m + 1) ≤ unit * y := by ext; simp only [mem_range, mem_filter, Grid.lt_idx]; /-> ⊢ a✝ < (mkGrid u0 g).n ∧ (mkGrid u0 g).r (a✝ + 1) ≤ unit * ↑y ↔ a✝ < nq ∧ node (a✝ + 1) ≤ unit * ↑y -/ rfl
  simp only [primitive, e, run_eq, r, sum_filter]
  simp only [← sum_sub_distrib, ← sum_add_distrib, mul_sum, sum_div]
  refine sum_congr rfl fun m _ => ?_
  --> m : ℕ;  x✝ : m ∈ range nq  ⊢ (long)
  have o := od_eq (Q := node (m + 1)) (x := unit * y) (by unfold node; positivity) (by positivity)
  --> o : od (node (m + 1)) (unit * ↑y) = if node (m + 1) ≤ unit * ↑y then 8 / 15 * node (m + 1) ^ 5 else (unit * ↑y) ^ 5 / 5 - 2 / 3 * node (m + 1) ^ 2 * (unit * ↑y) ^ 3 + node (m + 1) ^ 4 * (unit * ↑y)
  --> ⊢ (long)
  have n0 : 0 ≤ node (m + 1) := by unfold node; /-> ⊢ 0 ≤ unit * ↑(inode (m + 1)) -/ positivity
  have y0 : 0 ≤ unit * y := by positivity
  generalize unit * y = x at *; generalize node (m + 1) = q at *
  --> x : ℝ;  e : (∑ l ∈ range nq, if inode (l + 1) ≤ y then 1 else 0) = (mkGrid u0 g).idx x
  --> r : range ((mkGrid u0 g).idx x) = {m ∈ range nq | node (m + 1) ≤ x};  y0 : 0 ≤ x;  q : ℝ;  n0 : 0 ≤ q
  --> o : od q x = if q ≤ x then 8 / 15 * q ^ 5 else x ^ 5 / 5 - 2 / 3 * q ^ 2 * x ^ 3 + q ^ 4 * x
  --> ⊢ (long)
  have p : prim k q (s * x) = max (q ^ 2 - x ^ 2) 0 ^ 3 / (16 * k) + s * (3 / 8 * od q x) := by rcases hs with rfl | rfl <;> simp [prim, od_neg]
  rw [p, o, ramp_eq n0 y0]
  by_cases l : q ≤ x
  --> l : q ≤ x  ⊢ (long)
  · norm_num [l, -mul_eq_mul_left_iff]; /-> ⊢ s * (1 / 5 * (… * q ^ 5)) = (Numerics.slope i j m - Numerics.slope i j (m + 1)) * (s * (3 / 8 * (8 / 15 * q ^ 5))) -/ ring
  --> l : ¬q ≤ x  ⊢ (long)
  · norm_num [l, (not_le.1 l).le]; ring
lemma ball_eq (i j k r : ℕ) : (mkGrid u0 g).ball (F i j) (unit * k) (unit * r) = Numerics.ball i j k r := by
  simp only [Grid.ball, slope_eq, Numerics.ball, Nat.cast_one, primitive_eq u0 g _ _ _ _ (.inl rfl), primitive_eq u0 g _ _ _ _ (.inr rfl), mul_sub _ (prim _ _ _), sum_sub_distrib]
  split_ifs with l
  --> l : r ≤ k  ⊢ (long)
  · simp [mkGrid, node, l, mul_add, mul_sub]
  --> l : ¬r ≤ k  ⊢ (long)
  · simp [mkGrid, node, (not_le.1 l).le, mul_add, mul_sub, neg_add_eq_sub]
end

lemma cbrt_spec {x : ℝ} (h : 0 < x) : 0 < cbrt x ∧ cbrt x ^ 3 = x := ⟨exp_pos _, by rw [cbrt, ← exp_nat_mul, Nat.cast_ofNat, mul_div_cancel₀ _ (by simp), exp_log h]⟩

theorem result (h : Facts) : Claim (0.0959874276) := by
  obtain ⟨⟨u0, l0, d0, s0, g0⟩, ge, gq, gf, ⟨top, hμ⟩, ho, fz, pG, pQ, pP, ⟨a0, ac, cb, at0, ht⟩, r1, r2, q1, ⟨z0, z1, nq0, q2⟩, hL, ⟨w0, w1, w2⟩, -⟩ := h
  --> u0 : 0 < unit;  l0 : 0 < lam;  d0 : 0 < dr;  s0 : 0 < nsub;  g0 : 0 < ng
  --> ge : iedge 0 = 0 ∧ ∀ i < ns, iedge i < iedge (i + 1)
  --> gq : inode 0 = 0 ∧ ∀ i < nq, inode i < inode (i + 1)
  --> gf : ifine 0 = 0 ∧ ∀ i < nf, ifine i < ifine (i + 1);  top : ifine nf = iedge ns
  --> hμ : mu ≤ Numerics.edge ns ^ 2 / 2
  --> ho : ∀ u < nf, owner u < ns ∧ iedge (owner u) ≤ ifine u ∧ ifine (u + 1) ≤ iedge (owner u + 1)
  --> fz : ∀ a < M, form ns a = 0
  --> pG : ∀ m < nq + 1, psd (M * M) fun i j => G m (i / M) (i % M) (j / M) (j % M) - C m (i / M) (i % M) * C m (j / M) (j % M)
  --> pQ : psd (M * M) fun i j => Q (i / M) (i % M) (j / M) (j % M)
  --> pP : psd (M * M) fun i j => P (i / M) (i % M) (j / M) (j % M);  a0 : 0 < ta;  ac : ta ≤ tc
  --> cb : tc ≤ tb;  at0 : ta ≤ tau 0;  ht : ∀ j < ng, tau 0 ≤ tau j ∧ tau j ≤ tc
  --> r1 : ∀ u < nr, 0 ≤ rest (↑u * dr) ((↑u + 1) * dr)
  --> r2 : 0 ≤ coef 0 * gauss (tau 0) (↑nr * dr) + ∑ j ∈ range ng, min (coef j) 0 * gauss (tau j) (↑nr * dr)
  --> q1 : ∀ m < nq, ∀ u < nsub, max (wlin m (↑u / ↑nsub)) (wlin m ((↑u + 1) / ↑nsub)) ≤ what (spot m (↑u / ↑nsub)) (spot m ((↑u + 1) / ↑nsub))
  --> z0 : Z 0 = 0;  z1 : Z nq = 0;  nq0 : 0 < node nq
  --> q2 : ∑ j ∈ range ng, max (coef j) 0 * ghat (tau j) (node nq ^ 2) ≤ band tc (node nq ^ 2)
  --> hL : ∀ i < ns, ∀ j < ns, ∀ m < nq + 1, |F i j m| ≤ cap i j;  w0 : 0 < weight
  --> w1 : weight < (1 - 1 / cbrt 2 ^ 2) * kF ^ 2;  w2 : 959874276e-10 < weight * value
  let Cv (m i j : ℕ) := ∑ a ∈ range M, ∑ b ∈ range M, C m a b * (form i a * form j b)
  have kz (T i j k l) (h : i = ns ∨ j = ns) : ker M form T i j k l = 0 :=
    sum_eq_zero fun a ha => sum_eq_zero fun b hb => by rcases h with rfl | rfl <;> simp [fz a (mem_range.1 ha), fz b (mem_range.1 hb)]
  have cz (m i j) (h : i = ns ∨ j = ns) : Cv m i j = 0 :=
    sum_eq_zero fun a ha => sum_eq_zero fun b hb => by rcases h with rfl | rfl <;> simp [fz a (mem_range.1 ha), fz b (mem_range.1 hb)]
  have hD (i j) : Qd i j = ker M form Q i j i j - ker M form Q i j j i := by simp only [Qd, ker, mul_sub, sum_sub_distrib]
  have hF (i j m) : F i j m = ker M form (G m) j i j i + Z m * (Cv m j i + Cv m j i) - (Qd i j + Qd j i) := by
    rw [F, ← two_mul, ← mul_assoc, mul_comm (Z m)]; congr 2
    --> ⊢ ∑ a ∈ range M, form j a * ∑ c ∈ range M, H i m a c * form j c = ker M form (G m) j i j i
    · refine sum_congr rfl fun a _ => ?_
      --> a : ℕ;  x✝ : a ∈ range M
      --> ⊢ … = ∑ b ∈ range M, ∑ c ∈ range M, ∑ d ∈ range M, G m a b c d * (form j a * form i b * (form j c * form i d))
      rw [sum_comm]; simp only [H, sum_mul, mul_sum]; congr! 3; /-> a✝² : x✝² ∈ range M;  a✝¹ : x✝¹ ∈ range M;  a✝ : x✝ ∈ range M  ⊢ form j a * (G m a x✝¹ x✝² x✝ * form i x✝¹ * form i x✝ * form j x✝²) = G m a x✝¹ x✝² x✝ * (form j a * form i x✝¹ * (form j x✝² * form i x✝)) -/ ring
    --> ⊢ 2 * Z m * ∑ a ∈ range M, form j a * HC i m a = 2 * Z m * Cv m j i
    · congr 1; simp only [HC, Cv, mul_sum]; congr! 2; /-> a✝¹ : x✝¹ ∈ range M;  a✝ : x✝ ∈ range M  ⊢ form j x✝¹ * (C m x✝¹ x✝ * form i x✝) = C m x✝¹ x✝ * (form j x✝¹ * form i x✝) -/ ring
  have lat := lattice (mkGrid u0 ge) (mkGrid u0 gq) (mkGrid u0 gf) (T := fun m a b c d => ker M form (G m) a b c d + Z m * (Cv m a b + Cv m c d))
    (K := ker M form K) (Q := ker M form Q) (S := ker M form S) (w := (Z · ^ 2)) (A := peak) (o := owner) (L := cap) (μ := mu)
    (fun m hm κ _ a b x => by
      --> m : ℕ;  hm : m ≤ (mkGrid u0 gq).n;  κ : Type;  x✝ : Fintype κ;  a b : κ → ℕ;  x : κ → ℝ
      --> ⊢ 0 ≤ ∑ i, ∑ j, x i * (fun i j => (fun a b c d => ker M form (G m) a b c d + Z m * (Cv m a b + Cv m c d) + Z m ^ 2) (a i) (b i) (a j) (b j)) i j * x j
      refine (add_nonneg (ker_pk form (T := fun a b c d => G m a b c d - C m a b * C m c d) (pG m (Nat.lt_succ_of_le hm)) κ a b x) (mul_self_nonneg (∑ i, x i * (Z m + Cv m (a i) (b i))))).trans_eq ?_
      --> ⊢ ∑ i, ∑ j, x i * (fun i j => ker M form (fun a b c d => G m a b c d - C m a b * C m c d) (a i) (b i) (a j) (b j)) i j * x j + (∑ i, x i * (Z m + Cv m (a i) (b i))) * ∑ i, x i * (Z m + Cv m (a i) (b i)) = …
      have e (i j k l) : ker M form (fun a b c d => C m a b * C m c d) i j k l = Cv m i j * Cv m k l := by
        simp only [ker, Cv, sum_mul]; simp only [mul_sum]; congr! 4; /-> a✝³ : x✝³ ∈ range M;  a✝² : x✝² ∈ range M;  a✝¹ : x✝¹ ∈ range M;  a✝ : x✝ ∈ range M  ⊢ C m x✝³ x✝² * C m x✝¹ x✝ * (form i x✝³ * form j x✝² * (form k x✝¹ * form l x✝)) = C m x✝³ x✝² * (form i x✝³ * form j x✝²) * (C m x✝¹ x✝ * (form k x✝¹ * form l x✝)) -/ ring
      simp only [sum_mul_sum univ, ← sum_add_distrib, ker_sub, e]; congr! 2; /-> x✝¹ : κ;  a✝¹ : x✝¹ ∈ univ;  x✝ : κ;  a✝ : x✝ ∈ univ  ⊢ x x✝¹ * (ker M form (G m) (a x✝¹) (b x✝¹) (a x✝) (b x✝) - Cv m (a x✝¹) (b x✝¹) * Cv m (a x✝) (b x✝)) * x x✝ + x x✝¹ * (Z m + Cv m (a x✝¹) (b x✝¹)) * (x x✝ * (Z m + Cv m (a x✝) (b x✝))) = x x✝¹ * (ker M form (G m) (a x✝¹) (b x✝¹) (a x✝) (b x✝) + Z m * (Cv m (a x✝¹) (b x✝¹) + Cv m (a x✝) (b x✝)) + Z m ^ 2) * x x✝ -/ ring)
    (ker_pk form pQ) (by
      --> ⊢ PK fun a b c d => ker M form S a b c d + ker M form S b a c d - ker M form K c a b d - ker M form Q a b c d
      convert ker_pk form (T := P) pP using 1; ext a b c d; unfold P
      --> a b c d : ℕ  ⊢ … = ker M form (fun a b c d => S a b c d + S b a c d - K c a b d - Q a b c d) a b c d
      rw [ker_sub, ker_sub, ker_add, ker_swap M form S]; congr 2
      --> ⊢ ker M form K c a b d = ker M form (fun a b c => K c a b) a b c d
      unfold ker; rw [sum_comm]; refine sum_congr rfl fun _ _ => ?_; rw [sum_comm]; congr! 3; /-> x✝³ : x✝⁴ ∈ range M;  a✝² : x✝² ∈ range M;  a✝¹ : x✝¹ ∈ range M;  a✝ : x✝ ∈ range M  ⊢ K x✝¹ x✝⁴ x✝² x✝ * (form c x✝¹ * form a x✝⁴ * (form b x✝² * form d x✝)) = (fun a b c => K c a b) x✝⁴ x✝² x✝¹ x✝ * (form a x✝⁴ * form b x✝² * (form c x✝¹ * form d x✝)) -/ ring)
    (fun m a b c d => by
      --> m a b c d : ℕ
      --> ⊢ ker M form (G m) c a b d + Z m * (Cv m c a + Cv m b d) + (ker M form (G m) d b a c + Z m * (Cv m d b + Cv m a c)) = ker M form K c a b d + ker M form K d b a c
      have e (i j) : Cv m j i = -Cv m i j := by simp only [Cv, C, ← sum_neg_distrib]; rw [sum_comm]; congr! 2; /-> a✝¹ : x✝¹ ∈ range M;  a✝ : x✝ ∈ range M  ⊢ (Y m x✝ x✝¹ - Y m x✝¹ x✝) * (form j x✝ * form i x✝¹) = -((Y m x✝¹ x✝ - Y m x✝ x✝¹) * (form i x✝¹ * form j x✝)) -/ ring
      unfold G; simp only [ker_sub, ker_add, ker_rev M form (U m), e a c, e b d]; ring) hD hF
    (fun i m => by simp [hF, hD, mkGrid, kz, cz]) (by simp [mkGrid, top]) (by simpa [mkGrid, Numerics.edge] using hμ)
    (fun u hu => by simpa [mkGrid, u0] using ho u hu) (fun i hi j hj m hm => hL i hi j hj m (Nat.lt_succ_of_le hm)) fun u => by
      --> u : ℕ  ⊢ (long)
      simp only [peak, selfenergy, ← ball_eq u0 gq]; exact if_congr (by simp [mkGrid, u0.ne']) rfl rfl
  --> lat : Lattice ((mkGrid u0 gq).lin fun x => Z x ^ 2) mu (∑ u ∈ range (mkGrid u0 gf).n, ((mkGrid u0 gf).r (u + 1) ^ 3 - (mkGrid u0 gf).r u ^ 3) * (min ((mkGrid u0 gf).r u ^ 2 / 2 - mu - peak u) 0 - ∑ j ∈ range (mkGrid u0 ge).n, ((mkGrid u0 ge).r (j + 1) ^ 3 - (mkGrid u0 ge).r j ^ 3) * Qd (owner u) j))
  change Lattice ((mkGrid u0 gq).lin (Z · ^ 2)) mu grand at lat
  let W : Pot := ⟨ta, tb, ng, coef, tau, by simpa using a0, ac.trans cb, fun j hj => ⟨at0.trans (ht j hj).1, (ht j hj).2.trans cb⟩⟩
  have mid {s} (a : 0 ≤ s) := (mkGrid u0 gq).lin_mid a
  --> mid : ∀ {s : ℝ}, 0 ≤ s → s < (mkGrid u0 gq).r (mkGrid u0 gq).n ^ 2 → ∃ m < (mkGrid u0 gq).n, ∃ x, 0 ≤ x ∧ x < 1 ∧ s = (mkGrid u0 gq).r m ^ 2 + x * ((mkGrid u0 gq).r (m + 1) ^ 2 - (mkGrid u0 gq).r m ^ 2) ∧ ∀ (v : ℕ → ℝ), (mkGrid u0 gq).lin v s = v m + x * (v (m + 1) - v m)
  have low := lower (P := W) (W.below (n := nr) d0 g0 (fun j hj => (ht j hj).1) (by simp only [rest, gauss, Nat.cast_zero, Nat.cast_one] at r1; exact r1) (by simpa only [gauss, Nat.cast_zero] using r2))
    l0 lat (by
      --> ⊢ (mkGrid u0 gq).lin (fun x => Z x ^ 2) 0 = 0
      obtain ⟨m, hm, x, x0, -, e, k⟩ := mid le_rfl (pow_pos nq0 2)
      --> m : ℕ;  hm : m < (mkGrid u0 gq).n;  x : ℝ;  x0 : 0 ≤ x
      --> e : 0 = (mkGrid u0 gq).r m ^ 2 + x * ((mkGrid u0 gq).r (m + 1) ^ 2 - (mkGrid u0 gq).r m ^ 2)
      --> k : ∀ (v : ℕ → ℝ), (mkGrid u0 gq).lin v 0 = v m + x * (v (m + 1) - v m)
      have g := (mkGrid u0 gq).gap hm
      --> g : 0 < (mkGrid u0 gq).r (m + 1) ^ 2 - (mkGrid u0 gq).r m ^ 2
      obtain rfl : x = 0 := by nlinarith [sq_nonneg ((mkGrid u0 gq).r m)]
      obtain _ | m := m
      --> hm : 0 < (mkGrid u0 gq).n;  g : 0 < (mkGrid u0 gq).r (0 + 1) ^ 2 - (mkGrid u0 gq).r 0 ^ 2
      --> e : 0 = (mkGrid u0 gq).r 0 ^ 2 + 0 * ((mkGrid u0 gq).r (0 + 1) ^ 2 - (mkGrid u0 gq).r 0 ^ 2)
      --> k : ∀ (v : ℕ → ℝ), (mkGrid u0 gq).lin v 0 = v 0 + 0 * (v (0 + 1) - v 0)
      · simp [k, z0]
      --> hm : m + 1 < (mkGrid u0 gq).n
      --> g : 0 < (mkGrid u0 gq).r (m + 1 + 1) ^ 2 - (mkGrid u0 gq).r (m + 1) ^ 2
      --> e : 0 = (mkGrid u0 gq).r (m + 1) ^ 2 + 0 * ((mkGrid u0 gq).r (m + 1 + 1) ^ 2 - (mkGrid u0 gq).r (m + 1) ^ 2)
      --> k : ∀ (v : ℕ → ℝ), (mkGrid u0 gq).lin v 0 = v (m + 1) + 0 * (v (m + 1 + 1) - v (m + 1))
      · nlinarith [(mkGrid u0 gq).gap (Nat.lt_of_succ_lt hm), sq_nonneg ((mkGrid u0 gq).r m)])
    (R := node nq ^ 2) (fun s hs => by rw [Grid.lin_top _ hs]; simp [mkGrid, z1]) fun s hs => by
      --> s : ℝ;  hs : s > 0
      --> ⊢ 0 ≤ (mkGrid u0 gq).lin (fun x => Z x ^ 2) s ∧ (mkGrid u0 gq).lin (fun x => Z x ^ 2) s ≤ lam / (12 * π ^ 2) * W.L fun x => gh x s
      rcases le_or_gt (node nq ^ 2) s with l | l
      --> l : node nq ^ 2 ≤ s
      · rw [Grid.lin_top _ l, show Z (mkGrid u0 gq).n = 0 by simpa [mkGrid] using z1]
        --> ⊢ 0 ≤ 0 ^ 2 ∧ 0 ^ 2 ≤ lam / (12 * π ^ 2) * W.L fun x => gh x s
        exact ⟨by simp, le_trans (by simp) (mul_nonneg (by positivity) (W.tail (pow_pos nq0 2) l ac cb (fun j hj => (ht j hj).2) (by simpa only [ghat, band, gh, Nat.cast_ofNat, Nat.cast_zero] using q2)))⟩
      --> l : s < node nq ^ 2
      obtain ⟨m, hm, x, x0, x1, e, k⟩ := mid hs.le l
      --> m : ℕ;  hm : m < (mkGrid u0 gq).n;  x : ℝ;  x0 : 0 ≤ x;  x1 : x < 1
      --> e : s = (mkGrid u0 gq).r m ^ 2 + x * ((mkGrid u0 gq).r (m + 1) ^ 2 - (mkGrid u0 gq).r m ^ 2)
      --> k : ∀ (v : ℕ → ℝ), (mkGrid u0 gq).lin v s = v m + x * (v (m + 1) - v m)
      have g : 0 < node (m + 1) ^ 2 - node m ^ 2 := (mkGrid u0 gq).gap hm
      obtain ⟨u, hu, a, b⟩ := find_bin (e := fun u => u / nsub) (n := nsub) (x := x) (by simpa) (by simpa [s0.ne'])
      --> u : ℕ;  hu : u < nsub;  a : ↑u / ↑nsub ≤ x;  b : x < ↑(u + 1) / ↑nsub
      push_cast at b
      --> b : x < (↑u + 1) / ↑nsub
      rw [k]
      --> ⊢ 0 ≤ Z m ^ 2 + x * (Z (m + 1) ^ 2 - Z m ^ 2) ∧ Z m ^ 2 + x * (Z (m + 1) ^ 2 - Z m ^ 2) ≤ …
      refine ⟨by nlinarith [sq_nonneg (Z m), sq_nonneg (Z (m + 1))], le_trans ?_ ((q1 m hm u hu).trans ?_)⟩
      --> ⊢ Z m ^ 2 + x * (Z (m + 1) ^ 2 - Z m ^ 2) ≤ max (wlin m (↑u / ↑nsub)) (wlin m ((↑u + 1) / ↑nsub))
      · simp only [wlin, Nat.cast_one]
        --> ⊢ … ≤ max (Z m ^ 2 + ↑u / ↑nsub * (Z (m + 1) ^ 2 - Z m ^ 2)) (Z m ^ 2 + (↑u + 1) / ↑nsub * (Z (m + 1) ^ 2 - Z m ^ 2))
        rcases le_total (Z m ^ 2) (Z (m + 1) ^ 2) with c | c
        --> c : Z m ^ 2 ≤ Z (m + 1) ^ 2
        exacts [le_max_of_le_right (by nlinarith only [c, b]), le_max_of_le_left (by nlinarith only [c, a])]
      --> ⊢ what (spot m (↑u / ↑nsub)) (spot m ((↑u + 1) / ↑nsub)) ≤ lam / (12 * π ^ 2) * W.L fun x => gh x s
      · simp only [what, band, ghat, Nat.cast_ofNat, Nat.cast_zero, Nat.cast_one]
        --> ⊢ lam / (12 * π ^ 2) * (4 * π / spot m ((↑u + 1) / ↑nsub) * rexp (-spot m ((↑u + 1) / ↑nsub) / (4 * tb ^ 2)) - 4 * π / spot m ((↑u + 1) / ↑nsub) * rexp (-spot m ((↑u + 1) / ↑nsub) / (4 * ta ^ 2)) - ∑ j ∈ range ng, coef j * ((√π / tau j) ^ 3 * rexp ((-if 0 ≤ coef j then spot m (↑u / ↑nsub) else spot m ((↑u + 1) / ↑nsub)) / (4 * tau j ^ 2)))) ≤ …
        change s = spot m x at e
        exact mul_le_mul_of_nonneg_left (W.hat hs (by rw [e]; unfold spot; gcongr) (by rw [e]; unfold spot; gcongr)) (by positivity)
  --> low : Lower lam (grand + mu - lam / 2 * (2 / √π * W.b - ∑ j ∈ range W.n, W.c j + (6 * π ^ 2)⁻¹ * (π / W.b ^ 2 + ∑ j ∈ range W.n, W.c j * gh (W.t j) 0)))
  have k := cbrt_spec (x := 6 * π ^ 2) (by positivity)
  --> k : 0 < cbrt (6 * π ^ 2) ∧ cbrt (6 * π ^ 2) ^ 3 = 6 * π ^ 2
  have p := cbrt_spec two_pos
  --> p : 0 < cbrt 2 ∧ cbrt 2 ^ 3 = 2
  have hs : side = cbrt (4 * π / 3) * 2.0 := by rw [side, rpow_def_of_pos (by positivity), cbrt, rs]; /-> ⊢ rexp (log (4 * π / 3) * (1 / 3)) * 2 = rexp (log (4 * π / 3) / 3) * 2.0 -/ congr 1 <;> norm_num [div_eq_mul_inv]
  have hk : cbrt (6 * π ^ 2) / side = kF := by rw [hs, kF]
  refine claim (by rw [hs, cbrt]; positivity) low k.1 k.2 p.1 p.2 w0 (by rw [hk, weight]; push_cast; field_simp) (by simpa [hk] using w1) (lt_of_eq_of_lt (by norm_num) (w2.trans_eq ?_))
  --> ⊢ weight * value = weight * (grand + mu - lam / 2 * (2 / √π * W.b - ∑ j ∈ range W.n, W.c j + (6 * π ^ 2)⁻¹ * (π / W.b ^ 2 + ∑ j ∈ range W.n, W.c j * gh (W.t j) 0)))
  simp only [value, ghat, gh, W]; /-> ⊢ weight * (grand + mu - lam / 2 * (2 / √π * tb - ∑ j ∈ range ng, coef j + (π / tb ^ 2 + ∑ j ∈ range ng, coef j * ((√π / tau j) ^ 3 * rexp (-0 / (4 * tau j ^ 2)))) / (6 * π ^ 2))) = weight * (grand + mu - lam / 2 * (2 / √π * tb - ∑ j ∈ range ng, coef j + (6 * π ^ 2)⁻¹ * (π / tb ^ 2 + ∑ j ∈ range ng, coef j * ((√π / tau j) ^ 3 * rexp (-0 / (4 * tau j ^ 2)))))) -/ ring

end Gas
end

theorem main : Facts → Claim (0.0959874276) :=
  Gas.result
```
